# Cr¹⁶⁺: form factor: bounds proved in Lean

## Problem

I want rigorous lower and upper bounds on the spherically averaged X-ray form factor in the ground state of the chromium ion Cr¹⁶⁺. That is the mean of Σ sin(q rᵢ)/(q rᵢ), where rᵢ is electron i's distance from the nucleus and q = 15 bohr⁻¹. The Hamiltonian is the nonrelativistic Coulomb one, with a fixed point nucleus. If the lowest level is degenerate, I want the least value over its real wave functions.

## Result

The exact value is between 2.011704 and 2.0280501. The bounds differ by 0.81% of the upper one.

## The claim in Lean 4

```lean
import Mathlib

open MeasureTheory

abbrev Space := EuclideanSpace ℝ (Fin 3)

/-- `N` quantum particles: their masses, their potential energy, and a condition on their wave function. -/
structure Particles (N : ℕ) where
  mass : Fin N → ℝ
  potential : (Fin N → Space) → ℝ
  Allowed : ((Fin N → Space) → ℝ) → Prop

def Particles.IsState {N : ℕ} (S : Particles N) (ψ : (Fin N → Space) → ℝ) : Prop :=
  ContDiff ℝ (⊤ : ℕ∞) ψ ∧ HasCompactSupport ψ ∧ S.Allowed ψ ∧ ∫ x, ψ x ^ 2 = 1

noncomputable def kinetic {N : ℕ} (mass : Fin N → ℝ) (ψ : (Fin N → Space) → ℝ)
    (x : Fin N → Space) : ℝ :=
  ∑ i, ∑ k, fderiv ℝ ψ x (Pi.single i (EuclideanSpace.single k 1)) ^ 2 / (2 * mass i)

noncomputable def Particles.energy {N : ℕ} (S : Particles N) (ψ : (Fin N → Space) → ℝ) : ℝ :=
  ∫ x, (kinetic S.mass ψ x + S.potential x * ψ x ^ 2)

noncomputable def Particles.groundEnergy {N : ℕ} (S : Particles N) : ℝ :=
  sInf (S.energy '' {ψ | S.IsState ψ})

/-- The Pauli principle for electrons, of which the first `up` have spin up and the rest spin down. -/
def Pauli {N : ℕ} (up : ℕ) (ψ : (Fin N → Space) → ℝ) : Prop :=
  ∀ i j : Fin N, i ≠ j → (i.val < up ↔ j.val < up) → ∀ x, ψ (x ∘ Equiv.swap i j) = -ψ x

/-- The Coulomb energy of electrons at `x`, among nuclei given as (charge, position). -/
noncomputable def coulomb {N : ℕ} (nuclei : List (ℝ × Space)) (x : Fin N → Space) : ℝ :=
  ∑ i, ((∑ j ∈ Finset.Iio i, 1 / ‖x i - x j‖) - (nuclei.map fun n => n.1 / ‖x i - n.2‖).sum)

/-- The Coulomb repulsion of the nuclei, with each pair counted once. -/
noncomputable def nuclearRepulsion : List (ℝ × Space) → ℝ
  | [] => 0
  | n :: rest => (rest.map fun m => n.1 * m.1 / ‖n.2 - m.2‖).sum + nuclearRepulsion rest

/-- `N` electrons, `up` of them with spin up, among fixed nuclei. -/
noncomputable def molecule (N up : ℕ) (nuclei : List (ℝ × Space)) : Particles N where
  mass _ := 1
  potential x := coulomb nuclei x + nuclearRepulsion nuclei
  Allowed := Pauli up

/-- The same particles, with a further condition on their wave function. -/
def Particles.restrict {N : ℕ} (S : Particles N) (P : ((Fin N → Space) → ℝ) → Prop) : Particles N :=
  { S with Allowed := fun ψ => S.Allowed ψ ∧ P ψ }

/-- The same particles, with `V` added to their potential energy. -/
def Particles.perturb {N : ℕ} (S : Particles N) (V : (Fin N → Space) → ℝ) : Particles N :=
  { S with potential := fun x => S.potential x + V x }

/-- The energy levels, by the min-max principle. They are counted from 0, with multiplicity. -/
noncomputable def Particles.level {N : ℕ} (S : Particles N) (k : ℕ) : ℝ :=
  sInf {E | ∃ ψ : Fin (k + 1) → (Fin N → Space) → ℝ, ∀ c : Fin (k + 1) → ℝ, ∑ a, c a ^ 2 = 1 →
    S.IsState (∑ a, c a • ψ a) ∧ S.energy (∑ a, c a • ψ a) ≤ E}

noncomputable def mean {N : ℕ} (f ψ : (Fin N → Space) → ℝ) : ℝ :=
  ∫ x, f x * ψ x ^ 2

/-- The value of `A` in the ground state, or its least value if there are several: the lower limit of
`A ψ` as the energy of `ψ` tends to the lowest. -/
noncomputable def Particles.groundValue {N : ℕ} (S : Particles N) (A : ((Fin N → Space) → ℝ) → ℝ) : ℝ :=
  sSup {a | ∃ ε > 0, ∀ ψ, S.IsState ψ → S.energy ψ ≤ S.groundEnergy + ε → a ≤ A ψ}

noncomputable def nuclei : List (ℝ × Space) :=
  [(24, !₂[0, 0, 0])]

noncomputable def quantity : ℝ :=
  (molecule 8 4 nuclei).groundValue (mean fun x => ∑ i, Real.sinc (15 * ‖x i‖))

def Claim (bound : ℝ) : Prop :=
  bound ≤ quantity
```

## Numerical facts

These assertions were checked in ball arithmetic. The proof assumes them, as the proposition `Facts` about exact real numbers, with their definitions in the namespace `Numerics`. A body of `...` stands for an array in the certificate.

```python
bits = 384
def d_nE() -> Nat: ...
nE = d_nE()
def d_nF() -> Nat: ...
nF = d_nF()
def d_nP() -> Nat: ...
nP = d_nP()
def d_nQ() -> Nat: ...
nQ = d_nQ()
def d_nG() -> Nat: ...
nG = d_nG()
def d_nS() -> Nat: ...
nS = d_nS()
def d_sD() -> Nat: ...
sD = d_sD()
def d_c1n() -> Nat: ...
c1n = d_c1n()
def d_c2n() -> Nat: ...
c2n = d_c2n()
def d_kk() -> Real: ...
kk = d_kk()
def d_ep() -> Real: ...
ep = d_ep()
def d_nv() -> Real: ...
nv = d_nv()
def d_tt() -> Real: ...
tt = d_tt()
def d_yy() -> Real: ...
yy = d_yy()
def d_zz() -> Real: ...
zz = d_zz()
def d_cc() -> Real: ...
cc = d_cc()
def d_e1() -> Real: ...
e1 = d_e1()
def d_Eu() -> Real: ...
Eu = d_Eu()
def d_eta() -> Real: ...
eta = d_eta()
def pa(p: Nat, i: Nat) -> Nat: ...
def pk(p: Nat) -> Nat: ...
def nt(f: Nat) -> Nat: ...
def ix(f: Nat, t: Nat) -> Nat: ...
def raw(f: Nat, t: Nat, u: Nat) -> Real: ...
def oa(f: Nat, i: Nat) -> Nat: ...
def sa(i: Nat, c: Nat) -> Nat: ...
def sj(i: Nat) -> Nat: ...
def si(a: Nat, b: Nat, c: Nat, j: Nat) -> Nat: ...
def sw(i: Nat) -> Real: ...
def be(s: Nat) -> Real: ...
def lam(s: Nat) -> Real: ...
def bb(s: Nat) -> Real: ...
def zn(i: Nat, c: Nat) -> Nat: ...
def zi(i: Nat, c: Nat, j: Nat) -> Nat: ...
def la(c: Nat) -> Real: ...
def L0(i: Nat, j: Nat) -> Real: ...
def nd(a: Nat) -> Real: ...
def mu(s: Nat, m: Nat) -> Real: ...
def cm(s: Nat, m: Nat) -> Real: ...
def w2(s: Nat, m: Nat) -> Real: ...
def cl1(S: Nat) -> Nat: ...
def cl2(S: Nat) -> Nat: ...
def sh1(c: Nat) -> Real: ...
def sh2(c: Nat) -> Real: ...
def xx(s: Nat, S: Nat) -> Real: ...
def tr(S: Nat) -> Real: ...
nT = 100 + nE + nE + nE + nF
# Integrals over the sphere
big = real(34459425)
@table(18,18,18)
def SI(a: Nat, b: Nat, c: Nat) -> Real:
    return (real(a-1) * SI(a-1-1,b,c) / (a+b+c+1) if 0 < a else real(b-1) * SI(a,b-1-1,c) / (b+c+1) if 0 < b else real(c-1) * SI(a,b,c-1-1) / (c+1) if 0 < c else big)
@table(18,18,18)
def SM(a: Nat, b: Nat, c: Nat) -> Real:
    return 4*pi/big * SI(a,b,c)
@table(8,8)
def lg(l: Nat, j: Nat) -> Real:
    return (-1)**((l-j)//2) * choose(l,(l-j)//2) * choose(l+j,l) / real(2)**l if (l+j)%2 == 0 else 0
@table(8,8,8,8)
def zc(l: Nat, j: Nat, u: Nat, v: Nat) -> Real:
    return lg(l,j) * choose(j,u) * choose(u,v)
@table(8,8,8,8,8,8,8)
def MA(a: Nat, b: Nat, c: Nat, d: Nat, e: Nat, f: Nat, l: Nat) -> Real:
    return sum(zc(l,j,u,v) * SM(a+v,b+(u-v),c+(j-u)) * SM(d+v,e+(u-v),f+(j-u)) for j in range(l+1) for u in range(j+1) for v in range(u+1))
@table(8,8,8,8,8,8)
def MZ(a: Nat, b: Nat, c: Nat, d: Nat, e: Nat, f: Nat) -> Real:
    return sum(MA(a,b,c,d,e,f,l)**2 for l in range(8))
# Radial integrals
@table(2,64,2)
def CS(s: Nat, n: Nat, i: Nat) -> Real:
    return ((32 if i == 0 else real(15*(s+1))) * (1 if n == 0 else n * CS(s,n-1,0)) + (-real(15*(s+1)) if i == 0 else 32) * (0 if n == 0 else n * CS(s,n-1,1))) / (1024 + real(15*(s+1))**2)
@table(64)
def R0(n: Nat) -> Real:
    return factorial(n) / real(32)**(n+1)
@table(3,64)
def RI(s: Nat, n: Nat) -> Real:
    return R0(n) if s == 0 else CS(0,n,1) if s == 1 else (R0(n) - CS(1,n,0)) / 2
def Ui(j: Nat, n: Nat, p: Real, q: Real) -> Real: return log((p+q)/q) if j == n else ((p+q)**j/(p+q)**n - q**j/q**n) / (real(j)-n)
def TR(a: Nat, n: Nat, p: Real, q: Real) -> Real: return factorial(n) / p**(a+1) * sum((-q)**(a-j) * choose(a,j) * Ui(j,n,p,q) for j in range(a+1))
@table(8,50,70)
def SL(l: Nat, n: Nat, m: Nat) -> Real:
    return TR(n+l,n+m-1,32,32) + TR(m+l-1,n+m-1,32,32)
@table(3,30,70)
def SK(l: Nat, n: Nat, m: Nat) -> Real:
    return TR(n+l,n+m-1,32,64) + TR(m+l-1,n+m-1,64,32)
@table(36,36)
def gc(k: Nat, j: Nat) -> Real:
    return factorial(k) / real(32)**(k+1) * (real(32)**j / factorial(j))
def ST0(l: Nat, n: Nat, k: Nat, o: Nat, m: Nat) -> Real:
    return R0(o+k) * SL(l,n,m-k) - sum(gc(o+k,j) * SK(l,n,m-k+j) for j in range(o+k+1)) + sum(gc(o-k-1,j) * SK(l,n,m+k+j+1) for j in range(o-k-1+1))
@table(3,28,3,28,28)
def ST(l: Nat, n: Nat, k: Nat, o: Nat, m: Nat) -> Real:
    return ST0(l,n,k,o,m) if k <= l else ST0(k,o,l,n,m)
# Operators on primitives: 0 identity, 1-3 gradient, 4 Laplacian, 5 h, 6 F, 7-8 B, 9 T
@table(2)
def m0(s: Nat) -> Real:
    return (1-2*kk) * be(s)**2 / 2
@table(10)
def q0(j: Nat) -> Real:
    return 1 if j == 4 else 0 if j == 6 else -(1-2*kk)/2 if j == 7 or j == 8 else -1/2
@table(10)
def q1(j: Nat) -> Real:
    return -24 if j == 5 or j == 7 or j == 8 else 0
@table(10)
def q2(j: Nat) -> Real:
    return m0(j-7) if j == 7 or j == 8 else 0
@table(10)
def q3(j: Nat) -> Real:
    return 1 if j == 6 else lam(j-7) if j == 7 or j == 8 else 0
def dl(i: Nat, j: Nat) -> Nat:
    return 1 if i == j else 0
def on(j: Nat) -> Nat:
    return 1 if j == 0 else 3 if j < 4 else 6 if j == 4 else 7
def om(j: Nat, t: Nat, i: Nat, a: Nat) -> Nat:
    return a if j == 0 else (a - dl(j-1,i) if t == 0 else a + dl(j-1,i)) if j < 4 else a - dl(t,i) - dl(t,i)
def ok(j: Nat, t: Nat, k: Nat) -> Nat:
    return k if j == 0 else (k if t == 2 else k-1) if j < 4 else k-2 if t < 4 else k if t == 5 else k-1
@table(nP)
def pd(p: Nat) -> Nat:
    return pa(p,0) + pa(p,1) + pa(p,2)
@table(10,7,nP)
def oc(j: Nat, t: Nat, p: Nat) -> Real:
    return 1 if j == 0 else (real(pa(p,j-1)) if t == 0 else real(pk(p))-1-pd(p) if t == 1 else -16) if j < 4 else q0(j)*(pa(p,t)*(real(pa(p,t))-1)) if t < 3 else q0(j)*((real(pk(p))-1-pd(p))*(real(pk(p))+pd(p))) if t == 3 else q0(j)*(-32*pk(p)) + q1(j) if t == 4 else q0(j)*256 + q2(j) if t == 5 else q3(j)/15
def mK(u: Nat) -> Nat:
    return 0 if u == 0 else 2 if u == 4 else 1
def mo2(u: Nat) -> Nat:
    return 4 if u == 0 else 0 if u == 4 else u
def mw(u: Nat) -> Real:
    return 1 if u == 0 or u == 4 else -2
def PP(j: Nat, p: Nat, k: Nat, q: Nat, u: Nat) -> Real:
    return sum(oc(j,t,p) * sum(oc(k,r,q) * (SM(om(j,t,0,pa(p,0)) + (om(k,r,0,pa(q,0)) + dl(u,1)), om(j,t,1,pa(p,1)) + (om(k,r,1,pa(q,1)) + dl(u,2)), om(j,t,2,pa(p,2)) + (om(k,r,2,pa(q,2)) + dl(u,3))) * RI(dl(t,6)+dl(r,6), ok(j,t,pk(p)) + (ok(k,r,pk(q)) + mK(u)))) for r in range(on(k))) for t in range(on(j)))
# One-electron functions
def rw(f: Nat, t: Nat) -> Real:
    return sum(raw(f,t,u) for u in range(4))
def Ez(f: Nat, g: Nat) -> Real:
    return sum(rw(f,t) * rw(g,r) * (SI(pa(ix(f,t),0)+pa(ix(g,r),0), pa(ix(f,t),1)+pa(ix(g,r),1), pa(ix(f,t),2)+pa(ix(g,r),2)) * R0(pk(ix(f,t))+pk(ix(g,r)))) for t in range(nt(f)) for r in range(nt(g)))
@table(nT)
def scl(f: Nat) -> Real:
    return 1 / sqrt(4*pi/big * Ez(f,f)) if f < 5 else 1
@table(nT,140)
def co(f: Nat, t: Nat) -> Real:
    return scl(f) * rw(f,t)
def El(j: Nat, f: Nat, k: Nat, g: Nat, u: Nat) -> Real:
    return sum(co(f,t) * sum(co(g,r) * PP(j,ix(f,t),k,ix(g,r),u) for r in range(nt(g))) for t in range(nt(f)))
def iE(c: Nat) -> Nat:
    return 100 + c
def iW(s: Nat, c: Nat) -> Nat:
    return 100 + nE + s*nE + c
def iF(z: Nat) -> Nat:
    return 100 + nE + nE + nE + z
assert all(2 <= pk(ix(f,t)) or (pk(ix(f,t)) == 1 and pd(ix(f,t)) == 0) for f in range(10+nG) for t in range(nt(f)))
assert all(2 <= pk(ix(iW(s,c),t)) or (pk(ix(iW(s,c),t)) == 1 and pd(ix(iW(s,c),t)) == 0) for s in range(2) for c in range(nE) for t in range(nt(iW(s,c))))
assert all(1 <= pk(ix(iF(z),t)) for z in range(nF) for t in range(nt(iF(z))))
assert all(pd(ix(iE(c),t)) <= 5 for c in range(nE) for t in range(nt(iE(c))))
def od(f: Nat) -> Nat:
    return oa(f,0) + oa(f,1) + oa(f,2)
assert all(od(f) <= 1 and all(pa(ix(f,t),0) == oa(f,0) and pa(ix(f,t),1) == oa(f,1) and pa(ix(f,t),2) == oa(f,2) and od(f) < pk(ix(f,t)) for t in range(nt(f))) for f in range(10))
assert all(0 < Ez(f,f) and all(f == g or Ez(f,g) == 0 for g in range(10+nG)) for f in range(5))
@table(1,nP,nP)
def EEp(s: Nat, p: Nat, q: Nat) -> Real:
    return PP(0,p,0,q,0)
@table(1,nE,nP)
def EEh(s: Nat, g: Nat, p: Nat) -> Real:
    return sum(co(iE(g),r) * EEp(s,p,ix(iE(g),r)) for r in range(nt(iE(g))))
@table(1,nE,nE)
def EE(s: Nat, f: Nat, g: Nat) -> Real:
    return sum(co(iE(f),t) * EEh(s,g,ix(iE(f),t)) for t in range(nt(iE(f))))
@table(1,nP,nP)
def GFp(s: Nat, p: Nat, q: Nat) -> Real:
    return PP(0,p,0,q,0)
@table(1,nF,nP)
def GFh(s: Nat, g: Nat, p: Nat) -> Real:
    return sum(co(iF(g),r) * GFp(s,p,ix(iF(g),r)) for r in range(nt(iF(g))))
@table(1,nF,nF)
def GF(s: Nat, f: Nat, g: Nat) -> Real:
    return sum(co(iF(f),t) * GFh(s,g,ix(iF(f),t)) for t in range(nt(iF(f))))
@table(3,nP,nP)
def DEp(s: Nat, p: Nat, q: Nat) -> Real:
    return PP(s+1,p,0,q,0)
@table(3,nE,nP)
def DEh(s: Nat, g: Nat, p: Nat) -> Real:
    return sum(co(iE(g),r) * DEp(s,p,ix(iE(g),r)) for r in range(nt(iE(g))))
@table(3,nF,nE)
def DE(s: Nat, f: Nat, g: Nat) -> Real:
    return sum(co(iF(f),t) * DEh(s,g,ix(iF(f),t)) for t in range(nt(iF(f))))
@table(2,nP,nP)
def EBp(s: Nat, p: Nat, q: Nat) -> Real:
    return PP(0,p,s+7,q,0)
@table(2,nE,nP)
def EBh(s: Nat, g: Nat, p: Nat) -> Real:
    return sum(co(iW(s,g),r) * EBp(s,p,ix(iW(s,g),r)) for r in range(nt(iW(s,g))))
@table(2,nE,nE)
def EB(s: Nat, f: Nat, g: Nat) -> Real:
    return sum(co(iE(f),t) * EBh(s,g,ix(iE(f),t)) for t in range(nt(iE(f))))
@table(2,nP,nP)
def WBp(s: Nat, p: Nat, q: Nat) -> Real:
    return PP(0,p,s+7,q,0)
@table(2,nE,nP)
def WBh(s: Nat, g: Nat, p: Nat) -> Real:
    return sum(co(iW(s,g),r) * WBp(s,p,ix(iW(s,g),r)) for r in range(nt(iW(s,g))))
@table(2,nE,nE)
def WB(s: Nat, f: Nat, g: Nat) -> Real:
    return sum(co(iW(s,f),t) * WBh(s,g,ix(iW(s,f),t)) for t in range(nt(iW(s,f))))
@table(2,nP,nP)
def BBp(s: Nat, p: Nat, q: Nat) -> Real:
    return PP(s+7,p,s+7,q,0)
@table(2,nE,nP)
def BBh(s: Nat, g: Nat, p: Nat) -> Real:
    return sum(co(iW(s,g),r) * BBp(s,p,ix(iW(s,g),r)) for r in range(nt(iW(s,g))))
@table(2,nE,nE)
def BB(s: Nat, f: Nat, g: Nat) -> Real:
    return sum(co(iW(s,f),t) * BBh(s,g,ix(iW(s,f),t)) for t in range(nt(iW(s,f))))
assert psd(nE, lambda i, j: (1 if i == j else real(0)) - EE(0,i,j))
assert psd(nF, lambda i, j: (1 if i == j else real(0)) - GF(0,i,j))
@table(3,nE,nF)
def Dv(i: Nat, c: Nat, j: Nat) -> Real:
    return -DE(i,zi(i,c,j),c)
@table(3,nE,nF)
def Dm(i: Nat, c: Nat, z: Nat) -> Real:
    return sum(Dv(i,c,j) if zi(i,c,j) == z else 0 for j in range(zn(i,c)))
assert all(zi(i,c,j) < nF for i in range(3) for c in range(nE) for j in range(zn(i,c)))
assert 2e8 * sum(El(i+1,iF(z),i+1,iF(z),0) + 2 * sum(Dm(i,c,z) * DE(i,z,c) for c in range(nE)) + sum(Dm(i,c,z)**2 for c in range(nE)) for i in range(3) for z in range(nF)) <= eta
def LL(i: Nat, j: Nat) -> Real:
    return L0(i,j) + L0(j,i)
assert psd(nE, lambda i, j: LL(i,j))
assert psd(nE, lambda a, b: LL(a,b) + 0.999*kk * sum(Dm(i,a,z) * Dm(i,b,z) for i in range(3) for z in range(nF)) + (ep - nv - la(a) if a == b else 0))
assert 0 < kk and kk < 0.5 and 0 <= nv and 0 <= eta and 0 < tt and tt < 1 and 0 < yy and 0 < zz and 0 < cc and 0 < e1
# One-electron certificate
def sk(i: Nat) -> Nat:
    return sa(i,0) + sa(i,1) + sa(i,2) + sj(i)
def SG(s: Nat, i: Nat, j: Nat, u: Nat) -> Real:
    return sw(i) * sw(j) * (SM(sa(i,0)+sa(j,0), sa(i,1)+sa(j,1), sa(i,2)+sa(j,2)) * (factorial(sk(i)+u+sk(j)) / (be(s)+be(s))**(sk(i)+u+sk(j)+1)))
def SF(s: Nat, i: Nat, f: Nat) -> Real:
    return sw(i) * sum(co(f,t) * (SM(sa(i,0)+pa(ix(f,t),0), sa(i,1)+pa(ix(f,t),1), sa(i,2)+pa(ix(f,t),2)) * (factorial(sk(i)+pk(ix(f,t))) / (be(s)+16)**(sk(i)+pk(ix(f,t))+1))) for t in range(nt(f)))
assert all(sk(i) < sD and sj(i) < 2 and 0 < sw(i) for i in range(nS))
assert all(sD <= a+b+c+j or (si(a,b,c,j) < nS and sa(si(a,b,c,j),0) == a and sa(si(a,b,c,j),1) == b and sa(si(a,b,c,j),2) == c and sj(si(a,b,c,j)) == j) for a in range(sD) for b in range(sD) for c in range(sD) for j in range(2))
@table(2)
def Ls(s: Nat) -> Real:
    return (1-2*kk) * (be(s) * (real(sD)+1))
assert all(0 < be(s) and 24 + abs(lam(s))/15 <= Ls(s) and psd(nS, lambda i, j: SG(s,i,j,1) - (1 if i == j else real(0))) for s in range(2))
@table(2,nE,nS)
def SR(s: Nat, c: Nat, i: Nat) -> Real:
    return SF(s,i,iE(c)) - SF(s,i,iW(s,c))
@table(2)
def Se(s: Nat) -> Real:
    return sum(SG(s,i,i,0) - sum(SF(s,i,iE(c))**2 for c in range(nE)) for i in range(nS))
@table(2,nE,nE)
def M1(s: Nat, i: Nat, j: Nat) -> Real:
    return 2 * EB(s,i,j) - WB(s,i,j) - (BB(s,i,j) - sum(EB(s,c,i) * EB(s,c,j) for c in range(nE))) / e1 - 2 * Ls(s) * sum(SR(s,i,r) * SR(s,j,r) for r in range(nS))
def OE(j: Nat, f: Nat, c: Nat) -> Real:
    return El(j,f,0,iE(c),0)
def OT(j: Nat, f: Nat) -> Real:
    return El(j,f,j,f,0) - sum(OE(j,f,c)**2 for c in range(nE))
def xj(r: Nat) -> Nat:
    return 5 if r < 5 else 0
def xf(r: Nat) -> Nat:
    return r if r < 5 else r-5
@table(15+nG,nE)
def XO(r: Nat, c: Nat) -> Real:
    return OE(xj(r),xf(r),c)
@table(15+nG)
def XT(r: Nat) -> Real:
    return OT(xj(r),xf(r))
@table(2,8,15+nG)
def xw(s: Nat, m: Nat, r: Nat) -> Real:
    return -cc if r < 5 else 1e11 if r < 10 else -(7*(2*lam(s)**2/tt)*nd(r-10) + lam(s)**2/cc) if r < 15 else m*(1-tt)
@table(2,8,15+nG)
def xv(s: Nat, m: Nat, r: Nat) -> Real:
    return xw(s,m,r) - 1e-4*abs(xw(s,m,r))
assert psd(5, lambda i, j: (nd(i) if i == j else 0) - (El(0,i,9,j,0)/yy + yy/2*El(0,i,0,j,0)))
@table(2,10+nG,10+nG)
def Rg(u: Nat, f: Nat, g: Nat) -> Real:
    return El(0,f,0,g,5*u)
assert psd(5*nG, lambda i, j: (1 if i == j else real(0)) - (Rg(1,10+i%nG,10+j%nG) * Rg(0,i//nG,j//nG) + Rg(0,10+i%nG,10+j%nG) * Rg(1,i//nG,j//nG)))
@table(2,11)
def w1(s: Nat, m: Nat) -> Real:
    return cm(s,m) - (7-real(m))/2 * w2(s,m)
assert all(cm(s,m) <= 1 and e1 + 2*Ls(s)*Se(s) + sum(abs(xw(s,m,r)) * (1+1/1e-4) * XT(r) for r in range(15+nG)) + m0(s) + eta + cm(s,m)*ep <= mu(s,m) for s in range(2) for m in range(8))
assert all(psd(nE, lambda i, j: M1(s,i,j) + sum(xv(s,m,r) * (XO(r,i) * XO(r,j)) for r in range(15+nG)) - LL(i,j) + ((mu(s,m)-m0(s)-ep+nv-eta) + (1-cm(s,m))*la(i) if i == j else 0)) for s in range(2) for m in range(8))
# Coulomb integrals
@table(10,8,42,26)
def R1(b: Nat, l: Nat, n: Nat, m: Nat) -> Real:
    return sum(co(b,r) * SL(l,m+pk(ix(b,r)),n+1) for r in range(nt(b)))
@table(10,10,5,6,26,26,8)
def R2(a: Nat, b: Nat, j: Nat, t: Nat, n: Nat, m: Nat, l: Nat) -> Real:
    return sum(co(a,r) * oc(j,t,ix(a,r)) * R1(b,l,n+ok(j,t,pk(ix(a,r))),m) for r in range(nt(a))) if t < on(j) else 0
def CA(a: Nat, b: Nat, j: Nat, t: Nat, n: Nat, m: Nat, a0: Nat, a1: Nat, a2: Nat, b0: Nat, b1: Nat, b2: Nat) -> Real:
    return 0 if MZ(b0,b1,b2,a0,a1,a2) == 0 else sum(MA(b0,b1,b2,a0,a1,a2,l) * R2(a,b,j,t,n,m,l) for l in range(8))
def Cf(a: Nat, b: Nat, j: Nat, p: Nat, u: Nat, q: Nat, v: Nat) -> Real:
    return sum(CA(a,b,j,t,pk(p)+mK(u),pk(q)+mK(v),pa(p,0)+dl(u,1)+om(j,t,0,oa(a,0)), pa(p,1)+dl(u,2)+om(j,t,1,oa(a,1)), pa(p,2)+dl(u,3)+om(j,t,2,oa(a,2)),pa(q,0)+dl(v,1)+oa(b,0), pa(q,1)+dl(v,2)+oa(b,1), pa(q,2)+dl(v,3)+oa(b,2)) for t in range(on(j)))
def CR(a: Nat, b: Nat, j: Nat, p: Nat, q: Nat) -> Real:
    return sum(mw(u) * Cf(a,b,j,p,u,q,mo2(u)) for u in range(5))
@table(10,10,10,nP)
def Y0(c: Nat, a: Nat, b: Nat, p: Nat) -> Real:
    return sum(co(c,r) * Cf(a,b,0,p,0,ix(c,r),0) for r in range(nt(c)))
def YO(f: Nat, c: Nat, a: Nat, b: Nat) -> Real:
    return sum(co(f,t) * Y0(c,a,b,ix(f,t)) for t in range(nt(f)))
@table(10,10,10,10)
def VO(f: Nat, c: Nat, a: Nat, b: Nat) -> Real:
    return YO(f,c,a,b)
@table(10,10,3,3,28,28)
def Z1(c: Nat, b: Nat, l: Nat, k: Nat, o: Nat, m: Nat) -> Real:
    return sum(co(c,t) * co(b,r) * ST(l,pk(ix(c,t))+pk(ix(b,r)),k,o,m) for t in range(nt(c)) for r in range(nt(b)))
@table(10,10,3,3,28)
def Z2(c: Nat, b: Nat, l: Nat, k: Nat, m: Nat) -> Real:
    return sum(co(c,t) * co(b,r) * Z1(c,b,l,k,pk(ix(c,t))+pk(ix(b,r)),m) for t in range(nt(c)) for r in range(nt(b)))
def MB(l: Nat, k: Nat, a: Nat, b: Nat, c: Nat, d: Nat, e: Nat, f: Nat) -> Real:
    return sum(zc(l,j,u,v) * SM(a+v,b+(u-v),c+(j-u)) * MA(a,b,c,d+v,e+(u-v),f+(j-u),k) for j in range(l+1) for u in range(j+1) for v in range(u+1))
def YY(c: Nat, a: Nat, b: Nat) -> Real:
    return sum(MB(l,k,oa(c,0)+oa(b,0), oa(c,1)+oa(b,1), oa(c,2)+oa(b,2),oa(a,0)+oa(a,0), oa(a,1)+oa(a,1), oa(a,2)+oa(a,2)) * sum(co(a,t) * co(a,r) * Z2(c,b,l,k,pk(ix(a,t))+pk(ix(a,r))) for t in range(nt(a)) for r in range(nt(a))) for l in range(od(c)+od(b)+1) for k in range(od(c)+od(b)+1))
@table(1070,nE)
def AO(i: Nat, c: Nat) -> Real:
    return YO(iE(c),i//100,i//10%10,i%10) if i < 1000 else OE((i-1000)//10,i%10,c)
@table(1070)
def AN(i: Nat) -> Real:
    return YY(i//100,i//10%10,i%10) if i < 1000 else El((i-1000)//10,i%10,(i-1000)//10,i%10,0)
@table(1070)
def AS(i: Nat) -> Real:
    return sum(AO(i,c)**2 for c in range(nE))
@table(10,10)
def hO(a: Nat, b: Nat) -> Real:
    return El(0,a,5,b,0)
# Single excitations
def yi(c: Nat, a: Nat, b: Nat) -> Nat:
    return 100*c + 10*a + b
def gi3(f: Nat, c: Nat, a: Nat, b: Nat, u: Nat) -> Nat:
    return yi(c,a,b) if f == 0 else 1005+u if u < 5 else yi(c+5,a,b) if u == 5 else yi(c,a+5,b) if u == 6 else yi(c,a,b+5)
def gi1(f: Nat, a: Nat, u: Nat) -> Nat:
    return 1050+a if f == 0 else 1005+u if u < 5 else 1060+a if u == 5 else 1055+a
@table(260,8)
def gi(j: Nat, u: Nat) -> Nat:
    return gi3(j//130,j%130//25,j%130%25//5,j%130%25%5,u) if j%130 < 125 else gi1(j//130,j%130-125,u)
def gn(j: Nat) -> Nat:
    return 1 if j//130 == 0 else 8 if j%130 < 125 else 7
@table(260,8)
def gw(j: Nat, u: Nat) -> Real:
    return 1 if j//130 == 0 or 5 <= u else -VO(u,j%130//25,j%130%25//5,j%130%25%5) if j%130 < 125 else -hO(u,j%130-125)
@table(260,nE)
def gO(j: Nat, c: Nat) -> Real:
    return sum(gw(j,u) * AO(gi(j,u),c) for u in range(gn(j)))
@table(260)
def gT(j: Nat) -> Real:
    return sum(gn(j) * (AN(gi(j,u)) - AS(gi(j,u))) * gw(j,u)**2 for u in range(gn(j)))
@table(c1n,260,260)
def Ga1(k: Nat, i: Nat, j: Nat) -> Real:
    return sum(gO(i,c) * gO(j,c) / (la(c)+sh1(k)) for c in range(nE)) + (260 * gT(i) if i == j else 0) / (ep+sh1(k))
# Double excitations
def ns(j: Nat) -> Nat:
    return 1 if j < 25 else 2
def ja(j: Nat, u: Nat) -> Nat:
    return j//5 if u == 0 else j//5-5
def jb(j: Nat, u: Nat) -> Nat:
    return j%5 if u == 0 else j%5+5
@table(50,3,nP,nQ)
def Gp(j: Nat, i: Nat, q: Nat, p: Nat) -> Real:
    return sum(1/2 * (CR(ja(j,u),jb(j,u),i+1,p,q) - Cf(ja(j,u),jb(j,u),0,p,i+1,q,0) + Cf(ja(j,u),jb(j,u),0,p,0,q,i+1)) for u in range(ns(j)))
@table(50,3,nF,nP)
def G1(j: Nat, i: Nat, z: Nat, q: Nat) -> Real:
    return sum(co(iF(z),t) * Gp(j,i,q,ix(iF(z),t)) for t in range(nt(iF(z))))
@table(50,3,nE,nF)
def G2(j: Nat, i: Nat, d: Nat, z: Nat) -> Real:
    return sum(co(iE(d),t) * G1(j,i,z,ix(iE(d),t)) for t in range(nt(iE(d))))
@table(50,nP,nP)
def Sp(j: Nat, q: Nat, p: Nat) -> Real:
    return sum(1/2 * CR(ja(j,u),jb(j,u),4,p,q) for u in range(ns(j)))
@table(50,nE,nP)
def S1(j: Nat, c: Nat, q: Nat) -> Real:
    return sum(co(iE(c),t) * Sp(j,q,ix(iE(c),t)) for t in range(nt(iE(c))))
@table(50,nE,nE)
def S2(j: Nat, d: Nat, c: Nat) -> Real:
    return sum(co(iE(d),t) * S1(j,c,ix(iE(d),t)) for t in range(nt(iE(d))))
def nu(j: Nat) -> Nat:
    return 0 if j < 25 else 10
def ua(j: Nat, u: Nat) -> Nat:
    return 1005+u if u < 5 else yi(u-5,j//5-5,j%5)
def ub(j: Nat, u: Nat) -> Nat:
    return yi(u,j%5,j//5-5) if u < 5 else 1000+u
@table(50,nE,nE)
def XX(j: Nat, d: Nat, c: Nat) -> Real:
    return sum(Dv(i,c,r) * G2(j,i,d,zi(i,c,r)) for i in range(3) for r in range(zn(i,c))) + (S2(j,d,c) - sum(AO(ua(j,u),c) * AO(ub(j,u),d) for u in range(nu(j))))
@table(5,10,5,10,5)
def OO(j: Nat, f: Nat, k: Nat, g: Nat, u: Nat) -> Real:
    return El(j,f,k,g,u)
def RN(j: Nat, a: Nat, b: Nat, c: Nat, d: Nat) -> Real:
    return sum(mw(u) * (OO(j,a,j,c,u) * OO(0,b,0,d,mo2(u))) for u in range(5))
def GN(a: Nat, b: Nat, c: Nat, d: Nat) -> Real:
    return OO(0,a,0,c,0) * OO(0,b,0,d,0) + sum(RN(i+1,a,b,c,d) - (OO(i+1,a,0,c,i+1) + OO(0,a,i+1,c,i+1)) * OO(0,b,0,d,0) + (OO(i+1,a,0,c,0) + OO(0,a,i+1,c,0)) * OO(0,b,0,d,i+1) for i in range(3))
@table(50,50)
def NG(j: Nat, k: Nat) -> Real:
    return sum(1/4 * GN(ja(j,u),jb(j,u),ja(k,v),jb(k,v)) for u in range(ns(j)) for v in range(ns(k)))
@table(50,50)
def NS(j: Nat, k: Nat) -> Real:
    return sum(1/4 * RN(4,ja(j,u),jb(j,u),ja(k,v),jb(k,v)) for u in range(ns(j)) for v in range(ns(k)))
@table(50,50)
def PG(j: Nat, k: Nat) -> Real:
    return sum(G2(j,i,d,z) * G2(k,i,d,z) for i in range(3) for d in range(nE) for z in range(nF)) if j <= k else 0
@table(50,50)
def PS(j: Nat, k: Nat) -> Real:
    return sum(S2(j,d,c) * S2(k,d,c) for d in range(nE) for c in range(nE)) if j <= k else 0
@table(c2n,nE,nE)
def dn(s: Nat, d: Nat, c: Nat) -> Real:
    return 1 / ((la(c)+la(d))/2 + sh2(s))
@table(c2n,50,50)
def PX(s: Nat, j: Nat, k: Nat) -> Real:
    return sum(dn(s,d,c) * (XX(j,d,c) * XX(k,d,c)) for d in range(nE) for c in range(nE)) if j <= k else 0
@table(50)
def uT(j: Nat) -> Real:
    return sum(nu(j) * (AN(ua(j,u)) * AN(ub(j,u)) - AS(ua(j,u)) * AS(ub(j,u))) for u in range(nu(j)))
@table(c2n,50,50)
def Ga2(s: Nat, j: Nat, k: Nat) -> Real:
    return NG(j,k) / kk + (1e-8 - 1/kk) * PG(min(j,k),max(j,k)) + (1.01 * (NS(j,k) - PS(min(j,k),max(j,k))) + 101 * (50 * uT(j) if j == k else 0)) / (ep+sh2(s)-nv/2) + PX(s,min(j,k),max(j,k))
# The Fock space of the ten lowest spin orbitals
@table(1024)
def pc(S: Nat) -> Nat:
    return sum(S // 2**i % 2 for i in range(10))
@table(10,1024)
def tg(p: Nat, S: Nat) -> Nat:
    return S + 2**p if S // 2**p % 2 == 0 else S - 2**p
@table(10,1024)
def sg(p: Nat, S: Nat) -> Real:
    return (-1)**pc(S // 2**p) if S // 2**p % 2 == 0 else 0
def Wa(s: Nat, k: Nat, S: Nat, U: Nat) -> Real:
    return sg(k+5*s,S) if U == tg(k+5*s,S) else 0
def Wp(s: Nat, t: Nat, a: Nat, b: Nat, S: Nat, U: Nat) -> Real:
    return sg(b+5*t,S) * sg(a+5*s,tg(b+5*t,S)) if U == tg(a+5*s,tg(b+5*t,S)) else 0
def Wb(s: Nat, k: Nat, S: Nat, U: Nat) -> Real:
    return Wp(s//2,s%2,k//5,k%5,S,U)
@table(2,2,125,1024)
def t3(s: Nat, t: Nat, k: Nat, S: Nat) -> Nat:
    return tg(k%25//5+5*s,tg(k%25%5+5*t,tg(k//25+5*t,S)))
@table(2,2,1024)
def wt(s: Nat, f: Nat, U: Nat) -> Real:
    return 1 + xx(s,U) if f == 0 else lam(s)
def W3(s: Nat, k: Nat, S: Nat, U: Nat) -> Real:
    return sum(sg(k//25+5*t,tg(k//25+5*t,S)) * Wp(s,t,k%25//5,k%25%5,tg(k//25+5*t,S),U) if U == t3(s,t,k,S) else 0 for t in range(2)) if k < 125 else Wa(s,k-125,S,U)
@table(25,25)
def Vm(j: Nat, k: Nat) -> Real:
    return VO(j//5,j%5,k//5,k%5)
@table(25,25)
def Vk(j: Nat, k: Nat) -> Real:
    return VO(j//5+5,j%5,k//5,k%5) + VO(j//5,j%5+5,k//5,k%5) + (VO(j//5,j%5,k//5+5,k%5) + VO(j//5,j%5,k//5,k%5+5))
@table(5,5)
def hk(j: Nat, k: Nat) -> Real:
    return El(0,j,6,k,0) + (hO(j+5,k) + hO(j,k+5))
@table(5,5)
def Rk(j: Nat, k: Nat) -> Real:
    return El(0,j+5,9,k+5,0)/zz + zz/2*El(0,j+5,0,k+5,0)
@table(2,1024,260,2)
def t4(s: Nat, S: Nat, k: Nat, t: Nat) -> Nat:
    return t3(s,t,k%130,S) if k%130 < 125 else tg(k%130-125+5*s,S)
def Fhw(g: Nat, s: Nat, k: Nat, S: Nat, U: Nat) -> Real:
    return Wa(s,k,S,U)
@table(1,1024,1024)
def Fhz(g: Nat, U: Nat, S: Nat) -> Nat:
    return sum(0 if Fhw(g,s,k,S,U) == 0 else 1 for s in range(2) for k in range(5))
@table(1,1024,1024)
def Fh(g: Nat, U: Nat, T: Nat) -> Real:
    return sum(0 if Fhz(g,U,S) == 0 or Fhz(g,T,S) == 0 else sum(0 if Fhw(g,s,j,S,U) == 0 else sum(0 if Fhw(g,s,k,S,T) == 0 else Fhw(g,s,j,S,U) * (hO(j,k)) * Fhw(g,s,k,S,T) for k in range(5)) for s in range(2) for j in range(5)) for S in range(1024))
def FVw(g: Nat, s: Nat, k: Nat, S: Nat, U: Nat) -> Real:
    return Wb(s,k,S,U)
@table(1,1024,1024)
def FVz(g: Nat, U: Nat, S: Nat) -> Nat:
    return sum(0 if FVw(g,s,k,S,U) == 0 else 1 for s in range(4) for k in range(25))
@table(1,1024,1024)
def FV(g: Nat, U: Nat, T: Nat) -> Real:
    return sum(0 if FVz(g,U,S) == 0 or FVz(g,T,S) == 0 else sum(0 if FVw(g,s,j,S,U) == 0 else sum(0 if FVw(g,s,k,S,T) == 0 else FVw(g,s,j,S,U) * (Vm(j,k)) * FVw(g,s,k,S,T) for k in range(25)) for s in range(4) for j in range(25)) for S in range(1024))
def Fkw(g: Nat, s: Nat, k: Nat, S: Nat, U: Nat) -> Real:
    return Wa(s,k,S,U)
@table(1,1024,1024)
def Fkz(g: Nat, U: Nat, S: Nat) -> Nat:
    return sum(0 if Fkw(g,s,k,S,U) == 0 else 1 for s in range(2) for k in range(5))
@table(1,1024,1024)
def Fk(g: Nat, U: Nat, T: Nat) -> Real:
    return sum(0 if Fkz(g,U,S) == 0 or Fkz(g,T,S) == 0 else sum(0 if Fkw(g,s,j,S,U) == 0 else sum(0 if Fkw(g,s,k,S,T) == 0 else Fkw(g,s,j,S,U) * (hk(j,k)) * Fkw(g,s,k,S,T) for k in range(5)) for s in range(2) for j in range(5)) for S in range(1024))
def FWw(g: Nat, s: Nat, k: Nat, S: Nat, U: Nat) -> Real:
    return Wb(s,k,S,U)
@table(1,1024,1024)
def FWz(g: Nat, U: Nat, S: Nat) -> Nat:
    return sum(0 if FWw(g,s,k,S,U) == 0 else 1 for s in range(4) for k in range(25))
@table(1,1024,1024)
def FW(g: Nat, U: Nat, T: Nat) -> Real:
    return sum(0 if FWz(g,U,S) == 0 or FWz(g,T,S) == 0 else sum(0 if FWw(g,s,j,S,U) == 0 else sum(0 if FWw(g,s,k,S,T) == 0 else FWw(g,s,j,S,U) * (Vk(j,k)) * FWw(g,s,k,S,T) for k in range(25)) for s in range(4) for j in range(25)) for S in range(1024))
def FRw(g: Nat, s: Nat, k: Nat, S: Nat, U: Nat) -> Real:
    return Wa(s,k,S,U)
@table(1,1024,1024)
def FRz(g: Nat, U: Nat, S: Nat) -> Nat:
    return sum(0 if FRw(g,s,k,S,U) == 0 else 1 for s in range(2) for k in range(5))
@table(1,1024,1024)
def FR(g: Nat, U: Nat, T: Nat) -> Real:
    return sum(0 if FRz(g,U,S) == 0 or FRz(g,T,S) == 0 else sum(0 if FRw(g,s,j,S,U) == 0 else sum(0 if FRw(g,s,k,S,T) == 0 else FRw(g,s,j,S,U) * ((7-real(pc(S))) * Rk(j,k)) * FRw(g,s,k,S,T) for k in range(5)) for s in range(2) for j in range(5)) for S in range(1024))
def F1w(g: Nat, s: Nat, k: Nat, S: Nat, U: Nat) -> Real:
    return W3(s,k%130,S,U) * wt(g,k//130,U)
@table(2,1024,1024)
def F1z(g: Nat, U: Nat, S: Nat) -> Nat:
    return sum(0 if U != t4(s,S,k,0) and U != t4(s,S,k,1) else 0 if F1w(g,s,k,S,U) == 0 else 1 for s in range(2) for k in range(260))
@table(2,1024,1024)
def F1(g: Nat, U: Nat, T: Nat) -> Real:
    return sum(0 if F1z(g,U,S) == 0 or F1z(g,T,S) == 0 else sum(0 if U != t4(s,S,j,0) and U != t4(s,S,j,1) else 0 if F1w(g,s,j,S,U) == 0 else sum(0 if T != t4(s,S,k,0) and T != t4(s,S,k,1) else 0 if F1w(g,s,k,S,T) == 0 else F1w(g,s,j,S,U) * (Ga1(cl1(S),j,k) / w1(g,pc(S))) * F1w(g,s,k,S,T) for k in range(260)) for s in range(2) for j in range(260)) for S in range(1024))
def F2w(g: Nat, s: Nat, k: Nat, S: Nat, U: Nat) -> Real:
    return Wb(s,k%25,S,U) * wt(g,k//25,U)
@table(2,1024,1024)
def F2z(g: Nat, U: Nat, S: Nat) -> Nat:
    return sum(0 if F2w(g,s,k,S,U) == 0 else 1 for s in range(4) for k in range(50))
@table(2,1024,1024)
def F2(g: Nat, U: Nat, T: Nat) -> Real:
    return sum(0 if F2z(g,U,S) == 0 or F2z(g,T,S) == 0 else sum(0 if F2w(g,s,j,S,U) == 0 else sum(0 if F2w(g,s,k,S,T) == 0 else F2w(g,s,j,S,U) * (Ga2(cl2(S),j,k) / w2(g,pc(S))) * F2w(g,s,k,S,T) for k in range(50)) for s in range(4) for j in range(50)) for S in range(1024))
@table(1024,1024)
def HM(U: Nat, T: Nat) -> Real:
    return Fh(0,U,T) + 1/2 * FV(0,U,T)
def mS(s: Nat, S: Nat) -> Real:
    return mu(s,pc(S)) + w1(s,pc(S)) * sh1(cl1(S)) + (7-real(pc(S)))/2 * w2(s,pc(S)) * sh2(cl2(S))
assert all(0 < ep+sh1(cl1(S)) and 0 < ep+sh2(cl2(S))-nv/2 and all(0 < la(c)+sh1(cl1(S)) and 0 < la(c)+sh2(cl2(S)) for c in range(nE)) for S in range(1024))
assert all(0 < w1(s,pc(S)) and 0 < w2(s,pc(S)) for s in range(2) for S in range(1024))
assert all((xx(s,S) == 0 or pc(S) == 8) and 0 <= 1+2*xx(s,S) and xx(s,S) <= 10 for s in range(2) for S in range(1024))
assert all(tr(S) == 0 or (pc(S) == 8 and pc(S//32) == 4) for S in range(1024))
assert sum(tr(U) * HM(U,T) * tr(T) for U in range(1024) for T in range(1024)) < Eu * sum(tr(U) * tr(U) for U in range(1024))
assert all(psd(1024, lambda U, T: HM(U,T) + 2 * (HM(U,T) * xx(s,T)) + lam(s) * (Fk(0,U,T) + 1/2 * FW(0,U,T)) - 2*lam(s)**2/(1-tt) * FR(0,U,T) - F1(s,U,T) - 1/2 * F2(s,U,T) - (mS(s,U) * (8-real(pc(U))) + bb(s) + Eu*(1+2*xx(s,U)) if U == T else 0)) for s in range(2))
assert 0 < lam(0) and lam(1) < 0 and lam(0) * 2.011704 < bb(0) and lam(1) * 2.028050 < bb(1)
```

The certificate's arrays, by value or by size: pa: 792 × 3; pk: 792; nt: 3001; ix: 3001 × 140; raw: 3001 × 140 × 4; oa = [[0, 0, 0], [0, 0, 0], [1, 0, 0], [0, 1, 0], [0, 0, 1], [0, 0, 0], [0, 0, 0], [1, 0, 0], [0, 1, 0], [0, 0, 1]]; sa: 30 × 3; sj = [0, 1, 0, 1, 0, 1, 0, 0, 1, 0, 1, 0, 0, 1, 0, 0, 0, 1, 0, 1, 0, 0, 1, 0, 0, 0, 1, 0, 0, 0]; si: 4 × 4 × 4 × 2; sw: 30; be = [6.622029630494065, 6.463066223312425]; lam = [31.146207218388547, -21.756634659695855]; zn: 3 × 792; zi: 3 × 792 × 525; la: 792; L0: 792 × 792; nd = [184.63791122426298, 11.130084234933609, 10.367587690763225, 10.367587690763225, 10.367587690763225]; cl1: 1024; cl2: 1024; sh1 = [-12.964458841145426, 2.1113582722293565, 117.94308779469212, 235.88617558938424]; sh2 = [-10.277211978987783, -5.344662320236591, 90.20835832441774, 180.4167166488355]; d_nE = 792; d_nF = 525; d_nP = 792; d_nQ = 550; d_nG = 86; d_nS = 30; d_sD = 4; d_c1n = 4; d_c2n = 4; d_kk = 0.10621660354978911; d_yy = 10.2; d_zz = 18.0; d_Eu = -879.9003809708888; d_eta = 0.0001; d_ep = 29.025204501375388; d_nv = 29.025204501375388; d_tt = 0.21891683069583415; d_cc = 0.011937935424887134; d_e1 = 0.016810064004018764; cm: 2 × 11; w2: 2 × 11; mu: 2 × 11; xx: 2 × 1024; bb = [62.656975397743544, -44.12352856796465]; tr: 1024.

## Proof

Comments that start with `-->` or `/->` are Lean's own output: what is new in the first goal and its hypotheses before the next tactic, apart from very long entries. In them, … is a subterm that hasn't changed since that goal or hypothesis was last shown.

```lean
set_option autoImplicit false
open MeasureTheory Finset
noncomputable section
namespace Z
local notation "X" => Space
section
variable {α : Type*} [MeasurableSpace α] {μ : Measure α} {f g : α → ℝ} {a b : ℝ}
structure HI (μ : Measure α) (f : α → ℝ) (a : ℝ) : Prop where
  i : Integrable f μ
  v : ∫ x, f x ∂μ = a
lemma hi (h : Integrable f μ) : HI μ f (∫ x, f x ∂μ) := ⟨h, rfl⟩
lemma HI.add (h : HI μ f a) (k : HI μ g b) : HI μ (fun x => f x + g x) (a+b) := ⟨h.1.add k.1, by rw [integral_add h.1 k.1, h.2, k.2]⟩
lemma HI.sub (h : HI μ f a) (k : HI μ g b) : HI μ (fun x => f x - g x) (a-b) := ⟨h.1.sub k.1, by rw [integral_sub h.1 k.1, h.2, k.2]⟩
lemma HI.mul (h : HI μ f a) (c : ℝ) : HI μ (fun x => c * f x) (c*a) := ⟨h.1.const_mul c, by rw [integral_const_mul, h.2]⟩
lemma HI.sum {ι} (s : Finset ι) {f : ι → α → ℝ} {a : ι → ℝ} (h : ∀ i ∈ s, HI μ (f i) (a i)) : HI μ (fun x => ∑ i ∈ s, f i x) (∑ i ∈ s, a i) := …  -- left out, as it's much like another proof
lemma HI.ae (h : HI μ f a) (e : ∀ᵐ x ∂μ, f x = g x) : HI μ g a := ⟨h.1.congr e, (integral_congr_ae e).symm.trans h.2⟩
lemma HI.cg (h : HI μ f a) (e : ∀ x, f x = g x) : HI μ g a := h.ae (.of_forall e)
lemma HI.val (h : HI μ f a) (e : a = b) : HI μ f b := e ▸ h
lemma HI.le (h : HI μ f a) (k : HI μ g b) (e : ∀ᵐ x ∂μ, f x ≤ g x) : a ≤ b := by rw [← h.2, ← k.2]; exact integral_mono_ae h.1 k.1 e
lemma HI.eq (h : HI μ f a) (k : HI μ g b) (e : ∀ᵐ x ∂μ, f x = g x) : a = b := (h.ae e).2.symm.trans k.2
lemma HI.prod {β} [MeasurableSpace β] {ν : Measure β} [SFinite μ] [SFinite ν] {g : β → ℝ} (h : HI μ f a) (k : HI ν g b) : HI (μ.prod ν) (fun z => f z.1 * g z.2) (a*b) :=
  ⟨h.1.mul_prod k.1, by rw [integral_prod_mul, h.2, k.2]⟩
end
lemma off {p : X → Prop} (h : ∀ x, x ≠ 0 → p x) : ∀ᵐ x, p x := (Measure.ae_ne volume 0).mono h
lemma hiExp (n : ℕ) {z : ℝ} (h : 0 < z) : HI (volume.restrict (Set.Ioi 0)) (fun r : ℝ => r^n * Real.exp (-z*r)) (n.factorial / z^(n+1)) := by
  have := Real.integral_rpow_mul_exp_neg_mul_Ioi (a := n+1) (by positivity) h
  have e : ∫ r in Set.Ioi (0:ℝ), r^n * Real.exp (-z*r) = n.factorial / z^(n+1) := by
    rw [Real.Gamma_nat_eq_factorial, Real.rpow_add_one (by positivity)] at this
    simp at this ⊢; rw [this]; ring
  exact ⟨Integrable.of_integral_ne_zero (by rw [e]; positivity), e⟩
lemma radInt {f : ℝ → ℝ} (h : IntegrableOn f (Set.Ioi 0)) : Integrable fun x : X => f ‖x‖ / ‖x‖^2 := by
  rw [integrable_fun_norm_addHaar volume (f := fun r => f r / r^2)]
  refine h.congr_fun (fun r (hr : 0 < r) => ?_) measurableSet_Ioi
  simp; field_simp
def k0 (x : X) : ℝ := (1+‖x‖^2)⁻¹/‖x‖^2
lemma k0i : Integrable k0 := radInt integrable_inv_one_add_sq.integrableOn
lemma k0n (x : X) : 0 ≤ k0 x := by unfold k0; /-> ⊢ 0 ≤ (1 + ‖x‖ ^ 2)⁻¹ / ‖x‖ ^ 2 -/ positivity
lemma k0le (x : X) : (‖x‖⁻¹)^2 ≤ k0 x + 1 := by
  unfold k0
  --> ⊢ ‖x‖⁻¹ ^ 2 ≤ (1 + ‖x‖ ^ 2)⁻¹ / ‖x‖ ^ 2 + 1
  by_cases h : ‖x‖ = 0
  --> h : ‖x‖ = 0
  · simp [h]
  --> h : ¬‖x‖ = 0
  field_simp; /-> ⊢ 1 + ‖x‖ ^ 2 ≤ 1 + ‖x‖ ^ 2 * (1 + ‖x‖ ^ 2) -/ nlinarith [sq_nonneg (‖x‖^2)]
lemma xle (x : X) (i : Fin 3) : |x i| ≤ ‖x‖ := PiLp.norm_apply_le x i
lemma hle (x : X) (i : Fin 3) : |x i / ‖x‖| ≤ 1 := by rw [abs_div, abs_norm]; exact div_le_one_of_le₀ (xle x i) (norm_nonneg _)
lemma nsq (x : X) : ‖x‖^2 = x 0^2 + x 1^2 + x 2^2 := by simp [EuclideanSpace.norm_sq_eq, Fin.sum_univ_three]
lemma hsq {x : X} (h : x ≠ 0) : (x 0/‖x‖)^2 + (x 1/‖x‖)^2 + (x 2/‖x‖)^2 = 1 := by
  have := norm_pos_iff.2 h
  field_simp; rw [nsq]
structure D (k : ℕ) (f : X → ℝ) : Prop where
  m : Measurable f
  b : ∀ n : ℕ, ∃ C, 0 ≤ C ∧ ∀ x, x ≠ 0 → |f x| * ‖x‖^(k+n) ≤ C
section
variable {k l : ℕ} {f g : X → ℝ}
lemma D.zero : D k fun _ => 0 := ⟨by fun_prop, fun _ => ⟨0, by simp⟩⟩
lemma D.add (h : D k f) (j : D k g) : D k fun x => f x + g x := ⟨h.1.add j.1, fun n => by
  --> ⊢ ∃ C, 0 ≤ C ∧ ∀ (x : X), x ≠ 0 → |f x + g x| * ‖x‖ ^ (k + n) ≤ C
  obtain ⟨a, _, ha⟩ := h.2 n; obtain ⟨b, _, hb⟩ := j.2 n
  --> a : ℝ;  left✝¹ : 0 ≤ a;  ha : ∀ (x : X), x ≠ 0 → |f x| * ‖x‖ ^ (k + n) ≤ a;  b : ℝ;  left✝ : 0 ≤ b
  --> hb : ∀ (x : X), x ≠ 0 → |g x| * ‖x‖ ^ (k + n) ≤ b
  refine ⟨a+b, by positivity, fun x hx => ?_⟩
  --> x : X;  hx : x ≠ 0  ⊢ |f x + g x| * ‖x‖ ^ (k + n) ≤ a + b
  grw [abs_add_le, add_mul, ha x hx, hb x hx]⟩
lemma D.dom (h : D k f) (m : Measurable g) (c : ℝ) (j : ℕ) (e : ∀ x, x ≠ 0 → |g x| * ‖x‖^l ≤ |c| * (|f x| * ‖x‖^(k+j))) : D l g := ⟨m, fun n => by
  --> ⊢ ∃ C, 0 ≤ C ∧ ∀ (x : X), x ≠ 0 → |g x| * ‖x‖ ^ (l + n) ≤ C
  obtain ⟨a, _, ha⟩ := h.2 (j+n)
  --> a : ℝ;  left✝ : 0 ≤ a;  ha : ∀ (x : X), x ≠ 0 → |f x| * ‖x‖ ^ (k + (j + n)) ≤ a
  refine ⟨|c| * a, by positivity, fun x hx => ?_⟩
  --> x : X;  hx : x ≠ 0  ⊢ |g x| * ‖x‖ ^ (l + n) ≤ |c| * a
  grw [pow_add, ← mul_assoc, e x hx, ← ha x hx]; /-> ⊢ |c| * (|f x| * ‖x‖ ^ (k + j)) * ‖x‖ ^ n ≤ |c| * (|f x| * ‖x‖ ^ (k + (j + n))) -/ exact le_of_eq (by ring)⟩
lemma D.bd (h : D k f) (m : Measurable g) (c : ℝ) (e : ∀ x, |g x| ≤ c) : D k fun x => g x * f x :=
  h.dom (m.mul h.1) c 0 fun x _ => by grw [abs_mul, (e x).trans (le_abs_self c), mul_assoc]; /-> ⊢ |c| * (|f x| * ‖x‖ ^ k) ≤ |c| * (|f x| * ‖x‖ ^ (k + 0)) -/ rfl
lemma D.sm (h : D k f) (c : ℝ) : D k fun x => c * f x := h.bd measurable_const _ fun _ => le_rfl
lemma D.cg (h : D k f) (e : ∀ x, f x = g x) : D k g := funext e ▸ h
lemma D.sub (h : D k f) (j : D k g) : D k fun x => f x - g x := (h.add (j.sm (-1))).cg fun _ => by ring
lemma D.co (h : D k f) (e : ∀ x, x ≠ 0 → f x = g x) : D k g :=
  h.dom (measurable_of_measurable_on_compl_singleton 0 (by
    --> ⊢ Measurable ({x | x ≠ 0}.domRestrict g)
    convert h.1.comp measurable_subtype_coe using 1
    --> e_1✝ : ↑{x | x ≠ 0} = { x // x ∈ {x | x ≠ 0} }  ⊢ {x | x ≠ 0}.domRestrict g = f ∘ Subtype.val
    ext x; exact (e x x.2).symm)) 1 0 fun x hx => by simp [e x hx]
lemma D.up (h : D k f) : D (k+1) f := h.dom h.1 1 1 (by simp)
lemma D.abs (h : D k f) : D k fun x => |f x| := h.dom h.1.abs 1 0 (by simp)
lemma D.r (h : D k f) : D k fun x => ‖x‖ * f x := h.dom (measurable_norm.mul h.1) 1 1 fun x _ => le_of_eq (by simp; /-> ⊢ ‖x‖ * |f x| * ‖x‖ ^ k = |f x| * ‖x‖ ^ (k + 1) -/ ring)
lemma D.rp (h : D k f) (n : ℕ) : D k fun x => ‖x‖^n * f x := h.dom ((measurable_norm.pow_const n).mul h.1) 1 n fun x _ => le_of_eq (by simp; /-> ⊢ ‖x‖ ^ n * |f x| * ‖x‖ ^ k = |f x| * ‖x‖ ^ (k + n) -/ ring)
lemma D.ir (h : D k f) : D (k+1) fun x => ‖x‖⁻¹ * f x := h.dom (measurable_norm.inv.mul h.1) 1 0 fun x hx => le_of_eq (by have := norm_pos_iff.2 hx; simp; field_simp; /-> this : 0 < ‖x‖  ⊢ |f x| * ‖x‖ ^ (k + 1) = ‖x‖ * |f x| * ‖x‖ ^ k -/ ring)
lemma D.mul (h : D k f) (j : D l g) : D (k+l) fun x => f x * g x := by
  obtain ⟨a, _, ha⟩ := h.2 0
  --> a : ℝ;  left✝ : 0 ≤ a;  ha : ∀ (x : X), x ≠ 0 → |f x| * ‖x‖ ^ (k + 0) ≤ a
  refine j.dom (h.1.mul j.1) a 0 fun x hx => ?_
  --> x : X;  hx : x ≠ 0  ⊢ |f x * g x| * ‖x‖ ^ (k + l) ≤ |a| * (|g x| * ‖x‖ ^ (l + 0))
  grw [← le_abs_self a, ← ha x hx, abs_mul]; /-> ⊢ |f x| * |g x| * ‖x‖ ^ (k + l) ≤ |f x| * ‖x‖ ^ (k + 0) * (|g x| * ‖x‖ ^ (l + 0)) -/ exact le_of_eq (by ring)
lemma D.int2 (h : D 2 f) : Integrable f := by
  obtain ⟨a, _, ha⟩ := h.2 0; obtain ⟨b, _, hb⟩ := h.2 2
  --> a : ℝ;  left✝¹ : 0 ≤ a;  ha : ∀ (x : X), x ≠ 0 → |f x| * ‖x‖ ^ (2 + 0) ≤ a;  b : ℝ;  left✝ : 0 ≤ b
  --> hb : ∀ (x : X), x ≠ 0 → |f x| * ‖x‖ ^ (2 + 2) ≤ b
  refine (k0i.const_mul (a+b)).mono' h.1.aestronglyMeasurable (off fun x hx => ?_)
  --> x : X;  hx : x ≠ 0  ⊢ ‖f x‖ ≤ (a + b) * k0 x
  have := norm_pos_iff.2 hx
  --> this : 0 < ‖x‖
  simp only [k0, Real.norm_eq_abs]; field_simp; /-> ⊢ |f x| * ‖x‖ ^ 2 * (1 + ‖x‖ ^ 2) ≤ a + b -/ linear_combination ha x hx + hb x hx
lemma D.int1 (h : D 1 f) : Integrable f := h.up.int2
lemma D.int0 (h : D 0 f) : Integrable f := h.up.int1
lemma D.rho (h : D k f) (y : X) : D k fun x => ‖x-y‖ * f x :=
  (h.abs.r.add (h.abs.sm ‖y‖)).dom (Measurable.mul (by fun_prop) h.1) 1 0 fun x _ => by
    --> ⊢ |‖x - y‖ * f x| * ‖x‖ ^ k ≤ |1| * (|‖x‖ * |f x| + ‖y‖ * |f x|| * ‖x‖ ^ (k + 0))
    simp only [abs_one, one_mul, add_zero, abs_mul, abs_norm]; gcongr
    --> ⊢ ‖x - y‖ * |f x| ≤ |‖x‖ * |f x| + ‖y‖ * |f x||
    refine le_trans ?_ (le_abs_self _)
    --> ⊢ ‖x - y‖ * |f x| ≤ ‖x‖ * |f x| + ‖y‖ * |f x|
    grw [norm_sub_le, add_mul]
lemma Dexp {z : ℝ} (h : 0 < z) : D 0 fun x => Real.exp (-z*‖x‖) := ⟨by fun_prop, fun n => ⟨n.factorial / z^n, by positivity, fun x _ => by
  --> ⊢ |Real.exp (-z * ‖x‖)| * ‖x‖ ^ (0 + n) ≤ ↑n.factorial / z ^ n
  have := Real.pow_div_factorial_le_exp (x := z*‖x‖) (by positivity) n
  --> this : (z * ‖x‖) ^ n / ↑n.factorial ≤ Real.exp (z * ‖x‖)
  simp only [Real.abs_exp]; rw [neg_mul, Real.exp_neg, zero_add]; rw [mul_pow] at this; field_simp at this ⊢; /-> this : z ^ n * ‖x‖ ^ n ≤ ↑n.factorial * Real.exp (z * ‖x‖)  ⊢ z ^ n * ‖x‖ ^ n ≤ ↑n.factorial * Real.exp (z * ‖x‖) -/ linarith⟩⟩
def Un (K : X → X → ℝ) : Prop := ∃ C, ∀ y, Integrable (K y) ∧ ∫ x, |K y x| ≤ C
lemma unOf {K : X → X → ℝ} (m : ∀ y, Measurable (K y)) (c : ℝ) (h : Integrable f) (e : ∀ y x, x ≠ 0 → |K y x| ≤ c * k0 (x-y) + f x) : Un K := by
  refine ⟨c * (∫ x, k0 x) + ∫ x, f x, fun y => ?_⟩
  --> y : X  ⊢ Integrable (K y) volume ∧ ∫ (x : X), |K y x| ≤ (c * ∫ (x : X), k0 x) + ∫ (x : X), f x
  have a := (HI.mul ⟨k0i.comp_sub_right y, integral_sub_right_eq_self k0 y⟩ c).add (hi h)
  --> a : HI volume (fun x => c * k0 (x - y) + f x) (c * ∫ (x : X), k0 x ∂volume + ∫ (x : X), f x)
  have b := a.1.mono' (m y).aestronglyMeasurable (off (e y))
  --> b : Integrable (K y) volume
  exact ⟨b, (hi b.abs).le a (off (e y))⟩
lemma D.un2 (h : D 0 f) : Un fun y x => f x * (‖x-y‖⁻¹)^2 := by
  obtain ⟨a, _, ha⟩ := h.2 0
  --> a : ℝ;  left✝ : 0 ≤ a;  ha : ∀ (x : X), x ≠ 0 → |f x| * ‖x‖ ^ (0 + 0) ≤ a
  refine unOf (fun y => h.1.mul (by fun_prop)) a h.abs.int0 fun y x hx => ?_
  --> y x : X;  hx : x ≠ 0  ⊢ |f x * ‖x - y‖⁻¹ ^ 2| ≤ a * k0 (x - y) + |f x|
  have := ha x hx; simp at this
  --> this : |f x| ≤ a
  grw [abs_mul, abs_sq, k0le]; /-> ⊢ |f x| * (k0 (x - y) + 1) ≤ a * k0 (x - y) + |f x| -/ nlinarith [k0n (x-y)]
lemma D.un1 (h : D 1 f) : Un fun y x => f x * ‖x-y‖⁻¹ := by
  obtain ⟨a, _, ha⟩ := h.2 0
  --> a : ℝ;  left✝ : 0 ≤ a;  ha : ∀ (x : X), x ≠ 0 → |f x| * ‖x‖ ^ (1 + 0) ≤ a
  refine unOf (fun y => h.1.mul (by fun_prop)) a (h.abs.r.int1.add h.abs.ir.int2) fun y x hx => ?_
  --> y x : X;  hx : x ≠ 0
  --> ⊢ |f x * ‖x - y‖⁻¹| ≤ a * k0 (x - y) + ((fun x => ‖x‖ * |f x|) + fun x => ‖x‖⁻¹ * |f x|) x
  have b := ha x hx; simp at b
  --> b : |f x| * ‖x‖ ≤ a
  have := norm_pos_iff.2 hx
  --> this : 0 < ‖x‖
  have e : ‖x-y‖⁻¹ ≤ ‖x‖ * (k0 (x-y)+1) + ‖x‖⁻¹ := by
    grw [← k0le]; generalize ‖x-y‖⁻¹ = t; field_simp; /-> t : ℝ  ⊢ t * ‖x‖ ≤ t ^ 2 * ‖x‖ ^ 2 + 1 -/ nlinarith [sq_nonneg (t*‖x‖-1), sq_nonneg (t*‖x‖)]
  simp only [abs_mul, abs_inv, abs_norm, Pi.add_apply]; grw [e]; /-> ⊢ |f x| * (‖x‖ * (k0 (x - y) + 1) + ‖x‖⁻¹) ≤ a * k0 (x - y) + (‖x‖ * |f x| + ‖x‖⁻¹ * |f x|) -/ nlinarith [k0n (x-y)]
lemma D.cint (h : D 1 f) (y : X) : Integrable fun x => f x * ‖x-y‖⁻¹ := (h.un1.choose_spec y).1
abbrev v2 : Measure (X × X) := volume.prod volume
lemma Un.int {K : X → X → ℝ} (h : Un K) (m : Measurable fun z : X × X => K z.1 z.2) (i : Integrable f) : Integrable (fun z : X × X => f z.1 * K z.1 z.2) v2 := by
  obtain ⟨C, h⟩ := h
  --> C : ℝ;  h : ∀ (y : X), Integrable (K y) volume ∧ ∫ (x : X), |K y x| ≤ C
  have a : AEStronglyMeasurable (fun z : X × X => f z.1 * K z.1 z.2) v2 := i.1.comp_fst.mul m.aestronglyMeasurable
  refine (integrable_prod_iff a).2 ⟨.of_forall fun x => (h x).1.const_mul (f x), (i.abs.mul_const C).mono' a.norm.integral_prod_right' (.of_forall fun x => ?_)⟩
  --> x : X  ⊢ ‖∫ (y : X), ‖f (x, y).1 * K (x, y).1 (x, y).2‖ ∂volume‖ ≤ |f x| * C
  simp only [Real.norm_eq_abs, abs_mul, integral_const_mul, abs_abs]
  --> ⊢ |f x| * |∫ (a : X), |K x a| ∂volume| ≤ |f x| * C
  gcongr; rw [abs_of_nonneg (by positivity)]; /-> ⊢ ∫ (a : X), |K x a| ∂volume ≤ C -/ exact (h x).2
lemma D.vint (h : D 1 g) (i : Integrable f) : Integrable (fun z : X × X => f z.1 * (g z.2 * ‖z.2-z.1‖⁻¹)) v2 := h.un1.int (by have := h.1; fun_prop) i
end
def E3 (i : Fin 3) : X := EuclideanSpace.single i 1
def HD (i : Fin 3) (x : X) (f : X → ℝ) (a : ℝ) : Prop := HasDerivAt (fun t : ℝ => f (x + t • E3 i)) a 0
section
variable {i : Fin 3} {x : X} {f g : X → ℝ} {a b : ℝ}
lemma HD.add (h : HD i x f a) (k : HD i x g b) : HD i x (fun x => f x + g x) (a+b) := HasDerivAt.add h k
lemma HD.sub (h : HD i x f a) (k : HD i x g b) : HD i x (fun x => f x - g x) (a-b) := HasDerivAt.sub h k
lemma HD.sm (h : HD i x f a) (c : ℝ) : HD i x (fun x => c * f x) (c*a) := HasDerivAt.const_mul c h
lemma HD.mul (h : HD i x f a) (k : HD i x g b) : HD i x (fun x => f x * g x) (a*g x+f x*b) := by simpa [HD] using HasDerivAt.fun_mul h k
lemma HD.val (h : HD i x f a) (e : a = b) : HD i x f b := e ▸ h
lemma HD.cmp {p : ℝ → ℝ} (h : HD i x f a) (k : HasDerivAt p b (f x)) : HD i x (fun x => p (f x)) (b*a) := HasDerivAt.comp_of_eq 0 k h (by simp)
lemma HD.co (h : HD i x f a) (hx : x ≠ 0) (e : ∀ x, x ≠ 0 → f x = g x) : HD i x g a :=
  HasDerivAt.congr_of_eventuallyEq h (((by fun_prop : ContinuousAt (fun t : ℝ => x + t • E3 i) 0).eventually_ne (by simpa using hx)).mono fun _ h => (e _ h).symm)
lemma hdF (h : DifferentiableAt ℝ f x) : HD i x f (fderiv ℝ f x (E3 i)) := h.hasFDerivAt.hasLineDerivAt _
lemma hdX (i j : Fin 3) (x y : X) : HD i x (fun x => (x-y) j) (if j = i then 1 else 0) := by
  simpa [HD, E3, -mul_ite, -smul_ite] using (((hasDerivAt_id (0:ℝ)).mul_const (if j = i then (1:ℝ) else 0)).const_add (x j)).sub_const (y j)
lemma hdR (i : Fin 3) {x y : X} (h : x ≠ y) : HD i x (fun x => ‖x-y‖) ((x-y) i / ‖x-y‖) := by
  have p := norm_pos_iff.2 (sub_ne_zero.2 h)
  --> p : 0 < ‖x - y‖
  have k := fun j => (hdX i j x y).mul (hdX i j x y)
  --> k : ∀ (j : Fin 3), HD i x (fun x => (x - y).ofLp j * (x - y).ofLp j) ((if j = i then 1 else 0) * (x - y).ofLp j + (x - y).ofLp j * if j = i then 1 else 0)
  have a := ((k 0).add (k 1)).add (k 2)
  --> a : HD i x (fun x => (x - y).ofLp 0 * (x - y).ofLp 0 + (x - y).ofLp 1 * (x - y).ofLp 1 + (x - y).ofLp 2 * (x - y).ofLp 2) (((if 0 = i then 1 else 0) * (x - y).ofLp 0 + (x - y).ofLp 0 * if 0 = i then 1 else 0) + ((if 1 = i then 1 else 0) * (x - y).ofLp 1 + (x - y).ofLp 1 * if 1 = i then 1 else 0) + ((if 2 = i then 1 else 0) * (x - y).ofLp 2 + (x - y).ofLp 2 * if 2 = i then 1 else 0))
  simp only [← sq, ← nsq] at a
  --> a : HD i x (fun x => ‖x - y‖ ^ 2) …
  have b := a.cmp (Real.hasDerivAt_sqrt (by positivity))
  --> b : HD i x (fun x => √(‖x - y‖ ^ 2)) (1 / (2 * √(‖x - y‖ ^ 2)) * (((if 0 = i then 1 else 0) * (x - y).ofLp 0 + (x - y).ofLp 0 * if 0 = i then 1 else 0) + ((if 1 = i then 1 else 0) * (x - y).ofLp 1 + (x - y).ofLp 1 * if 1 = i then 1 else 0) + ((if 2 = i then 1 else 0) * (x - y).ofLp 2 + (x - y).ofLp 2 * if 2 = i then 1 else 0)))
  simp only [Real.sqrt_sq (norm_nonneg _)] at b
  --> b : HD i x (fun x => ‖x - y‖) (1 / (2 * ‖x - y‖) * …)
  refine b.val ?_
  --> ⊢ 1 / (2 * ‖x - y‖) * (((if 0 = i then 1 else 0) * (x - y).ofLp 0 + (x - y).ofLp 0 * if 0 = i then 1 else 0) + ((if 1 = i then 1 else 0) * (x - y).ofLp 1 + (x - y).ofLp 1 * if 1 = i then 1 else 0) + ((if 2 = i then 1 else 0) * (x - y).ofLp 2 + (x - y).ofLp 2 * if 2 = i then 1 else 0)) = (x - y).ofLp i / ‖x - y‖
  fin_cases i <;> simp <;> ring
lemma hdH (i j : Fin 3) {x y : X} (h : x ≠ y) : HD i x (fun x => (x-y) j / ‖x-y‖) (((if j = i then 1 else 0) - (x-y) j / ‖x-y‖ * ((x-y) i / ‖x-y‖)) * ‖x-y‖⁻¹) :=
  ((hdX i j x y).mul ((hdR i h).cmp (hasDerivAt_inv (norm_pos_iff.2 (sub_ne_zero.2 h)).ne'))).val (by ring)
lemma ibp (y : X) (hf : Integrable f) (hg : Integrable g) (h : ∀ x, x ≠ 0 → x ≠ y → HD i x f (g x)) : HI volume g 0 := by
  obtain ⟨j, hj⟩ := exists_ne i
  --> j : Fin 3;  hj : j ≠ i
  have a (c : ℝ) : ∀ᵐ x : X, x j ≠ c := (PiLp.volume_preserving_ofLp (Fin 3)).quasiMeasurePreserving.ae (Measure.ae_eval_ne (fun _ => volume) j c)
  have e (f : X → ℝ) : f =ᵐ[volume] fun x => if x j ≠ 0 ∧ x j ≠ y j then f x else 0 := by
    filter_upwards [a 0, a (y j)] with x p q; /-> x : X;  p : x.ofLp j ≠ 0;  q : x.ofLp j ≠ y.ofLp j  ⊢ f x = if x.ofLp j ≠ 0 ∧ x.ofLp j ≠ y.ofLp j then f x else 0 -/ simp [p, q]
  have := integral_bilinear_hasLineDerivAt_right_eq_neg_left_of_integrable (μ := volume) (B := ContinuousLinearMap.mul ℝ ℝ) (v := E3 i) (f := fun _ => 1) (f' := fun _ => 0)
    (g := fun x => if x j ≠ 0 ∧ x j ≠ y j then f x else 0) (g' := fun x => if x j ≠ 0 ∧ x j ≠ y j then g x else 0)
    (by simp) (by simpa using hg.congr (e g)) (by simpa using hf.congr (e f)) (fun _ _ => hasDerivAt_const (0:ℝ) (1:ℝ)) (fun x _ => by
      --> x : X;  x✝ : x ∈ tsupport fun x => 1
      --> ⊢ HasLineDerivAt ℝ (fun x => if x.ofLp j ≠ 0 ∧ x.ofLp j ≠ y.ofLp j then f x else 0) (if x.ofLp j ≠ 0 ∧ x.ofLp j ≠ y.ofLp j then g x else 0) x (E3 i)
      have k (t : ℝ) : (x + t • E3 i) j = x j := by simp [E3, hj]
      simp only [HasLineDerivAt, k]
      --> ⊢ HasDerivAt (fun t => if x.ofLp j ≠ 0 ∧ x.ofLp j ≠ y.ofLp j then f (x + t • E3 i) else 0) … 0
      split_ifs with p
      --> p : x.ofLp j ≠ 0 ∧ x.ofLp j ≠ y.ofLp j  ⊢ HasDerivAt (fun t => f (x + t • E3 i)) (g x) 0
      · exact h x (by rintro rfl; simp at p) (by rintro rfl; /-> h : ∀ (x_1 : X), x_1 ≠ 0 → x_1 ≠ x → HD i x_1 f (g x_1);  e : ∀ (f : X → ℝ), f =ᵐ[volume] fun x_1 => if x_1.ofLp j ≠ 0 ∧ x_1.ofLp j ≠ x.ofLp j then f x_1 else 0;  p : x.ofLp j ≠ 0 ∧ x.ofLp j ≠ x.ofLp j  ⊢ False -/ simp at p)
      --> p : ¬(x.ofLp j ≠ 0 ∧ x.ofLp j ≠ y.ofLp j)  ⊢ HasDerivAt (fun t => 0) 0 0
      · exact hasDerivAt_const _ _)
  --> this : ∫ (x : X), ((ContinuousLinearMap.mul ℝ ℝ) 1) (if x.ofLp j ≠ 0 ∧ x.ofLp j ≠ y.ofLp j then g x else 0) = -∫ (x : X), ((ContinuousLinearMap.mul ℝ ℝ) 0) (if x.ofLp j ≠ 0 ∧ x.ofLp j ≠ y.ofLp j then f x else 0)
  exact ⟨hg, by rw [integral_congr_ae (e g)]; /-> ⊢ (∫ (a : X), if a.ofLp j ≠ 0 ∧ a.ofLp j ≠ y.ofLp j then g a else 0) = 0 -/ simpa using this⟩
end
def Hs : Submodule ℝ (X → ℝ) where
  carrier := {f | D 1 f ∧ f 0 = 0}
  zero_mem' := ⟨D.zero, rfl⟩
  add_mem' a b := ⟨a.1.add b.1, by simp [a.2, b.2]⟩
  smul_mem' c _ a := ⟨a.1.sm c, by simp [a.2]⟩
structure Nice (f : X → ℝ) : Prop where
  c : Continuous f
  s : ∀ x, x ≠ 0 → ContDiffAt ℝ (⊤:ℕ∞) f x
  d : D 0 f
  g : ∀ i, ∃ g, D 0 g ∧ ∀ x, x ≠ 0 → HD i x f (g x)
def Ns : Submodule ℝ (X → ℝ) where
  carrier := {f | Nice f}
  zero_mem' := ⟨continuous_const, fun _ _ => contDiffAt_const, D.zero, fun _ => ⟨_, D.zero, fun _ _ => hasDerivAt_const _ _⟩⟩
  add_mem' a b := ⟨a.c.add b.c, fun x h => (a.s x h).add (b.s x h), a.d.add b.d, fun i => by
    --> ⊢ ∃ g, D 0 g ∧ ∀ (x : X), x ≠ 0 → HD i x (a✝ + b✝) (g x)
    obtain ⟨_, p, q⟩ := a.g i; obtain ⟨_, r, s⟩ := b.g i
    --> p : D 0 w✝¹;  q : ∀ (x : X), x ≠ 0 → HD i x a✝ (w✝¹ x);  r : D 0 w✝
    --> s : ∀ (x : X), x ≠ 0 → HD i x b✝ (w✝ x)
    exact ⟨_, p.add r, fun x h => (q x h).add (s x h)⟩⟩
  smul_mem' c _ a := ⟨a.c.const_smul c, fun x h => (a.s x h).const_smul c, a.d.sm c, fun i => by
    --> ⊢ ∃ g, D 0 g ∧ ∀ (x : X), x ≠ 0 → HD i x (c • x✝) (g x)
    obtain ⟨_, p, q⟩ := a.g i
    --> p : D 0 w✝;  q : ∀ (x : X), x ≠ 0 → HD i x x✝ (w✝ x)
    exact ⟨_, p.sm c, fun x h => (q x h).sm c⟩⟩
def Ws : Submodule ℝ (X × X → ℝ) where
  carrier := {f | MemLp f 2 v2}
  zero_mem' := MemLp.zero
  add_mem' a b := MemLp.add a b
  smul_mem' c _ a := MemLp.const_smul a c
def H : Type := Hs
instance : AddCommGroup H := inferInstanceAs (AddCommGroup Hs)
instance : Module ℝ H := inferInstanceAs (Module ℝ Hs)
def H.f (a : H) : X → ℝ := a.1
@[simp] lemma H.add (a b : H) (x) : (a+b).f x = a.f x + b.f x := rfl
@[simp] lemma H.sub (a b : H) (x) : (a-b).f x = a.f x - b.f x := rfl
@[simp] lemma H.neg (a : H) (x) : (-a).f x = -a.f x := rfl
@[simp] lemma H.smul (c : ℝ) (a : H) (x) : (c•a).f x = c * a.f x := rfl
@[simp] lemma H.zero (x) : (0:H).f x = 0 := rfl
@[simp] lemma H.sum {ι} (s : Finset ι) (a : ι → H) (x) : (∑ i ∈ s, a i).f x = ∑ i ∈ s, (a i).f x := map_sum (AddMonoidHom.mk' (fun a : H => a.f x) fun _ _ => rfl) a s
lemma H.ext {a b : H} (h : ∀ x, a.f x = b.f x) : a = b := Subtype.ext (funext h)
def N : Type := Ns
instance : AddCommGroup N := inferInstanceAs (AddCommGroup Ns)
instance : Module ℝ N := inferInstanceAs (Module ℝ Ns)
def N.f (a : N) : X → ℝ := a.1
@[simp] lemma N.add (a b : N) (x) : (a+b).f x = a.f x + b.f x := rfl
@[simp] lemma N.sub (a b : N) (x) : (a-b).f x = a.f x - b.f x := rfl
@[simp] lemma N.neg (a : N) (x) : (-a).f x = -a.f x := rfl
@[simp] lemma N.smul (c : ℝ) (a : N) (x) : (c•a).f x = c * a.f x := rfl
@[simp] lemma N.zero (x) : (0:N).f x = 0 := rfl
@[simp] lemma N.sum {ι} (s : Finset ι) (a : ι → N) (x) : (∑ i ∈ s, a i).f x = ∑ i ∈ s, (a i).f x := map_sum (AddMonoidHom.mk' (fun a : N => a.f x) fun _ _ => rfl) a s
lemma N.ext {a b : N} (h : ∀ x, a.f x = b.f x) : a = b := Subtype.ext (funext h)
def W : Type := Ws
instance : AddCommGroup W := inferInstanceAs (AddCommGroup Ws)
instance : Module ℝ W := inferInstanceAs (Module ℝ Ws)
def W.f (a : W) : (X×X) → ℝ := a.1
@[simp] lemma W.add (a b : W) (x) : (a+b).f x = a.f x + b.f x := rfl
@[simp] lemma W.sub (a b : W) (x) : (a-b).f x = a.f x - b.f x := rfl
@[simp] lemma W.neg (a : W) (x) : (-a).f x = -a.f x := rfl
@[simp] lemma W.smul (c : ℝ) (a : W) (x) : (c•a).f x = c * a.f x := rfl
@[simp] lemma W.zero (x) : (0:W).f x = 0 := rfl
@[simp] lemma W.sum {ι} (s : Finset ι) (a : ι → W) (x) : (∑ i ∈ s, a i).f x = ∑ i ∈ s, (a i).f x := map_sum (AddMonoidHom.mk' (fun a : W => a.f x) fun _ _ => rfl) a s
lemma W.ext {a b : W} (h : ∀ x, a.f x = b.f x) : a = b := Subtype.ext (funext h)
lemma H.d (a : H) : D 1 a.f := a.2.1
@[simp] lemma H.z (a : H) : a.f 0 = 0 := a.2.2
@[fun_prop] lemma H.m (a : H) : Measurable a.f := a.d.1
lemma N.n (a : N) : Nice a.f := a.2
lemma H.ex {a b : H} (h : ∀ x, x ≠ 0 → a.f x = b.f x) : a = b := H.ext fun x => by by_cases e : x = 0; simp [e]; /-> e : ¬x = 0  ⊢ a.f x = b.f x -/ exact h x e
def mkH (f : X → ℝ) (h : D 1 f) : H := ⟨fun x => if x = 0 then 0 else f x, h.co fun x e => by simp [e], by simp⟩
@[simp] lemma mkH_f {f h} {x : X} (e : x ≠ 0) : (mkH f h).f x = f x := if_neg e
def io : N →ₗ[ℝ] H where
  toFun a := mkH a.f a.n.d.up
  map_add' a b := H.ex fun x e => by simp [e]
  map_smul' a b := H.ex fun x e => by simp [e]
@[simp] lemma io_f (a : N) {x : X} (e : x ≠ 0) : (io a).f x = a.f x := if_neg e
lemma ioD (a : N) : D 0 (io a).f := a.n.d.co fun _ e => (io_f a e).symm
def ir : N →ₗ[ℝ] H where
  toFun a := mkH _ a.n.d.ir
  map_add' a b := H.ex fun x e => by simp [e]; /-> ⊢ ‖x‖⁻¹ * (a.f x + b.f x) = ‖x‖⁻¹ * a.f x + ‖x‖⁻¹ * b.f x -/ ring
  map_smul' a b := H.ex fun x e => by simp [e]; /-> ⊢ ‖x‖⁻¹ * (a * b.f x) = a * (‖x‖⁻¹ * b.f x) -/ ring
@[simp] lemma ir_f (a : N) {x : X} (e : x ≠ 0) : (ir a).f x = ‖x‖⁻¹ * a.f x := if_neg e
lemma exd (i) (a : N) : ∃ g : H, D 0 g.f ∧ ∀ x, x ≠ 0 → HD i x a.f (g.f x) := by
  obtain ⟨g, p, q⟩ := a.n.g i
  --> g : X → ℝ;  p : D 0 g;  q : ∀ (x : X), x ≠ 0 → HD i x a.f (g x)
  exact ⟨mkH g p.up, p.co fun x e => by simp [e], fun x e => by simpa [e] using q x e⟩
def dd (i : Fin 3) : N →ₗ[ℝ] H where
  toFun a := (exd i a).choose
  map_add' a b := H.ex fun x e => HasDerivAt.unique ((exd i _).choose_spec.2 x e) (((exd i a).choose_spec.2 x e).add ((exd i b).choose_spec.2 x e))
  map_smul' a b := H.ex fun x e => HasDerivAt.unique ((exd i _).choose_spec.2 x e) (((exd i b).choose_spec.2 x e).sm a)
lemma ddD (i) (a : N) : D 0 (dd i a).f := (exd i a).choose_spec.1
lemma ddH (i) (a : N) {x : X} (e : x ≠ 0) : HD i x a.f ((dd i a).f x) := (exd i a).choose_spec.2 x e
def mulH (g : X → ℝ) (h : ∀ f, D 1 f → D 1 fun x => g x * f x) : H →ₗ[ℝ] H where
  toFun a := ⟨fun x => g x * a.f x, h _ a.d, by simp⟩
  map_add' _ _ := H.ext fun _ => mul_add _ _ _
  map_smul' _ _ := H.ext fun _ => mul_left_comm (_:ℝ) _ _
@[simp] lemma mulH_f (g h a x) : (mulH g h a).f x = g x * a.f x := rfl
def sc := mulH (fun x => Real.sinc (15*‖x‖)) fun _ h => h.bd (by fun_prop) 1 fun _ => Real.abs_sinc_le_one _
def mr := mulH (fun x => ‖x‖) fun _ h => h.r
abbrev BF (V : Type*) [AddCommGroup V] [Module ℝ V] := V →ₗ[ℝ] V →ₗ[ℝ] ℝ
def ip : BF H := LinearMap.mk₂ ℝ (fun a b => ∫ x, a.f x * b.f x)
  (fun a b c => by simp [add_mul, integral_add (a.d.mul c.d).int2 (b.d.mul c.d).int2])
  (fun a b c => by simp [mul_assoc, integral_const_mul])
  (fun a b c => by simp [mul_add, integral_add (a.d.mul b.d).int2 (a.d.mul c.d).int2])
  (fun a b c => by simp [mul_left_comm _ a, integral_const_mul])
lemma hip (a b : H) : HI volume (fun x => a.f x * b.f x) (ip a b) := hi (a.d.mul b.d).int2
lemma W.int (a b : W) : Integrable (fun x => a.f x * b.f x) v2 := MemLp.integrable_mul (p := 2) (q := 2) a.2 b.2
def iw : BF W := LinearMap.mk₂ ℝ (fun a b => ∫ x, a.f x * b.f x ∂v2)
  (fun a b c => by simp [add_mul, integral_add (a.int c) (b.int c)])
  (fun a b c => by simp [mul_assoc, integral_const_mul])
  (fun a b c => by simp [mul_add, integral_add (a.int b) (a.int c)])
  (fun a b c => by simp [mul_left_comm _ a, integral_const_mul])
lemma hiw (a b : W) : HI v2 (fun x => a.f x * b.f x) (iw a b) := hi (a.int b)
structure PS {V} [AddCommGroup V] [Module ℝ V] (B : BF V) : Prop where
  s : ∀ a b, B a b = B b a
  p : ∀ a, 0 ≤ B a a
lemma ipP : PS ip := ⟨fun a b => (hip a b).eq (hip b a) (.of_forall fun _ => mul_comm _ _), fun a => integral_nonneg fun _ => mul_self_nonneg _⟩
lemma iwP : PS iw := ⟨fun a b => (hiw a b).eq (hiw b a) (.of_forall fun _ => mul_comm _ _), fun a => integral_nonneg fun _ => mul_self_nonneg _⟩
def tp : H →ₗ[ℝ] H →ₗ[ℝ] W := LinearMap.mk₂ ℝ (fun a b => (⟨fun z => a.f z.1 * b.f z.2,
  (memLp_two_iff_integrable_sq (Measurable.aestronglyMeasurable (by fun_prop))).2 (((hip a a).prod (hip b b)).cg fun _ => by ring).1⟩ : Ws))
  (fun _ _ _ => W.ext fun _ => add_mul (_:ℝ) _ _) (fun _ _ _ => W.ext fun _ => mul_assoc (_:ℝ) _ _)
  (fun _ _ _ => W.ext fun _ => mul_add (_:ℝ) _ _) (fun _ _ _ => W.ext fun _ => mul_left_comm (_:ℝ) _ _)
@[simp] lemma tp_f (a b z) : (tp a b).f z = a.f z.1 * b.f z.2 := rfl
@[simp] lemma iw_tp (a b c d) : iw (tp a b) (tp c d) = ip a c * ip b d := (hiw _ _).eq ((hip a c).prod (hip b d)) (.of_forall fun _ => by simp; /-> ⊢ a.f x✝.1 * b.f x✝.2 * (c.f x✝.1 * d.f x✝.2) = a.f x✝.1 * c.f x✝.1 * (b.f x✝.2 * d.f x✝.2) -/ ring)
def vt (a b : H) (h : D 0 b.f) : W := ⟨fun z => a.f z.1 * b.f z.2 * ‖z.1-z.2‖⁻¹,
  (memLp_two_iff_integrable_sq (Measurable.aestronglyMeasurable (by fun_prop))).2 (((h.mul h).un2.int (by fun_prop) (hip a a).1).congr (.of_forall fun z => by simp only [norm_sub_rev z.2]; /-> ⊢ a.f z.1 * a.f z.1 * (b.f z.2 * b.f z.2 * ‖z.1 - z.2‖⁻¹ ^ 2) = (a.f z.1 * b.f z.2 * ‖z.1 - z.2‖⁻¹) ^ 2 -/ ring))⟩
@[simp] lemma vt_f (a b h z) : (vt a b h).f z = a.f z.1 * b.f z.2 * ‖z.1-z.2‖⁻¹ := rfl
def Vt : N →ₗ[ℝ] N →ₗ[ℝ] W := LinearMap.mk₂ ℝ (fun a b => vt (io a) (io b) (ioD b))
  (fun _ _ _ => W.ext fun _ => by simp; ring) (fun _ _ _ => W.ext fun _ => by simp; /-> ⊢ x✝³ * (io x✝²).f x✝.1 * (io x✝¹).f x✝.2 * ‖x✝.1 - x✝.2‖⁻¹ = x✝³ * ((io x✝²).f x✝.1 * (io x✝¹).f x✝.2 * ‖x✝.1 - x✝.2‖⁻¹) -/ ring)
  (fun _ _ _ => W.ext fun _ => by simp; ring) (fun _ _ _ => W.ext fun _ => by simp; /-> ⊢ (io x✝²).f x✝.1 * (x✝³ * (io x✝¹).f x✝.2) * ‖x✝.1 - x✝.2‖⁻¹ = x✝³ * ((io x✝²).f x✝.1 * (io x✝¹).f x✝.2 * ‖x✝.1 - x✝.2‖⁻¹) -/ ring)
@[simp] lemma Vt_f (a b z) : (Vt a b).f z = (io a).f z.1 * (io b).f z.2 * ‖z.1-z.2‖⁻¹ := rfl
def SS : BF N := ip.compl₁₂ io io
def UU : BF N := ip.compl₁₂ io ir
def FF : BF N := ip.compl₁₂ io (sc ∘ₗ io)
def TT : BF N := (1/2:ℝ) • ∑ i, ip.compl₁₂ (dd i) (dd i)
def hh : BF N := TT - (24:ℝ) • UU
def V4 (p q a b : N) : ℝ := iw (tp (io p) (io q)) (Vt a b)
lemma SS_ (a b) : SS a b = ip (io a) (io b) := rfl
lemma UU_ (a b) : UU a b = ip (io a) (ir b) := rfl
lemma FF_ (a b) : FF a b = ip (io a) (sc (io b)) := rfl
lemma TT_ (a b) : TT a b = 1/2 * ∑ i, ip (dd i a) (dd i b) := by simp [TT]
lemma hh_ (a b) : hh a b = TT a b - 24 * UU a b := rfl
lemma hS (a b : N) : HI volume (fun x => a.f x * b.f x) (SS a b) := (hip (io a) (io b)).ae (off fun x e => by simp [e])
lemma hU (a b : N) : HI volume (fun x => a.f x * b.f x * ‖x‖⁻¹) (UU a b) := (hip (io a) (ir b)).ae (off fun x e => by simp [e]; /-> ⊢ a.f x * (‖x‖⁻¹ * b.f x) = a.f x * b.f x * ‖x‖⁻¹ -/ ring)
lemma hF (a b : N) : HI volume (fun x => a.f x * b.f x * Real.sinc (15*‖x‖)) (FF a b) := (hip (io a) (sc (io b))).ae (off fun x e => by simp [e, sc]; /-> ⊢ a.f x * (Real.sinc (15 * ‖x‖) * b.f x) = a.f x * b.f x * Real.sinc (15 * ‖x‖) -/ ring)
lemma SP : PS SS := ⟨fun _ _ => ipP.s _ _, fun _ => ipP.p _⟩
lemma TP : PS TT := ⟨fun a b => by simp only [TT_, ipP.s (dd _ a)], fun a => by rw [TT_]; /-> ⊢ 0 ≤ 1 / 2 * ∑ i, (ip ((dd i) a)) ((dd i) a) -/ exact mul_nonneg (by norm_num) (sum_nonneg fun _ _ => ipP.p _)⟩
lemma UP : PS UU := ⟨fun a b => (hU a b).eq (hU b a) (off fun _ _ => by ring), fun a => (hU a a).2 ▸ integral_nonneg fun _ => mul_nonneg (mul_self_nonneg _) (by positivity)⟩
lemma Fs (a b) : FF a b = FF b a := (hF a b).eq (hF b a) (off fun _ _ => by ring)
lemma hs (a b) : hh a b = hh b a := by rw [hh_, hh_, TP.s, UP.s]
lemma FU (l : ℝ) (a : N) : -l * FF a a ≤ |l|/15 * UU a a := ((hF a a).mul _).le ((hU a a).mul _) (off fun x e => by
  --> ⊢ -l * (a.f x * a.f x * Real.sinc (15 * ‖x‖)) ≤ |l| / 15 * (a.f x * a.f x * ‖x‖⁻¹)
  have := norm_pos_iff.2 e
  --> this : 0 < ‖x‖
  have k : -l * Real.sin (15*‖x‖) ≤ |l| := (le_abs_self _).trans (by grw [abs_mul, Real.abs_sin_le_one]; /-> ⊢ |(-l)| * 1 ≤ |l| -/ simp)
  rw [Real.sinc_of_ne_zero (by positivity)]; /-> ⊢ -l * (a.f x * a.f x * (Real.sin (15 * ‖x‖) / (15 * ‖x‖))) ≤ |l| / 15 * (a.f x * a.f x * ‖x‖⁻¹) -/ linear_combination (a.f x^2 * ‖x‖⁻¹/15) * k)
lemma off2 : ∀ᵐ z ∂v2, z.1 ≠ 0 ∧ z.2 ≠ 0 ∧ z.1 ≠ z.2 := by
  refine (Measure.ae_prod_iff_ae_ae (by measurability)).2 (off fun x e => ?_)
  --> x : X;  e : x ≠ 0  ⊢ ∀ᵐ (y : X), (x, y).1 ≠ 0 ∧ (x, y).2 ≠ 0 ∧ (x, y).1 ≠ (x, y).2
  filter_upwards [Measure.ae_ne volume 0, Measure.ae_ne volume x] with y p q using ⟨e, p, q.symm⟩
lemma hV (p q a b : N) : HI v2 (fun z => p.f z.1 * a.f z.1 * (q.f z.2 * b.f z.2) * ‖z.1-z.2‖⁻¹) (V4 p q a b) := (hiw _ _).ae (off2.mono fun z e => by simp [e]; /-> ⊢ p.f z.1 * q.f z.2 * (a.f z.1 * b.f z.2 * ‖z.1 - z.2‖⁻¹) = p.f z.1 * a.f z.1 * (q.f z.2 * b.f z.2) * ‖z.1 - z.2‖⁻¹ -/ ring)
lemma V4s (p q a b) : V4 p q a b = V4 a b p q := (hV ..).eq (hV ..) (.of_forall fun _ => by ring)
lemma V4w (p q a b) : V4 p q a b = V4 q p b a := by
  rw [← (hV ..).2, ← (hV ..).2, ← integral_prod_swap]; congr 1; ext z; simp [norm_sub_rev z.2]; left; /-> z : X × X  ⊢ p.f z.2 * a.f z.2 * (q.f z.1 * b.f z.1) = q.f z.1 * b.f z.1 * (p.f z.2 * a.f z.2) -/ ring
def Lap (a : N) (l : H) : Prop := ∃ g : Fin 3 → H, (∀ i x, x ≠ 0 → HD i x (dd i a).f ((g i).f x)) ∧ l = ∑ i, g i
lemma Lap.sum {ι} (s : Finset ι) (c : ι → ℝ) {a : ι → N} {l : ι → H} (h : ∀ i ∈ s, Lap (a i) (l i)) : Lap (∑ i ∈ s, c i • a i) (∑ i ∈ s, c i • l i) := by
  choose! g p q using h
  --> g : ι → Fin 3 → H
  --> p : ∀ i ∈ s, ∀ (i_1 : Fin 3) (x : X), x ≠ 0 → HD i_1 x ((dd i_1) (a i)).f ((g i i_1).f x)
  --> q : ∀ i ∈ s, l i = ∑ i_1, g i i_1
  refine ⟨fun i => ∑ j ∈ s, c j • g j i, fun i x e => ?_, ?_⟩
  --> i : Fin 3;  x : X;  e : x ≠ 0
  --> ⊢ HD i x ((dd i) (∑ i ∈ s, c i • a i)).f (((fun i => ∑ j ∈ s, c j • g j i) i).f x)
  · simpa [HD] using HasDerivAt.fun_sum fun j hj => (p j hj i x e).sm (c j)
  --> ⊢ ∑ i ∈ s, c i • l i = ∑ i, (fun i => ∑ j ∈ s, c j • g j i) i
  · rw [sum_comm]; /-> ⊢ ∑ i ∈ s, c i • l i = ∑ y ∈ s, ∑ x, c y • g y x -/ exact sum_congr rfl fun j hj => by rw [q j hj, smul_sum]
lemma Lap.T {a l} (h : Lap a l) (u : N) : TT u a = -1/2 * ip (io u) l := by
  obtain ⟨g, p, rfl⟩ := h
  --> g : Fin 3 → H;  p : ∀ (i : Fin 3) (x : X), x ≠ 0 → HD i x ((dd i) a).f ((g i).f x)
  --> ⊢ (TT u) a = -1 / 2 * (ip (io u)) (∑ i, g i)
  have k (i) : ip (dd i u) (dd i a) + ip (io u) (g i) = 0 := by
    have b := (hip (dd i u) (dd i a)).add (hip (io u) (g i))
    --> b : HI volume (fun x => ((dd i) u).f x * ((dd i) a).f x + (io u).f x * (g i).f x) ((ip ((dd i) u)) ((dd i) a) + (ip (io u)) (g i))
    exact b.2.symm.trans (ibp 0 (u.n.d.mul (ddD i a)).int0 b.1 fun x e _ => ((ddH i u e).mul (p i x e)).val (by simp [e])).2
  simp only [TT_, map_add, Fin.sum_univ_three]; /-> ⊢ 1 / 2 * ((ip ((dd 0) u)) ((dd 0) a) + (ip ((dd 1) u)) ((dd 1) a) + (ip ((dd 2) u)) ((dd 2) a)) = -1 / 2 * ((ip (io u)) (g 0) + (ip (io u)) (g 1) + (ip (io u)) (g 2)) -/ linarith [k 0, k 1, k 2]
lemma D.hat {k f} (h : D k f) (y : X) (i : Fin 3) : D k fun x => (x-y) i / ‖x-y‖ * f x := h.bd (by fun_prop) 1 fun _ => hle _ _
lemma flux1 (u a : N) (y : X) : HI volume (fun x => 2 * (u.f x * a.f x * ‖x-y‖⁻¹) + ∑ i, (x-y) i / ‖x-y‖ * ((dd i u).f x * a.f x + u.f x * (dd i a).f x)) 0 := by
  have b := u.n.d.mul a.n.d
  --> b : D (0 + 0) fun x => u.f x * a.f x
  refine ((HI.sum univ fun i _ => ibp y (b.hat y i).int0 (((b.sub ((b.hat y i).hat y i)).up.cint y).add ((((ddD i u).mul a.n.d).add (u.n.d.mul (ddD i a))).hat y i).int0)
    fun x e f => ((hdH i i f).mul ((ddH i u e).mul (ddH i a e))).val (by simp; ring)).val (by simp)).ae ((Measure.ae_ne volume y).mono fun x e => ?_)
  --> x : X;  e : x ≠ y
  --> ⊢ ∑ i, ((fun x => (u.f x * a.f x - (x - y).ofLp i / ‖x - y‖ * ((x - y).ofLp i / ‖x - y‖ * (u.f x * a.f x))) * ‖x - y‖⁻¹) + fun x => …) x = 2 * (u.f x * a.f x * ‖x - y‖⁻¹) + ∑ i, (x - y).ofLp i / ‖x - y‖ * (((dd i) u).f x * a.f x + u.f x * ((dd i) a).f x)
  simp only [Fin.sum_univ_three, Pi.add_apply]
  linear_combination -(u.f x * a.f x * ‖x-y‖⁻¹) * hsq (sub_ne_zero.2 e)
lemma flux2 {a l} (h : Lap a l) (u : N) (y : X) : HI volume (fun x => 2 * (u.f x * a.f x * ‖x-y‖⁻¹) + ∑ i, (dd i u).f x * ((x-y) i / ‖x-y‖ * a.f x - ‖x-y‖ * (dd i a).f x) - ‖x-y‖ * u.f x * l.f x) 0 := by
  obtain ⟨g, p, rfl⟩ := h
  --> g : Fin 3 → H;  p : ∀ (i : Fin 3) (x : X), x ≠ 0 → HD i x ((dd i) a).f ((g i).f x)
  --> ⊢ HI volume (fun x => … - ‖x - y‖ * u.f x * (∑ i, g i).f x) 0
  have b := fun i => u.n.d.mul (ddD i a)
  --> b : ∀ (i : Fin 3), D (0 + 0) fun x => u.f x * ((dd i) a).f x
  refine (((flux1 u a y).sub (HI.sum univ fun i _ => ibp y ((b i).rho y).int0 (((b i).hat y i).up.add ((((ddD i u).mul (ddD i a)).up.add (u.n.d.mul (g i).d)).rho y)).int1
    fun x e f => (hdR i f).mul ((ddH i u e).mul (p i x e)))).val (by simp)).cg fun x => ?_
  --> x : X
  --> ⊢ 2 * (u.f x * a.f x * ‖x - y‖⁻¹) + ∑ i, (x - y).ofLp i / ‖x - y‖ * (((dd i) u).f x * a.f x + u.f x * ((dd i) a).f x) - ∑ i, ((x - y).ofLp i / ‖x - y‖ * (u.f x * ((dd i) a).f x) + ‖x - y‖ * (((dd i) u).f x * ((dd i) a).f x + u.f x * (g i).f x)) = …
  simp only [Fin.sum_univ_three, H.add]; ring
def nu (z : ℝ) : BF N := z⁻¹ • TT + (z/2) • SS
lemma nu_ (z a b) : nu z a b = z⁻¹ * TT a b + z/2 * SS a b := rfl
lemma unc {z : ℝ} (hz : 0 < z) (u : N) (y : X) : ∫ x, u.f x * u.f x * ‖x-y‖⁻¹ ≤ nu z u u := by
  have := (hi ((u.n.d.mul u.n.d).up.cint y)).le ((((HI.sum univ fun i _ => hip (dd i u) (dd i u)).mul (z⁻¹/2)).add ((hS u u).mul (z/2))).add ((flux1 u u y).mul (1/2))) ((Measure.ae_ne volume y).mono fun x e => by
    --> x : X;  e : x ≠ y
    --> ⊢ u.f x * u.f x * ‖x - y‖⁻¹ ≤ z⁻¹ / 2 * ∑ i, ((dd i) u).f x * ((dd i) u).f x + z / 2 * (u.f x * u.f x) + 1 / 2 * (2 * (u.f x * u.f x * ‖x - y‖⁻¹) + ∑ i, (x - y).ofLp i / ‖x - y‖ * (((dd i) u).f x * u.f x + u.f x * ((dd i) u).f x))
    have k (a b : ℝ) : 0 ≤ z⁻¹ * a^2 + 2*a*b + z*b^2 := by field_simp; /-> ⊢ 0 * z ≤ a * (a + z * 2 * b) + z ^ 2 * b ^ 2 -/ nlinarith [sq_nonneg (a+z*b)]
    have j := fun i => k ((dd i u).f x) ((x-y) i / ‖x-y‖ * u.f x)
    --> j : ∀ (i : Fin 3), 0 ≤ z⁻¹ * ((dd i) u).f x ^ 2 + 2 * ((dd i) u).f x * ((x - y).ofLp i / ‖x - y‖ * u.f x) + z * ((x - y).ofLp i / ‖x - y‖ * u.f x) ^ 2
    simp only [Fin.sum_univ_three]
    linear_combination (j 0 + j 1 + j 2)/2 + z/2*u.f x^2 * hsq (sub_ne_zero.2 e))
  --> this : ∫ (x : X), u.f x * u.f x * ‖x - y‖⁻¹ ≤ z⁻¹ / 2 * ∑ i, (ip ((dd i) u)) ((dd i) u) + z / 2 * (SS u) u + 1 / 2 * 0
  rw [nu_, TT_]; /-> ⊢ ∫ (x : X), u.f x * u.f x * ‖x - y‖⁻¹ ≤ z⁻¹ * (1 / 2 * ∑ i, (ip ((dd i) u)) ((dd i) u)) + z / 2 * (SS u) u -/ linarith
section
abbrev Mo := ℕ × ℕ × ℕ
def em (i : ℕ) : Mo := (if i = 0 then 1 else 0, if i = 1 then 1 else 0, if i = 2 then 1 else 0)
def gt (A : Mo) (i : ℕ) : ℕ := if i = 0 then A.1 else if i = 1 then A.2.1 else A.2.2
def dg (A : Mo) : ℕ := A.1 + A.2.1 + A.2.2
def mon (A : Mo) (x : X) : ℝ := x 0^A.1 * x 1^A.2.1 * x 2^A.2.2
def hat (A : Mo) (x : X) : ℝ := (x 0/‖x‖)^A.1 * (x 1/‖x‖)^A.2.1 * (x 2/‖x‖)^A.2.2
lemma hat_add (A B x) : hat (A+B) x = hat A x * hat B x := by simp [hat, pow_add]; /-> ⊢ (x.ofLp 0 / ‖x‖) ^ A.1 * (x.ofLp 0 / ‖x‖) ^ B.1 * ((x.ofLp 1 / ‖x‖) ^ A.2.1 * (x.ofLp 1 / ‖x‖) ^ B.2.1) * ((x.ofLp 2 / ‖x‖) ^ A.2.2 * (x.ofLp 2 / ‖x‖) ^ B.2.2) = (x.ofLp 0 / ‖x‖) ^ A.1 * (x.ofLp 1 / ‖x‖) ^ A.2.1 * (x.ofLp 2 / ‖x‖) ^ A.2.2 * ((x.ofLp 0 / ‖x‖) ^ B.1 * (x.ofLp 1 / ‖x‖) ^ B.2.1 * (x.ofLp 2 / ‖x‖) ^ B.2.2) -/ ring
lemma mon_add (A B x) : mon (A+B) x = mon A x * mon B x := by simp [mon, pow_add]; ring
lemma dg_add (A B) : dg (A+B) = dg A + dg B := by simp [dg]; /-> ⊢ A.1 + B.1 + (A.2.1 + B.2.1) + (A.2.2 + B.2.2) = A.1 + A.2.1 + A.2.2 + (B.1 + B.2.1 + B.2.2) -/ ring
lemma hat_em (i : Fin 3) (x) : hat (em i) x = x i / ‖x‖ := by fin_cases i <;> simp [hat, em]
@[simp] lemma hat0 (x) : hat 0 x = 1 := by simp [hat]
lemma hat_mon (A x) : hat A x = mon A (‖x‖⁻¹ • x) := by simp [hat, mon, div_eq_inv_mul]
@[fun_prop] lemma hatM (A) : Measurable (hat A) := by unfold hat; /-> ⊢ Measurable fun x => (x.ofLp 0 / ‖x‖) ^ A.1 * (x.ofLp 1 / ‖x‖) ^ A.2.1 * (x.ofLp 2 / ‖x‖) ^ A.2.2 -/ fun_prop
@[fun_prop] lemma monC (A) : Continuous (mon A) := by unfold mon; fun_prop
lemma hat_le (A x) : |hat A x| ≤ 1 := by simp only [hat, abs_mul, abs_pow]; grw [hle x 0, hle x 1, hle x 2]; /-> ⊢ 1 ^ A.1 * 1 ^ A.2.1 * 1 ^ A.2.2 ≤ 1 -/ simp
lemma dg_em (i : Fin 3) : dg (em i) = 1 := by fin_cases i <;> rfl
lemma gt_add (A) (i : Fin 3) : gt (A+em i) i = gt A i + 1 := by fin_cases i <;> rfl
lemma add_sub (A B : Mo) : A+B-B = A := by ext <;> simp
lemma gt_cases (A) (i : Fin 3) : gt A i = 0 ∨ ∃ B, A = B + em i := by
  refine or_iff_not_imp_left.2 fun h => ⟨A - em i, ?_⟩
  --> h : ¬gt A ↑i = 0  ⊢ A = A - em ↑i + em ↑i
  fin_cases i <;> ext <;> simp [gt, em] at h ⊢ <;> omega
def pz (z : ℝ) (A : Mo) (m : ℤ) (x : X) : ℝ := hat A x * (‖x‖^m * Real.exp (-z*‖x‖))
lemma hdHat (A) (i : Fin 3) {x : X} (e : x ≠ 0) : HD i x (hat A) ((gt A i * hat (A-em i) x - dg A * hat (A+em i) x) * ‖x‖⁻¹) := by
  have k (j) (n : ℕ) : HD i x (fun x => (x j/‖x‖)^n) (n * ((if j = i then 1 else 0) * (x j/‖x‖)^(n-1) - (x j/‖x‖)^n * (x i/‖x‖)) * ‖x‖⁻¹) := by
    have := (hdH i j e).cmp (hasDerivAt_pow n _)
    --> this : HD i x (fun x => ((x - 0).ofLp j / ‖x - 0‖) ^ n) (↑n * ((x - 0).ofLp j / ‖x - 0‖) ^ (n - 1) * (((if j = i then 1 else 0) - (x - 0).ofLp j / ‖x - 0‖ * ((x - 0).ofLp i / ‖x - 0‖)) * ‖x - 0‖⁻¹))
    simp only [sub_zero] at this
    --> this : HD i x (fun x => (x.ofLp j / ‖x‖) ^ n) (↑n * (x.ofLp j / ‖x‖) ^ (n - 1) * (((if j = i then 1 else 0) - x.ofLp j / ‖x‖ * (x.ofLp i / ‖x‖)) * ‖x‖⁻¹))
    refine this.val ?_
    --> ⊢ ↑n * (x.ofLp j / ‖x‖) ^ (n - 1) * (((if j = i then 1 else 0) - x.ofLp j / ‖x‖ * (x.ofLp i / ‖x‖)) * ‖x‖⁻¹) = … * ‖x‖⁻¹
    cases n <;> simp [-mul_ite, -ite_mul]; /-> this : HD i x (fun x => (x.ofLp j / ‖x‖) ^ (n✝ + 1)) (↑(n✝ + 1) * (x.ofLp j / ‖x‖) ^ (n✝ + 1 - 1) * …)  ⊢ (↑n✝ + 1) * (x.ofLp j / ‖x‖) ^ n✝ * … = (↑n✝ + 1) * ((if j = i then 1 else 0) * (x.ofLp j / ‖x‖) ^ n✝ - (x.ofLp j / ‖x‖) ^ (n✝ + 1) * (x.ofLp i / ‖x‖)) * ‖x‖⁻¹ -/ ring
  refine (((k 0 A.1).mul (k 1 A.2.1)).mul (k 2 A.2.2)).val ?_
  fin_cases i <;> simp [hat, gt, em, dg] <;> ring
def dpz (z : ℝ) (i : ℕ) (A : Mo) (m : ℤ) (x : X) : ℝ := gt A i * pz z (A-em i) (m-1) x + (m-dg A) * pz z (A+em i) (m-1) x - z * pz z (A+em i) m x
lemma hdPz (z A m) (i : Fin 3) {x : X} (e : x ≠ 0) : HD i x (pz z A m) (dpz z i A m x) := by
  have p := norm_ne_zero_iff.2 e
  --> p : ‖x‖ ≠ 0
  have r := hdR i e; simp only [sub_zero] at r
  --> r : HD i x (fun x => ‖x‖) (x.ofLp i / ‖x‖)
  refine ((hdHat A i e).mul ((r.cmp (hasDerivAt_zpow m _ (.inl p))).mul ((r.sm (-z)).cmp (Real.hasDerivAt_exp _)))).val ?_
  --> ⊢ (↑(gt A ↑i) * hat (A - em ↑i) x - ↑(dg A) * hat (A + em ↑i) x) * ‖x‖⁻¹ * (‖x‖ ^ m * Real.exp (-z * ‖x‖)) + hat A x * (↑m * ‖x‖ ^ (m - 1) * (x.ofLp i / ‖x‖) * Real.exp (-z * ‖x‖) + ‖x‖ ^ m * (Real.exp (-z * ‖x‖) * (-z * (x.ofLp i / ‖x‖)))) = dpz z (↑i) A m x
  simp only [dpz, pz, hat_add, hat_em, zpow_sub_one₀ p]; ring
def d2pz (z : ℝ) (i : ℕ) (A : Mo) (m : ℤ) (x : X) : ℝ := gt A i * dpz z i (A-em i) (m-1) x + (m-dg A) * dpz z i (A+em i) (m-1) x - z * dpz z i (A+em i) m x
lemma d2_eq (z A m) (i : Fin 3) {x : X} (e : x ≠ 0) : d2pz z i A m x = gt A i * (gt A i - 1) * pz z (A-em i-em i) (m-1-1) x
    + (2*gt A i+1) * ((m-dg A) * pz z A (m-1-1) x - z * pz z A (m-1) x)
    + (x i/‖x‖)^2 * ((m-dg A)*(m-dg A-2) * pz z A (m-1-1) x - (2*(m-dg A)-1)*z*pz z A (m-1) x + z^2*pz z A m x) := by
  rcases gt_cases A i with h | ⟨B, rfl⟩
  --> h : gt A ↑i = 0
  · simp only [d2pz, dpz, pz, hat_add, hat_em, add_sub, gt_add, dg_add, dg_em, h]; push_cast; ring
  --> B : Mo  ⊢ (long)
  · simp only [d2pz, dpz, pz, hat_add, hat_em, add_sub, gt_add, dg_add, dg_em]; push_cast; ring
def Ok (A : Mo) (k : ℕ) : Prop := 2 ≤ k ∨ (k = 1 ∧ dg A = 0)
lemma Ok.c {A k} (h : Ok A k) : (∃ j, k = j+2) ∨ (k = 1 ∧ A = 0) := by
  rcases h with h | ⟨h, e⟩
  --> h : 2 ≤ k
  · exact .inl ⟨k-2, by omega⟩
  --> h : k = 1;  e : dg A = 0
  · exact .inr ⟨h, by unfold dg at e; /-> e : A.1 + A.2.1 + A.2.2 = 0  ⊢ A = 0 -/ ext <;> simp <;> omega⟩
lemma Ok.p {A k} (h : Ok A k) : ∃ j, k = j+1 := ⟨k-1, by unfold Ok at h; /-> h : 2 ≤ k ∨ k = 1 ∧ dg A = 0  ⊢ k = k - 1 + 1 -/ omega⟩
@[simp] lemma gt0 (i) : gt 0 i = 0 := by simp [gt]
@[simp] lemma dg0 : dg 0 = 0 := rfl
section
variable (z : ℝ) [hz : Fact (0 < z)]
lemma pzD0 (A) {m : ℤ} (h : 0 ≤ m) : D 0 (pz z A m) := by
  lift m to ℕ using h
  --> m : ℕ  ⊢ D 0 (pz z A ↑m)
  exact ((Dexp hz.1).rp m).bd (hatM A) 1 (hat_le A)
lemma pzD1 (A) {m : ℤ} (h : -1 ≤ m) : D 1 (pz z A m) := (pzD0 z A (m := m+1) (by omega)).ir.co fun x e => by
  --> ⊢ ‖x‖⁻¹ * pz z A (m + 1) x = pz z A m x
  have p := norm_ne_zero_iff.2 e
  --> p : ‖x‖ ≠ 0
  simp only [pz, zpow_add_one₀ p]; /-> ⊢ ‖x‖⁻¹ * (hat A x * (‖x‖ ^ m * ‖x‖ * Real.exp (-z * ‖x‖))) = hat A x * (‖x‖ ^ m * Real.exp (-z * ‖x‖)) -/ field_simp
lemma dpzD (i A) {m : ℤ} (h : 0 ≤ m) : D 1 (dpz z i A m) := (((pzD1 z _ (by omega)).sm _).add ((pzD1 z _ (by omega)).sm _)).sub ((pzD1 z _ (by omega)).sm _)
def pr (A : Mo) (k : ℕ) : H := mkH (pz z A (k-1)) (pzD1 z A (by omega))
lemma pr_z (A k) {x : X} (e : x ≠ 0) : (pr z A k).f x = pz z A (k-1) x := mkH_f e
lemma pr_f (A k) {x : X} (e : x ≠ 0) : (pr z A k).f x = hat A x * ‖x‖^k * Real.exp (-z*‖x‖) / ‖x‖ := by
  simp only [pr_z z A k e, pz, zpow_sub_one₀ (norm_ne_zero_iff.2 e), zpow_natCast]; /-> ⊢ hat A x * (‖x‖ ^ k * ‖x‖⁻¹ * Real.exp (-z * ‖x‖)) = hat A x * ‖x‖ ^ k * Real.exp (-z * ‖x‖) / ‖x‖ -/ ring
lemma pzN {A k} (h : Ok A k) : Nice (pz z A (k-1)) := by
  have s (x : X) (e : x ≠ 0) : ContDiffAt ℝ (⊤:ℕ∞) (pz z A (k-1)) x := by
    obtain ⟨j, rfl⟩ := h.p
    --> j : ℕ;  h : Ok A (j + 1)  ⊢ ContDiffAt ℝ (↑⊤) (pz z A (↑(j + 1) - 1)) x
    have a : ContDiffAt ℝ (⊤:ℕ∞) (fun x : X => ‖x‖) x := contDiffAt_norm ℝ e
    have b (i) : ContDiffAt ℝ (⊤:ℕ∞) (fun x : X => x i / ‖x‖) x := ContDiffAt.div (by fun_prop) a (norm_ne_zero_iff.2 e)
    simp only [Nat.cast_add, Nat.cast_one, add_sub_cancel_right]
    --> ⊢ ContDiffAt ℝ (↑⊤) (pz z A ↑j) x
    exact ((((b 0).pow _).mul ((b 1).pow _)).mul ((b 2).pow _)).mul ((a.pow j).mul (contDiffAt_const.mul a).exp)
  refine ⟨?_, s, pzD0 z A (by obtain ⟨j, rfl⟩ := h.p; omega), fun i => ⟨_, ?_, fun x e => hdPz z A _ i e⟩⟩ <;> rcases h.c with ⟨j, rfl⟩ | ⟨rfl, rfl⟩
  --> j : ℕ;  h : Ok A (j + 2);  s : ∀ (x : X), x ≠ 0 → ContDiffAt ℝ (↑⊤) (pz z A (↑(j + 2) - 1)) x
  --> ⊢ Continuous (pz z A (↑(j + 2) - 1))
  · refine continuous_iff_continuousAt.2 fun x => ?_
    --> x : X  ⊢ ContinuousAt (pz z A (↑(j + 2) - 1)) x
    by_cases e : x = 0
    swap; /-> e : ¬x = 0 -/ exact (s x e).continuousAt
    --> e : x = 0
    rw [e, show ((j+2:ℕ):ℤ)-1 = (j+1:ℕ) by omega, ContinuousAt]
    --> ⊢ Filter.Tendsto (pz z A ↑(j + 1)) (nhds 0) (nhds (pz z A (↑(j + 1)) 0))
    unfold pz; simp only [zpow_natCast]
    --> ⊢ Filter.Tendsto (fun x => hat A x * (‖x‖ ^ (j + 1) * Real.exp (-z * ‖x‖))) (nhds 0) (nhds (hat A 0 * (‖0‖ ^ (j + 1) * Real.exp (-z * ‖0‖))))
    rw [norm_zero, zero_pow (by omega), zero_mul, mul_zero]
    --> ⊢ Filter.Tendsto (fun x => hat A x * (‖x‖ ^ (j + 1) * Real.exp (-z * ‖x‖))) (nhds 0) (nhds 0)
    exact bdd_le_mul_tendsto_zero' 1 (.of_forall (hat_le A)) (Continuous.tendsto' (by fun_prop) _ _ (by simp))
  --> h : Ok 0 1;  s : ∀ (x : X), x ≠ 0 → ContDiffAt ℝ (↑⊤) (pz z 0 (↑1 - 1)) x
  --> ⊢ Continuous (pz z 0 (↑1 - 1))
  · unfold pz; simp; /-> ⊢ Continuous fun x => Real.exp (-(z * ‖x‖)) -/ fun_prop
  --> i : Fin 3;  j : ℕ;  h : Ok A (j + 2)
  --> s : ∀ (x : X), x ≠ 0 → ContDiffAt ℝ (↑⊤) (pz z A (↑(j + 2) - 1)) x
  --> ⊢ D 0 (dpz z (↑i) A (↑(j + 2) - 1))
  · exact (((pzD0 z _ (by omega)).sm _).add ((pzD0 z _ (by omega)).sm _)).sub ((pzD0 z _ (by omega)).sm _)
  --> i : Fin 3;  h : Ok 0 1;  s : ∀ (x : X), x ≠ 0 → ContDiffAt ℝ (↑⊤) (pz z 0 (↑1 - 1)) x
  --> ⊢ D 0 (dpz z (↑i) 0 (↑1 - 1))
  · exact ((pzD0 z (em i) le_rfl).sm (-z)).cg fun x => by simp [dpz]
open Classical in
def pn (A : Mo) (k : ℕ) : N := if h : Ok A k then ⟨_, pzN z h⟩ else 0
lemma pn_f {A k} (h : Ok A k) : (pn z A k).f = pz z A (k-1) := congrArg N.f (dif_pos h : pn z A k = _)
lemma io_pn {A k} (h : Ok A k) : io (pn z A k) = pr z A k := H.ex fun x e => by simp [e, pn_f z h, pr_z]
lemma ir_pn {A k} (h : Ok A k) : ir (pn z A k) = pr z A (k-1) := H.ex fun x e => by
  --> ⊢ (ir (pn z A k)).f x = (pr z A (k - 1)).f x
  obtain ⟨j, rfl⟩ := h.p
  --> j : ℕ;  h : Ok A (j + 1)  ⊢ (ir (pn z A (j + 1))).f x = (pr z A (j + 1 - 1)).f x
  simp [e, pn_f z h, pr_f, pz]; /-> ⊢ ‖x‖⁻¹ * (hat A x * (‖x‖ ^ j * Real.exp (-(z * ‖x‖)))) = hat A x * ‖x‖ ^ j * Real.exp (-(z * ‖x‖)) / ‖x‖ -/ ring
lemma dd_f {A k} (h : Ok A k) (i) {x : X} (e : x ≠ 0) : (dd i (pn z A k)).f x = dpz z i A (k-1) x :=
  HasDerivAt.unique (ddH i _ e) (by rw [pn_f z h]; /-> ⊢ HasDerivAt (fun t => pz z A (↑k - 1) (x + t • E3 i)) (dpz z (↑i) A (↑k - 1) x) 0 -/ exact hdPz z A _ i e)
def dpr (i : ℕ) (A : Mo) (k : ℕ) : H := (gt A i : ℝ) • pr z (A-em i) (k-1) + (k-1-dg A : ℝ) • pr z (A+em i) (k-1) + (-z) • pr z (A+em i) k
lemma dd_pn {A k} (h : Ok A k) (i) : dd i (pn z A k) = dpr z i A k := H.ex fun x e => by
  --> ⊢ ((dd i) (pn z A k)).f x = (dpr z (↑i) A k).f x
  obtain ⟨j, rfl⟩ := h.p
  --> j : ℕ;  h : Ok A (j + 1)  ⊢ ((dd i) (pn z A (j + 1))).f x = (dpr z (↑i) A (j + 1)).f x
  rw [dd_f z h i e]; simp [dpr, dpz, pr_z, e]; /-> ⊢ ↑(gt A ↑i) * pz z (A - em ↑i) (↑j - 1) x + (↑j - ↑(dg A)) * pz z (A + em ↑i) (↑j - 1) x - z * pz z (A + em ↑i) (↑j) x = ↑(gt A ↑i) * pz z (A - em ↑i) (↑j - 1) x + (↑j - ↑(dg A)) * pz z (A + em ↑i) (↑j - 1) x + -(z * pz z (A + em ↑i) (↑j) x) -/ ring
def lpr (A : Mo) (k : ℕ) : H := ∑ i : Fin 3, (gt A i * (gt A i - 1) : ℝ) • pr z (A-em i-em i) (k-2) + ((k-1-dg A)*(k+dg A) : ℝ) • pr z A (k-2) + (-2*z*k) • pr z A (k-1) + z^2 • pr z A k
lemma lap_pn {A k} (h : Ok A k) : Lap (pn z A k) (lpr z A k) := by
  have d (i) : D 1 (d2pz z i A (k-1)) := by
    rcases h.c with ⟨j, rfl⟩ | ⟨rfl, rfl⟩
    --> j : ℕ;  h : Ok A (j + 2)  ⊢ D 1 (d2pz z i A (↑(j + 2) - 1))
    · exact (((dpzD z _ _ (by omega)).sm _).add ((dpzD z _ _ (by omega)).sm _)).sub ((dpzD z _ _ (by omega)).sm _)
    --> h : Ok 0 1  ⊢ D 1 (d2pz z i 0 (↑1 - 1))
    · exact ((dpzD z i (em i) le_rfl).sm (-z)).cg fun x => by simp [d2pz]
  refine ⟨fun i => mkH _ (d i), fun i x e => ?_, H.ex fun x e => ?_⟩
  --> i : Fin 3;  x : X;  e : x ≠ 0
  --> ⊢ HD i x ((dd i) (pn z A k)).f (((fun i => mkH (d2pz z (↑i) A (↑k - 1)) ⋯) i).f x)
  · rw [mkH_f e]
    --> ⊢ HD i x ((dd i) (pn z A k)).f (d2pz z (↑i) A (↑k - 1) x)
    exact ((((hdPz z _ _ i e).sm _).add ((hdPz z _ _ i e).sm _)).sub ((hdPz z _ _ i e).sm _)).co e fun x e => (dd_f z h i e).symm
  --> x : X;  e : x ≠ 0  ⊢ (lpr z A k).f x = (∑ i, (fun i => mkH (d2pz z (↑i) A (↑k - 1)) ⋯) i).f x
  · have q : ∑ i : Fin 3, (x i/‖x‖)^2 = 1 := by rw [Fin.sum_univ_three, hsq e]
    have r : ∑ i : Fin 3, (2*(gt A i:ℝ)+1) = 2*dg A+3 := by simp [Fin.sum_univ_three, gt, dg]; /-> ⊢ 2 * ↑A.1 + 1 + (2 * ↑A.2.1 + 1) + (2 * ↑A.2.2 + 1) = 2 * (↑A.1 + ↑A.2.1 + ↑A.2.2) + 3 -/ ring
    simp only [lpr, H.sum, H.add, H.smul, mkH_f e, d2_eq _ _ _ _ e, pr_z _ _ _ e]
    rw [sum_add_distrib, sum_add_distrib, ← sum_mul, ← sum_mul, q, r]
    rcases h.c with ⟨j, rfl⟩ | ⟨rfl, rfl⟩
    --> j : ℕ;  h : Ok A (j + 2);  d : ∀ (i : ℕ), D 1 (d2pz z i A (↑(j + 2) - 1))  ⊢ (long)
    · simp only [Nat.add_sub_cancel, Nat.add_succ_sub_one]; push_cast; ring_nf
    --> r : ∑ i, (2 * ↑(gt 0 ↑i) + 1) = 2 * ↑(dg 0) + 3;  h : Ok 0 1
    --> d : ∀ (i : ℕ), D 1 (d2pz z i 0 (↑1 - 1))  ⊢ (long)
    · simp; /-> ⊢ -(2 * z * pz z 0 (-1) x) + z ^ 2 * pz z 0 0 x = -(3 * (z * pz z 0 (-1) x)) + (z * pz z 0 (-1) x + z ^ 2 * pz z 0 0 x) -/ ring
end
abbrev Sp := Metric.sphere (0:X) 1
abbrev sg : Measure Sp := volume.toSphere
abbrev vp : Measure ℝ := volume.restrict (Set.Ioi 0)
def sph (g : X → ℝ) : ℝ := ∫ t : Sp, g t ∂sg
lemma hsph {g : X → ℝ} (h : Continuous g) : HI sg (fun t => g t) (sph g) := hi ((h.comp continuous_subtype_val).integrable_of_hasCompactSupport (.of_compactSpace _))
lemma volI (f : ℝ → ℝ) : ∫ r, f r ∂(Measure.volumeIoiPow 2) = ∫ r, r^2 * f r ∂vp := by
  simp only [Measure.volumeIoiPow, ENNReal.ofReal]
  rw [integral_withDensity_eq_integral_smul (by fun_prop), integral_subtype_comap measurableSet_Ioi fun a => Real.toNNReal (a^2) • f a]
  simp [NNReal.smul_def, sq_nonneg]
lemma polar {f : X → ℝ} (h : Integrable f) : ∫ x, f x = ∫ r, r^2 * sph (fun t => f (r • t)) ∂vp := by
  have m := (Measure.measurePreserving_homeomorphUnitSphereProd (volume : Measure X))
  --> m : MeasurePreserving (⇑(homeomorphUnitSphereProd X)) (Measure.comap Subtype.val volume) (volume.toSphere.prod (Measure.volumeIoiPow (Module.finrank ℝ X - 1)))
  rw [show Module.finrank ℝ X - 1 = 2 by simp] at m
  --> m : MeasurePreserving (⇑(homeomorphUnitSphereProd X)) (Measure.comap Subtype.val volume) (volume.toSphere.prod (Measure.volumeIoiPow 2))
  have s : MeasurableSet ({0}ᶜ : Set X) := by simp
  have a := (measurePreserving_subtype_coe (μa := volume) s).comp (m.symm (homeomorphUnitSphereProd X).toMeasurableEquiv)
  --> a : MeasurePreserving (Subtype.val ∘ ⇑(homeomorphUnitSphereProd X).toMeasurableEquiv.symm) (volume.toSphere.prod (Measure.volumeIoiPow 2)) (volume.restrict {0}ᶜ)
  rw [restrict_compl_singleton] at a
  --> a : MeasurePreserving … … volume
  rw [← a.integral_comp ((MeasurableEmbedding.subtype_coe s).comp (MeasurableEquiv.measurableEmbedding _)), ← volI]
  --> ⊢ ∫ (x : ↑(Metric.sphere 0 1) × ↑(Set.Ioi 0)), f ((Subtype.val ∘ ⇑(homeomorphUnitSphereProd X).toMeasurableEquiv.symm) x) ∂volume.toSphere.prod (Measure.volumeIoiPow 2) = ∫ (r : ↑(Set.Ioi 0)), sph fun t => f (↑r • t) ∂Measure.volumeIoiPow 2
  exact integral_prod_symm _ (a.integrable_comp_of_integrable h)
lemma nrt {r : ℝ} (h : 0 < r) (t : Sp) : ‖r • (t:X)‖ = r := by simp [norm_smul, h.le]
lemma hatrt (A) {r : ℝ} (h : 0 < r) (t : Sp) : hat A (r • (t:X)) = mon A t := by rw [hat_mon, nrt h, inv_smul_smul₀ h.ne']
lemma sep {g : X → ℝ} {R : ℝ → ℝ} {a} (c : Continuous g) (h : HI vp R a) : HI volume (fun x : X => g (‖x‖⁻¹ • x) * (R ‖x‖ / ‖x‖^2)) (sph g * a) := by
  obtain ⟨C, hC⟩ := (isCompact_sphere (0:X) 1).exists_bound_of_continuousOn c.continuousOn
  --> C : ℝ;  hC : ∀ x ∈ Metric.sphere 0 1, ‖g x‖ ≤ C
  have i : Integrable (fun x : X => g (‖x‖⁻¹ • x) * (R ‖x‖ / ‖x‖^2)) := (radInt h.1).bdd_mul (c := C) (Measurable.aestronglyMeasurable (by fun_prop)) (off fun x e => hC _ (by simp [norm_smul, e]))
  refine ⟨i, ?_⟩
  --> ⊢ ∫ (x : X), g (‖x‖⁻¹ • x) * (R ‖x‖ / ‖x‖ ^ 2) = sph g * a
  rw [polar i, ← (h.mul _).2]
  --> ⊢ ∫ (r : ℝ), r ^ 2 * sph fun t => g (‖r • t‖⁻¹ • r • t) * (R ‖r • t‖ / ‖r • t‖ ^ 2) ∂vp = ∫ (x : ℝ), sph g * R x ∂vp
  refine setIntegral_congr_fun measurableSet_Ioi fun r (hr : 0 < r) => ?_
  --> r : ℝ;  hr : 0 < r
  --> ⊢ (r ^ 2 * sph fun t => g (‖r • t‖⁻¹ • r • t) * (R ‖r • t‖ / ‖r • t‖ ^ 2)) = sph g * R r
  simp only [sph, nrt hr, inv_smul_smul₀ hr.ne', integral_mul_const]; /-> ⊢ r ^ 2 * ((∫ (a : ↑Sp), g ↑a ∂sg) * (R r / r ^ 2)) = (∫ (a : ↑Sp), g ↑a ∂sg) * R r -/ field_simp
def SM (A : Mo) : ℝ := sph (mon A)
lemma hSM (A) : HI sg (fun t => mon A t) (SM A) := hsph (monC A)
lemma sepH (A) {R : ℝ → ℝ} {a} (h : HI vp R a) : HI volume (fun x : X => hat A x * (R ‖x‖ / ‖x‖^2)) (SM A * a) := by
  simp only [hat_mon]; /-> ⊢ HI volume (fun x => mon A (‖x‖⁻¹ • x) * (R ‖x‖ / ‖x‖ ^ 2)) (SM A * a) -/ exact sep (monC A) h
lemma SM0 : SM 0 = 4*Real.pi := by
  simp [SM, sph, mon, Measure.toSphere_real_apply_univ]
  --> ⊢ 3 * volume.real (Metric.ball 0 1) = 4 * Real.pi
  simp [Measure.real]; rw [ENNReal.toReal_ofReal (by positivity)]; /-> ⊢ 3 * (Real.pi * 4 / 3) = 4 * Real.pi -/ ring
instance : Fact ((0:ℝ) < 1) := ⟨one_pos⟩
instance : Fact ((0:ℝ) < 16) := ⟨by norm_num⟩
lemma SMr (A) (i : Fin 3) : SM (A+em i) = gt A i * SM (A-em i) / (dg A+2) := by
  have k (A) (n : ℕ) : HI volume (pz 1 A n) (SM A * ((n+2).factorial / 1^(n+2+1))) := (sepH A (hiExp (n+2) one_pos)).ae (off fun x e => by
    --> n : ℕ;  x : X;  e : x ≠ 0
    --> ⊢ hat A x * (‖x‖ ^ (n + 2) * Real.exp (-1 * ‖x‖) / ‖x‖ ^ 2) = pz 1 A (↑n) x
    have := norm_ne_zero_iff.2 e
    --> this : ‖x‖ ≠ 0
    simp only [pz, zpow_natCast]; field_simp; /-> ⊢ hat A x * ‖x‖ ^ (n + 2) = hat A x * ‖x‖ ^ 2 * ‖x‖ ^ n -/ ring)
  have := (ibp 0 (k A 1).1 (dpzD 1 i A (by omega)).int1 fun x e _ => hdPz 1 A _ i e).eq ((((k (A-em i) 0).mul (gt A i)).add ((k (A+em i) 0).mul (1-dg A))).sub (k (A+em i) 1)) (off fun x _ => by simp [dpz])
  --> this : 0 = ↑(gt A ↑i) * (SM (A - em ↑i) * (↑(0 + 2).factorial / 1 ^ (0 + 2 + 1))) + (1 - ↑(dg A)) * (SM (A + em ↑i) * (↑(0 + 2).factorial / 1 ^ (0 + 2 + 1))) - SM (A + em ↑i) * (↑(1 + 2).factorial / 1 ^ (1 + 2 + 1))
  norm_num [Nat.factorial] at this; field_simp; /-> this : 0 = ↑(gt A ↑i) * (SM (A - em ↑i) * 2) + (1 - ↑(dg A)) * (SM (A + em ↑i) * 2) - SM (A + em ↑i) * 6  ⊢ SM (A + em ↑i) * (↑(dg A) + 2) = ↑(gt A ↑i) * SM (A - em ↑i) -/ linarith
lemma sphRot (R : X ≃ₗᵢ[ℝ] X) {g : X → ℝ} (c : Continuous g) : sph (fun x => g (R x)) = sph g := by
  have a := (sep c (hiExp 0 one_pos)).2
  have b := (sep (c.comp R.continuous) (hiExp 0 one_pos)).2
  rw [← R.measurePreserving.integral_comp R.toHomeomorph.measurableEmbedding] at a
  simp at a b; exact b.symm.trans a
lemma SMa (a b c : ℕ) : SM (a+1,b,c) = a * SM (a-1,b,c) / (a+b+c+2) := by simpa [em, gt, dg] using SMr (a,b,c) 0
lemma SMb (a b c : ℕ) : SM (a,b+1,c) = b * SM (a,b-1,c) / (a+b+c+2) := by simpa [em, gt, dg] using SMr (a,b,c) 1
lemma SMc (a b c : ℕ) : SM (a,b,c+1) = c * SM (a,b,c-1) / (a+b+c+2) := by simpa [em, gt, dg] using SMr (a,b,c) 2
abbrev vi : Measure ℝ := volume.restrict (Set.Icc (-1) 1)
def zm (m : ℕ) : ℝ := (1-(-1)^(m+1))/(m+1)
lemma viI (f : ℝ → ℝ) : ∫ z, f z ∂vi = ∫ z in (-1)..1, f z := by rw [intervalIntegral.integral_of_le (by norm_num), vi, integral_Icc_eq_integral_Ioc]
lemma hvi {f : ℝ → ℝ} (h : Continuous f) : HI vi f (∫ z, f z ∂vi) := hi h.integrableOn_Icc
lemma hzm (m : ℕ) : HI vi (fun z => z^m) (zm m) := (hvi (by fun_prop)).val (by simp [viI, zm])
def Rep (d : ℕ) (g : X → ℝ) : Prop := ∀ f : ℝ → ℝ, Continuous f → (∀ m ≤ d, HI vi (fun z => z^m * f z) 0) → HI sg (fun t => g t * f (t.1 2)) 0
lemma wei {g : X → ℝ} {q f : ℝ → ℝ} (cg : Continuous g) (cq : Continuous q) (cf : Continuous f) (h : ∀ m : ℕ, HI vi (fun z => q z * z^m) (sph fun t => g t * t 2^m)) :
    HI vi (fun z => q z * f z) (sph fun t => g t * f (t 2)) := by
  have A (p : Polynomial ℝ) : ∃ v, HI vi (fun z => q z * p.eval z) v ∧ HI sg (fun t => g t * p.eval (t.1 2)) v := by
    induction p using Polynomial.induction_on' with
    --> r : Polynomial ℝ
    --> a : ∃ v, HI vi (fun z => q z * Polynomial.eval z p) v ∧ HI sg (fun t => g ↑t * Polynomial.eval ((↑t).ofLp 2) p) v
    --> b : ∃ v, HI vi (fun z => q z * Polynomial.eval z r) v ∧ HI sg (fun t => g ↑t * Polynomial.eval ((↑t).ofLp 2) r) v
    --> ⊢ ∃ v, HI vi (fun z => q z * Polynomial.eval z (p + r)) v ∧ HI sg (fun t => g ↑t * Polynomial.eval ((↑t).ofLp 2) (p + r)) v
    | add p r a b => obtain ⟨_, a, c⟩ := a; obtain ⟨_, b, d⟩ := b; /-> w✝¹ : ℝ;  a : HI vi (fun z => q z * Polynomial.eval z p) w✝¹;  c : HI sg (fun t => g ↑t * Polynomial.eval ((↑t).ofLp 2) p) w✝¹;  w✝ : ℝ;  b : HI vi (fun z => q z * Polynomial.eval z r) w✝;  d : HI sg (fun t => g ↑t * Polynomial.eval ((↑t).ofLp 2) r) w✝ -/ exact ⟨_, (a.add b).cg fun _ => by simp; ring, (c.add d).cg fun _ => by simp; /-> x✝ : ↑Sp  ⊢ g ↑x✝ * Polynomial.eval ((↑x✝).ofLp 2) p + g ↑x✝ * Polynomial.eval ((↑x✝).ofLp 2) r = g ↑x✝ * (Polynomial.eval ((↑x✝).ofLp 2) p + Polynomial.eval ((↑x✝).ofLp 2) r) -/ ring⟩
    --> n : ℕ;  a : ℝ
    --> ⊢ ∃ v, HI vi (fun z => q z * Polynomial.eval z ((Polynomial.monomial n) a)) v ∧ HI sg (fun t => g ↑t * Polynomial.eval ((↑t).ofLp 2) ((Polynomial.monomial n) a)) v
    | monomial n a => exact ⟨_, ((h n).mul a).cg fun _ => by simp; ring, ((hsph (by fun_prop)).mul a).cg fun _ => by simp; /-> x✝ : ↑Sp  ⊢ a * (g ↑x✝ * (↑x✝).ofLp 2 ^ n) = g ↑x✝ * (a * (↑x✝).ofLp 2 ^ n) -/ ring⟩
  have a := hvi (f := fun z => q z * f z) (by fun_prop)
  --> a : HI vi (fun z => q z * f z) (∫ (z : ℝ), q z * f z ∂vi)
  have b := hsph (g := fun t => g t * f (t 2)) (by fun_prop)
  --> b : HI sg (fun t => g ↑t * f ((↑t).ofLp 2)) (sph fun t => g t * f (t.ofLp 2))
  refine a.val (eq_of_abs_sub_nonpos ?_)
  --> ⊢ |∫ (z : ℝ), q z * f z ∂vi - sph fun t => g t * f (t.ofLp 2)| ≤ 0
  have t : Filter.Tendsto (fun e : ℝ => e * ((∫ z, |q z| ∂vi) + sph fun t => |g t|)) (nhdsWithin 0 (Set.Ioi 0)) (nhds 0) := (Continuous.tendsto' (by fun_prop) _ _ (by simp)).mono_left nhdsWithin_le_nhds
  refine ge_of_tendsto t (eventually_nhdsWithin_of_forall fun e he => ?_)
  --> e : ℝ;  he : e ∈ Set.Ioi 0
  --> ⊢ |∫ (z : ℝ), q z * f z ∂vi - sph fun t => g t * f (t.ofLp 2)| ≤ e * (∫ (z : ℝ), |q z| ∂vi + sph fun t => |g t|)
  obtain ⟨p, hp⟩ := exists_polynomial_near_of_continuousOn (-1) 1 f cf.continuousOn e he
  --> p : Polynomial ℝ;  hp : ∀ x ∈ Set.Icc (-1) 1, |Polynomial.eval x p - f x| < e
  obtain ⟨v, c, d⟩ := A p
  --> v : ℝ;  c : HI vi (fun z => q z * Polynomial.eval z p) v
  --> d : HI sg (fun t => g ↑t * Polynomial.eval ((↑t).ofLp 2) p) v
  have K (u z) (hz : z ∈ Set.Icc (-1:ℝ) 1) : u * f z - u * p.eval z ≤ e * |u| ∧ u * p.eval z - u * f z ≤ e * |u| := by
    rw [← abs_sub_le_iff, ← mul_sub, abs_mul, abs_sub_comm, mul_comm]; gcongr; /-> ⊢ |Polynomial.eval z p - f z| ≤ e -/ exact (hp z hz).le
  have T (t : Sp) : t.1 2 ∈ Set.Icc (-1:ℝ) 1 := abs_le.1 (by simpa using xle t 2)
  have := (a.sub c).le ((hvi cq.abs).mul e) (ae_restrict_of_forall_mem measurableSet_Icc fun z h => (K _ z h).1)
  --> this : ∫ (z : ℝ), q z * f z ∂vi - v ≤ e * ∫ (z : ℝ), |q z| ∂vi
  have := (c.sub a).le ((hvi cq.abs).mul e) (ae_restrict_of_forall_mem measurableSet_Icc fun z h => (K _ z h).2)
  --> this : v - ∫ (z : ℝ), q z * f z ∂vi ≤ e * ∫ (z : ℝ), |q z| ∂vi
  have := (b.sub d).le ((hsph cg.abs).mul e) (.of_forall fun t => (K _ _ (T t)).1)
  --> this : (sph fun t => g t * f (t.ofLp 2)) - v ≤ e * sph fun x => |g x|
  have := (d.sub b).le ((hsph cg.abs).mul e) (.of_forall fun t => (K _ _ (T t)).2)
  --> this : (v - sph fun t => g t * f (t.ofLp 2)) ≤ e * sph fun x => |g x|
  rw [abs_le]; /-> ⊢ (-(e * …) ≤ ∫ (z : ℝ), q z * f z ∂vi - sph fun t => g t * f (t.ofLp 2)) ∧ (∫ (z : ℝ), q z * f z ∂vi - sph fun t => g t * f (t.ofLp 2)) ≤ e * (∫ (z : ℝ), |q z| ∂vi + sph fun t => |g t|) -/ constructor <;> linarith
open Polynomial in
lemma exq (a b : ℕ) : ∃ q : Polynomial ℝ, q.natDegree ≤ a+b ∧ ∀ m : ℕ, HI vi (fun z => q.eval z * z^m) (SM (a,b,m)) := by
  have st (a b a' b' : ℕ) (c : ℝ) (e : a'+b' = a+b+2) (r : ∀ m, c * (SM (a,b,m) - SM (a,b,m+2)) = SM (a',b',m))
      (h : ∃ q : Polynomial ℝ, q.natDegree ≤ a+b ∧ ∀ m : ℕ, HI vi (fun z => q.eval z * z^m) (SM (a,b,m))) :
      ∃ q : Polynomial ℝ, q.natDegree ≤ a'+b' ∧ ∀ m : ℕ, HI vi (fun z => q.eval z * z^m) (SM (a',b',m)) := by
    obtain ⟨q, d, h⟩ := h
    --> q : ℝ[X];  d : q.natDegree ≤ a + b;  h : ∀ (m : ℕ), HI vi (fun z => eval z q * z ^ m) (SM (a, b, m))
    exact ⟨q * (C c * (1-Polynomial.X^2)), e ▸ natDegree_mul_le_of_le d (by compute_degree), fun m => ((((h m).sub (h (m+2))).mul c).val (r m)).cg fun z => by simp; /-> m : ℕ;  z : ℝ  ⊢ c * (eval z q * z ^ m - eval z q * z ^ (m + 2)) = eval z q * (c * (1 - z ^ 2)) * z ^ m -/ ring⟩
  induction a using Nat.twoStepInduction with
  --> ⊢ ∃ q, q.natDegree ≤ 1 + b ∧ ∀ (m : ℕ), HI vi (fun z => eval z q * z ^ m) (SM (1, b, m))
  | one => exact ⟨0, by simp, fun m => ⟨by simp, by simp [SMa]⟩⟩
  --> h : ∃ q, q.natDegree ≤ a + b ∧ ∀ (m : ℕ), HI vi (fun z => eval z q * z ^ m) (SM (a, b, m))
  --> a✝ : ∃ q, q.natDegree ≤ a + 1 + b ∧ ∀ (m : ℕ), HI vi (fun z => eval z q * z ^ m) (SM (a + 1, b, m))
  --> ⊢ ∃ q, q.natDegree ≤ a + 2 + b ∧ ∀ (m : ℕ), HI vi (fun z => eval z q * z ^ m) (SM (a + 2, b, m))
  | more a h _ => exact st a b _ _ ((a+1)/(a+b+2)) (by ring) (fun m => by rw [SMa, SMc]; simp; field_simp; ring) h
  | zero =>
  --> ⊢ ∃ q, q.natDegree ≤ 0 + b ∧ ∀ (m : ℕ), HI vi (fun z => eval z q * z ^ m) (SM (0, b, m))
  induction b using Nat.twoStepInduction with
  --> ⊢ ∃ q, q.natDegree ≤ 0 + 1 ∧ ∀ (m : ℕ), HI vi (fun z => eval z q * z ^ m) (SM (0, 1, m))
  | one => exact ⟨0, by simp, fun m => ⟨by simp, by simp [SMb]⟩⟩
  --> h : ∃ q, q.natDegree ≤ 0 + b ∧ ∀ (m : ℕ), HI vi (fun z => eval z q * z ^ m) (SM (0, b, m))
  --> a✝ : ∃ q, q.natDegree ≤ 0 + (b + 1) ∧ ∀ (m : ℕ), HI vi (fun z => eval z q * z ^ m) (SM (0, b + 1, m))
  --> ⊢ ∃ q, q.natDegree ≤ 0 + (b + 2) ∧ ∀ (m : ℕ), HI vi (fun z => eval z q * z ^ m) (SM (0, b + 2, m))
  | more b h _ => exact st 0 b _ _ ((b+1)/(b+2)) (by ring) (fun m => by rw [SMb, SMc]; simp; field_simp; ring) h
  | zero =>
  --> ⊢ ∃ q, q.natDegree ≤ 0 + 0 ∧ ∀ (m : ℕ), HI vi (fun z => eval z q * z ^ m) (SM (0, 0, m))
  refine ⟨C (2*Real.pi), by rw [natDegree_C], fun m => (((hzm m).mul (2*Real.pi)).cg (by simp)).val ?_⟩
  --> m : ℕ  ⊢ 2 * Real.pi * zm m = SM (0, 0, m)
  induction m using Nat.twoStepInduction with
  --> ⊢ 2 * Real.pi * zm 0 = SM (0, 0, 0)
  | zero => erw [SM0]; simp [zm]; /-> ⊢ 2 * Real.pi * (1 + 1) = 4 * Real.pi -/ ring
  --> ⊢ 2 * Real.pi * zm 1 = SM (0, 0, 1)
  | one => simp [SMc, zm]
  --> h : 2 * Real.pi * zm m = SM (0, 0, m);  a✝ : 2 * Real.pi * zm (m + 1) = SM (0, 0, m + 1)
  --> ⊢ 2 * Real.pi * zm (m + 2) = SM (0, 0, m + 2)
  | more m h _ => rw [SMc]; simp [← h, zm]; field_simp; /-> ⊢ (1 - (-1) ^ (m + 2 + 1)) * (↑m + 1 + 2) = (↑m + 2 + 1) * (1 - (-1) ^ (m + 1)) -/ ring
lemma repM (A) {d} (h : dg A ≤ d) : Rep d (mon A) := fun f c k => by
  --> ⊢ HI sg (fun t => mon A ↑t * f ((↑t).ofLp 2)) 0
  obtain ⟨q, p, r⟩ := exq A.1 A.2.1
  --> q : Polynomial ℝ;  p : q.natDegree ≤ A.1 + A.2.1
  --> r : ∀ (m : ℕ), HI vi (fun z => Polynomial.eval z q * z ^ m) (SM (A.1, A.2.1, m))
  refine (hsph (g := fun t => mon A t * f (t 2)) (by fun_prop)).val ?_
  --> ⊢ (sph fun t => mon A t * f (t.ofLp 2)) = 0
  refine ((wei (q := fun z => q.eval z * z^A.2.2) (monC A) (by fun_prop) c fun m => ((r (A.2.2+m)).cg fun _ => by ring).val (congrArg sph (funext fun _ => by simp only [mon]; ring))).eq
    (HI.sum (range (q.natDegree+1)) fun j hj => (k (j+A.2.2) (by have := mem_range.1 hj; unfold dg at h; omega)).mul (q.coeff j)) (.of_forall fun z => ?_)).trans (by simp)
  --> z : ℝ
  --> ⊢ Polynomial.eval z q * z ^ A.2.2 * f z = ∑ i ∈ range (q.natDegree + 1), q.coeff i * (z ^ (i + A.2.2) * f z)
  simp only [Polynomial.eval_eq_sum_range, sum_mul]; /-> ⊢ ∑ i ∈ range (q.natDegree + 1), q.coeff i * z ^ i * z ^ A.2.2 * f z = … -/ exact sum_congr rfl fun _ _ => by ring
lemma mon_em (i : Fin 3) (x) : mon (em i) x = x i := by fin_cases i <;> simp [mon, em]
lemma moInd {p : Mo → Prop} (z : p 0) (s : ∀ A (i : Fin 3), p A → p (A+em i)) : ∀ A, p A := by
  rintro ⟨a,b,c⟩
  --> a b c : ℕ  ⊢ p (a, b, c)
  induction a with
  --> h : p (a, b, c)  ⊢ p (a + 1, b, c)
  | succ a h => exact s _ 0 h
  --> ⊢ p (0, b, c)
  | zero => induction b with
    --> h : p (0, a, c)  ⊢ p (0, a + 1, c)
    | succ a h => exact s _ 1 h
    --> ⊢ p (0, 0, c)
    | zero => induction c with
      --> h : p (0, 0, a)  ⊢ p (0, 0, a + 1)
      | succ a h => exact s _ 2 h
      --> ⊢ p (0, 0, 0)
      | zero => exact z
def dot (x y : X) : ℝ := x 0*y 0 + x 1*y 1 + x 2*y 2
lemma dot_eq (x y) : dot x y = inner ℝ x y := by simp [dot, PiLp.inner_apply, Fin.sum_univ_three]; ring
lemma fh0 (A) {d} (h : dg A ≤ d) {u : X} (hu : ‖u‖ = 1) {f : ℝ → ℝ} (c : Continuous f) (k : ∀ m ≤ d, HI vi (fun z => z^m * f z) 0) : HI sg (fun t => mon A t * f (dot t u)) 0 := by
  obtain ⟨R, hR⟩ : ∃ R : X ≃ₗᵢ[ℝ] X, R (E3 2) = u := ⟨_, Submodule.reflection_sub (by simp [E3, hu])⟩
  have a : ∀ A B, dg A + dg B ≤ d → Rep d fun t => mon A (R t) * mon B t := by
    refine moInd (fun B h => by simpa [mon, Rep] using repM B (d := d) (by simpa using h)) fun A i I B h f c k => ?_
    --> h✝ : dg A✝ ≤ d;  c✝ : Continuous f✝;  k✝ : ∀ m ≤ d, HI vi (fun z => z ^ m * f✝ z) 0;  i : Fin 3
    --> I : ∀ (B : Mo), dg A + dg B ≤ d → Rep d fun t => mon A (R t) * mon B t;  B : Mo
    --> h : dg (A + em ↑i) + dg B ≤ d
    --> ⊢ HI sg (fun t => (fun t => mon (A + em ↑i) (R t) * mon B t) ↑t * f ((↑t).ofLp 2)) 0
    refine ((HI.sum univ fun (j : Fin 3) _ => (I (B+em j) (by simp only [dg_add, dg_em] at *; omega) f c k).mul (R (E3 j) i)).val (by simp)).cg fun t => ?_
    --> t : ↑Sp
    --> ⊢ ∑ i_1, (R (E3 i_1)).ofLp i * ((fun t => mon A (R t) * mon (B + em ↑i_1) t) ↑t * f ((↑t).ofLp 2)) = …
    have e : t.1 = ∑ j, t.1 j • E3 j := by ext i; /-> h : dg (A + em ↑i✝) + dg B ≤ d  ⊢ (↑t).ofLp i = (∑ j, (↑t).ofLp j • E3 j).ofLp i -/ fin_cases i <;> simp [E3, Fin.sum_univ_three]
    have := congrArg (fun x => R x i) e
    --> this : (R ↑t).ofLp i = (R (∑ j, (↑t).ofLp j • E3 j)).ofLp i
    simp [Fin.sum_univ_three] at this
    --> this : (R ↑t).ofLp i = (↑t).ofLp 0 * (R (E3 0)).ofLp i + (↑t).ofLp 1 * (R (E3 1)).ofLp i + (↑t).ofLp 2 * (R (E3 2)).ofLp i
    simp only [mon_add, mon_em, Fin.sum_univ_three, this]; /-> ⊢ (R (E3 0)).ofLp i * (mon A (R ↑t) * (mon B ↑t * (↑t).ofLp 0) * f ((↑t).ofLp 2)) + (R (E3 1)).ofLp i * (mon A (R ↑t) * (mon B ↑t * (↑t).ofLp 1) * f ((↑t).ofLp 2)) + (R (E3 2)).ofLp i * (mon A (R ↑t) * (mon B ↑t * (↑t).ofLp 2) * f ((↑t).ofLp 2)) = mon A (R ↑t) * ((↑t).ofLp 0 * (R (E3 0)).ofLp i + (↑t).ofLp 1 * (R (E3 1)).ofLp i + (↑t).ofLp 2 * (R (E3 2)).ofLp i) * mon B ↑t * f ((↑t).ofLp 2) -/ ring
  have cc : Continuous fun t => mon A t * f (dot t u) := by unfold dot; /-> ⊢ Continuous fun t => mon A t * f (t.ofLp 0 * u.ofLp 0 + t.ofLp 1 * u.ofLp 1 + t.ofLp 2 * u.ofLp 2) -/ fun_prop
  refine (hsph cc).val ?_
  --> ⊢ (sph fun t => mon A t * f (dot t u)) = 0
  rw [← sphRot R cc]
  --> ⊢ (sph fun x => mon A (R x) * f (dot (R x) u)) = 0
  refine ((a A 0 h f c k).cg fun t => ?_).2
  --> t : ↑Sp
  --> ⊢ (fun t => mon A (R t) * mon 0 t) ↑t * f ((↑t).ofLp 2) = (fun x => mon A (R x) * f (dot (R x) u)) ↑t
  simp only [← hR, dot_eq, R.inner_map_map]; /-> ⊢ mon A (R ↑t) * mon 0 ↑t * f ((↑t).ofLp 2) = mon A (R ↑t) * f (inner ℝ (↑t) (E3 2)) -/ simp [mon, ← dot_eq, dot, E3]
def lg (l j : ℕ) : ℝ := if (l+j)%2 = 0 then (-1)^((l-j)/2) * l.choose ((l-j)/2) * (l+j).choose l / 2^l else 0
def PL (l : ℕ) (z : ℝ) : ℝ := ∑ j ∈ range (l+1), lg l j * z^j
def pm (l m : ℕ) : ℝ := ∑ j ∈ range (l+1), lg l j * zm (m+j)
lemma hpm (l m) : HI vi (fun z => z^m * PL l z) (pm l m) := (HI.sum _ fun j _ => (hzm (m+j)).mul (lg l j)).cg fun z => by rw [PL, mul_sum]; /-> ⊢ ∑ i ∈ range (l + 1), lg l i * z ^ (m + i) = ∑ i ∈ range (l + 1), z ^ m * (lg l i * z ^ i) -/ exact sum_congr rfl fun _ _ => by ring
def pq (l m : ℕ) : ℚ := ∑ j ∈ range (l+1), (if (l+j)%2 = 0 then (-1:ℚ)^((l-j)/2) * l.choose ((l-j)/2) * (l+j).choose l / 2^l else 0) * ((1-(-1)^(m+j+1))/((m+j:ℕ)+1))
lemma pmQ (l m) : pm l m = pq l m := by simp [pm, pq, lg, zm, apply_ite (Rat.cast : ℚ → ℝ)]
@[simp] lemma pm_0_0 : pm 0 0 = 2 := by rw [pmQ, show pq 0 0 = 2 by decide +kernel]; /-> ⊢ ↑2 = 2 -/ norm_num
@[simp] lemma pm_1_0 : pm 1 0 = 0 := by rw [pmQ, show pq 1 0 = 0 by decide +kernel]; norm_num
@[simp] lemma pm_2_0 : pm 2 0 = 0 := by rw [pmQ, show pq 2 0 = 0 by decide +kernel]; norm_num
@[simp] lemma pm_3_0 : pm 3 0 = 0 := by rw [pmQ, show pq 3 0 = 0 by decide +kernel]; norm_num
@[simp] lemma pm_4_0 : pm 4 0 = 0 := by rw [pmQ, show pq 4 0 = 0 by decide +kernel]; norm_num
@[simp] lemma pm_5_0 : pm 5 0 = 0 := by rw [pmQ, show pq 5 0 = 0 by decide +kernel]; norm_num
@[simp] lemma pm_6_0 : pm 6 0 = 0 := by rw [pmQ, show pq 6 0 = 0 by decide +kernel]; norm_num
@[simp] lemma pm_7_0 : pm 7 0 = 0 := by rw [pmQ, show pq 7 0 = 0 by decide +kernel]; norm_num
@[simp] lemma pm_0_1 : pm 0 1 = 0 := by rw [pmQ, show pq 0 1 = 0 by decide +kernel]; norm_num
@[simp] lemma pm_1_1 : pm 1 1 = 2/3 := by rw [pmQ, show pq 1 1 = 2/3 by decide +kernel]; /-> ⊢ ↑(2 / 3) = 2 / 3 -/ norm_num

-- Left out here: 54 repetitive declarations (pm_2_1, pm_3_1, pm_4_1, …, pm_7_7).
def JJ (s : ℝ) (m : ℕ) : ℝ := ∑ l ∈ range (m+1), s^l * pm l m
lemma JJr (s : ℝ) {m : ℕ} (h : m ≤ 7) : m*(1+s^2)*JJ s (m-1) - (2*m+1)*s*JJ s m = (1-s) - (-1)^m*(1+s) := by
  interval_cases m <;> norm_num [JJ, sum_range_succ] <;> ring
lemma pm0 {l m : ℕ} (h : l ≤ 7) (k : m < l) : pm l m = 0 := by
  interval_cases l <;> interval_cases m <;> norm_num [sum_range_succ]
def ker (s z : ℝ) : ℝ := (√(1+s^2-2*s*min z 1))⁻¹
lemma kerC {s : ℝ} (a : 0 < s) (b : s < 1) : Continuous (ker s) := Continuous.inv₀ (by fun_prop) fun z => (Real.sqrt_pos.2 (by nlinarith [min_le_right z 1])).ne'
lemma hJ {s : ℝ} (a : 0 < s) (b : s < 1) {m : ℕ} (h : m ≤ 7) : HI vi (fun z => z^m * ker s z) (JJ s m) := by
  have c := kerC a b
  --> c : Continuous (ker s)
  have I (m : ℕ) := hvi (f := fun z => z^m * ker s z) (by fun_prop)
  --> I : ∀ (m : ℕ), HI vi (fun z => z ^ m * ker s z) (∫ (z : ℝ), z ^ m * ker s z ∂vi)
  have R (m : ℕ) : m*(1+s^2)*(∫ z, z^(m-1) * ker s z ∂vi) - (2*m+1)*s*(∫ z, z^m * ker s z ∂vi) = (1-s) - (-1)^m*(1+s) := by
    rw [← (((I _).mul _).sub ((I m).mul _)).2, viI, intervalIntegral.integral_eq_sub_of_hasDerivAt (f := fun z => z^m * √(1+s^2-2*s*z)) _ (Continuous.intervalIntegrable (by fun_prop) _ _)]
    --> ⊢ 1 ^ m * √(1 + s ^ 2 - 2 * s * 1) - (-1) ^ m * √(1 + s ^ 2 - 2 * s * -1) = 1 - s - (-1) ^ m * (1 + s)
    · rw [show 1+s^2-2*s*1 = (1-s)^2 by ring, show 1+s^2-2*s*(-1) = (1+s)^2 by ring, Real.sqrt_sq (by linarith), Real.sqrt_sq (by linarith)]; /-> ⊢ 1 ^ m * (1 - s) - (-1) ^ m * (1 + s) = 1 - s - (-1) ^ m * (1 + s) -/ simp
    --> ⊢ ∀ x ∈ Set.uIcc (-1) 1, HasDerivAt (fun z => z ^ m * √(1 + s ^ 2 - 2 * s * z)) (↑m * (1 + s ^ 2) * (x ^ (m - 1) * ker s x) - (2 * ↑m + 1) * s * (x ^ m * ker s x)) x
    · intro z hz
      --> z : ℝ;  hz : z ∈ Set.uIcc (-1) 1
      --> ⊢ HasDerivAt … (↑m * (1 + s ^ 2) * (z ^ (m - 1) * ker s z) - (2 * ↑m + 1) * s * (z ^ m * ker s z)) z
      have l : z ≤ 1 := by simpa using hz.2
      have p : 0 < 1+s^2-2*s*z := by nlinarith
      refine ((hasDerivAt_pow m z).fun_mul ((((hasDerivAt_id' z).const_mul (2*s)).const_sub (1+s^2)).sqrt p.ne')).congr_deriv ?_
      --> ⊢ ↑m * z ^ (m - 1) * √(1 + s ^ 2 - 2 * s * z) + z ^ m * (-(2 * s * 1) / (2 * √(1 + s ^ 2 - 2 * s * z))) = … - …
      have q := Real.sq_sqrt p.le; have r := Real.sqrt_pos.2 p
      --> q : √(1 + s ^ 2 - 2 * s * z) ^ 2 = 1 + s ^ 2 - 2 * s * z;  r : 0 < √(1 + s ^ 2 - 2 * s * z)
      simp only [ker, min_eq_left l]; generalize √(1+s^2-2*s*z) = w at *
      --> w : ℝ;  q : w ^ 2 = 1 + s ^ 2 - 2 * s * z;  r : 0 < w
      --> ⊢ ↑m * z ^ (m - 1) * w + z ^ m * (-(2 * s * 1) / (2 * w)) = ↑m * (1 + s ^ 2) * (z ^ (m - 1) * w⁻¹) - (2 * ↑m + 1) * s * (z ^ m * w⁻¹)
      field_simp; rw [q]; cases m <;> simp; /-> h : m ≤ 7  ⊢ (↑n✝ + 1) * z ^ n✝ * (1 + s ^ 2 - 2 * s * z) + -(z ^ (n✝ + 1) * s) = (↑n✝ + 1) * z ^ n✝ * (1 + s ^ 2) - z ^ (n✝ + 1) * s * ((↑n✝ + 1) * 2 + 1) -/ ring
  refine (I m).val ?_
  --> ⊢ ∫ (z : ℝ), z ^ m * ker s z ∂vi = JJ s m
  induction m with
  --> h : 0 ≤ 7  ⊢ ∫ (z : ℝ), z ^ 0 * ker s z ∂vi = JJ s 0
  | zero => have := (R 0).trans (JJr s h).symm; /-> this : ↑0 * (1 + s ^ 2) * ∫ (z : ℝ), z ^ (0 - 1) * ker s z ∂vi - (2 * ↑0 + 1) * s * ∫ (z : ℝ), z ^ 0 * ker s z ∂vi = ↑0 * (1 + s ^ 2) * JJ s (0 - 1) - (2 * ↑0 + 1) * s * JJ s 0 -/ simpa [a.ne'] using this
  | succ m i =>
    --> i : m ≤ 7 → ∫ (z : ℝ), z ^ m * ker s z ∂vi = JJ s m;  h : m + 1 ≤ 7
    --> ⊢ ∫ (z : ℝ), z ^ (m + 1) * ker s z ∂vi = JJ s (m + 1)
    have := (R (m+1)).trans (JJr s h).symm
    --> this : ↑(m + 1) * (1 + s ^ 2) * ∫ (z : ℝ), z ^ (m + 1 - 1) * ker s z ∂vi - (2 * ↑(m + 1) + 1) * s * ∫ (z : ℝ), z ^ (m + 1) * ker s z ∂vi = ↑(m + 1) * (1 + s ^ 2) * JJ s (m + 1 - 1) - (2 * ↑(m + 1) + 1) * s * JJ s (m + 1)
    rw [Nat.add_sub_cancel, i (by omega), sub_right_inj] at this
    --> this : (2 * ↑(m + 1) + 1) * s * ∫ (z : ℝ), z ^ (m + 1) * ker s z ∂vi = (2 * ↑(m + 1) + 1) * s * JJ s (m + 1)
    exact mul_left_cancel₀ (by positivity) this
def ZZ (l : ℕ) (A : Mo) (u : X) : ℝ := sph fun t => mon A t * PL l (dot t u)
lemma fh1 (A) {d} (h : dg A ≤ d) (d7 : d ≤ 7) {u : X} (hu : ‖u‖ = 1) {s : ℝ} (a : 0 < s) (b : s < 1) : HI sg (fun t => mon A t * ker s (dot t u)) (∑ l ∈ range (d+1), s^l * ZZ l A u) := by
  have c := kerC a b
  --> c : Continuous (ker s)
  refine (((fh0 A h hu (f := fun z => ker s z - ∑ l ∈ range (d+1), s^l * PL l z) (by unfold PL; fun_prop) fun m hm => ?_).add (HI.sum (range (d+1)) fun l _ => (hsph (g := fun t => mon A t * PL l (dot t u)) (by unfold PL dot; fun_prop)).mul (s^l))).val (zero_add _)).cg fun t => ?_
  --> m : ℕ;  hm : m ≤ d  ⊢ HI vi (fun z => z ^ m * (ker s z - ∑ l ∈ range (d + 1), s ^ l * PL l z)) 0
  · refine (((hJ a b (hm.trans d7)).sub (HI.sum (range (d+1)) fun l _ => (hpm l m).mul (s^l))).val (sub_eq_zero.2 ?_)).cg fun z => by simp [mul_sub, mul_sum, mul_left_comm]
    --> ⊢ JJ s m = ∑ i ∈ range (d + 1), s ^ i * pm i m
    exact sum_subset (range_mono (by omega)) fun l p q => by simp at p q; /-> l : ℕ;  p : l ≤ d;  q : m < l  ⊢ s ^ l * pm l m = 0 -/ simp [pm0 (p.trans d7) q]
  --> t : ↑Sp
  --> ⊢ mon A ↑t * (ker s (dot (↑t) u) - ∑ l ∈ range (d + 1), s ^ l * PL l (dot (↑t) u)) + ∑ i ∈ range (d + 1), s ^ i * (mon A ↑t * PL i (dot (↑t) u)) = mon A ↑t * ker s (dot (↑t) u)
  · simp [mul_sub, mul_sum, mul_left_comm]
def kl (l : ℕ) (r p : ℝ) : ℝ := if r ≤ p then r^l/p^(l+1) else p^l/r^(l+1)
lemma fh2 (A) {d} (h : dg A ≤ d) (d7 : d ≤ 7) {u : X} (hu : ‖u‖ = 1) {r p : ℝ} (hr : 0 < r) (hp : 0 < p) (e : r ≠ p) : HI sg (fun t => mon A t * ‖r • t.1 - p • u‖⁻¹) (∑ l ∈ range (d+1), kl l r p * ZZ l A u) := by
  have K (a b : ℝ) (ha : 0 < a) (hb : a < b) (n : ∀ t : Sp, ‖r • t.1 - p • u‖^2 = a^2+b^2-2*a*b*dot t u) : HI sg (fun t => mon A t * ‖r • t.1 - p • u‖⁻¹) (∑ l ∈ range (d+1), a^l/b^(l+1) * ZZ l A u) := by
    have b0 := ha.trans hb
    --> b0 : 0 < b
    refine (((fh1 A h d7 hu (div_pos ha b0) ((div_lt_one b0).2 hb)).mul b⁻¹).val (by rw [mul_sum]; exact sum_congr rfl fun _ _ => by rw [div_pow]; ring)).cg fun t => ?_
    --> t : ↑Sp  ⊢ b⁻¹ * (mon A ↑t * ker (a / b) (dot (↑t) u)) = mon A ↑t * ‖r • ↑t - p • u‖⁻¹
    rw [ker, min_eq_left (by simpa [dot_eq, hu] using real_inner_le_norm t.1 u), show 1+(a/b)^2-2*(a/b)*dot t u = (‖r • t.1 - p • u‖/b)^2 by simp only [div_pow, n]; field_simp; ring, Real.sqrt_sq (by positivity)]
    --> ⊢ b⁻¹ * (mon A ↑t * (‖r • ↑t - p • u‖ / b)⁻¹) = mon A ↑t * ‖r • ↑t - p • u‖⁻¹
    field_simp
  have n (t : Sp) : ‖r • t.1 - p • u‖^2 = r^2+p^2-2*r*p*dot t u := by simp [norm_sub_sq_real, norm_smul, hu, dot_eq, inner_smul_left, inner_smul_right]; /-> ⊢ r ^ 2 - 2 * (p * (r * inner ℝ (↑t) u)) + p ^ 2 = r ^ 2 + p ^ 2 - 2 * r * p * inner ℝ (↑t) u -/ ring
  rcases e.lt_or_gt with l | l
  --> l : r < p
  · simpa only [kl, if_pos l.le] using K r p hr l n
  --> l : p < r
  · simpa only [kl, if_neg l.not_ge] using K p r hp l fun t => by rw [n]; /-> t : ↑Sp  ⊢ r ^ 2 + p ^ 2 - 2 * r * p * dot (↑t) u = p ^ 2 + r ^ 2 - 2 * p * r * dot (↑t) u -/ ring
def II (l n : ℕ) (p : ℝ) : ℝ := ∫ r, r^n * Real.exp (-32*r) * kl l r p ∂vp
lemma pos {p : ℝ → Prop} (h : ∀ r, 0 < r → p r) : ∀ᵐ r ∂vp, p r := ae_restrict_of_forall_mem measurableSet_Ioi h
lemma hII (l n) {p : ℝ} (hp : 0 < p) : HI vp (fun r => r^n * Real.exp (-32*r) * kl l r p) (II l n p) :=
  hi ((hiExp n (by norm_num)).1.mul_bdd (c := p⁻¹) (Measurable.ite measurableSet_Iic (by fun_prop) (by fun_prop)).aestronglyMeasurable (pos fun r hr => by
    --> ⊢ ‖kl l r p‖ ≤ p⁻¹
    rw [Real.norm_of_nonneg (by unfold kl; positivity), kl]
    --> ⊢ (if r ≤ p then r ^ l / p ^ (l + 1) else p ^ l / r ^ (l + 1)) ≤ p⁻¹
    refine le_trans (b := p^l/p^(l+1)) ?_ (le_of_eq (by field_simp; /-> ⊢ p ^ l * p = p ^ (l + 1) -/ ring))
    --> ⊢ (if r ≤ p then r ^ l / p ^ (l + 1) else p ^ l / r ^ (l + 1)) ≤ p ^ l / p ^ (l + 1)
    split_ifs <;> gcongr; /-> h✝ : ¬r ≤ p  ⊢ p ≤ r -/ linarith))
instance : Fact ((0:ℝ) < 32) := ⟨by norm_num⟩
def Pot (f : X → ℝ) (y : X) : ℝ := ∫ x, f x * ‖x-y‖⁻¹
lemma pot (A) {d} (h : dg A ≤ d) (d7 : d ≤ 7) {n : ℕ} (hn : 1 ≤ n) {y : X} (e : y ≠ 0) : HI volume (fun x => pz 32 A (n-2) x * ‖x-y‖⁻¹) (∑ l ∈ range (d+1), ZZ l A (‖y‖⁻¹ • y) * II l n ‖y‖) := by
  have i := (pzD1 32 A (m := n-2) (by omega)).cint y
  --> i : Integrable (fun x => pz 32 A (↑n - 2) x * ‖x - y‖⁻¹) volume
  have p := norm_pos_iff.2 e
  --> p : 0 < ‖y‖
  refine ⟨i, (polar i).trans ((HI.sum _ fun l _ => (hII l n p).mul _).ae ?_).2⟩
  --> ⊢ ∀ᵐ (x : ℝ) ∂vp, ∑ i ∈ range (d + 1), ZZ i A (‖y‖⁻¹ • y) * (x ^ n * Real.exp (-32 * x) * kl i x ‖y‖) = x ^ 2 * sph fun t => pz 32 A (↑n - 2) (x • t) * ‖x • t - y‖⁻¹
  filter_upwards [pos fun _ h => h, Measure.ae_ne vp ‖y‖] with r hr ne
  --> r : ℝ;  hr : 0 < r;  ne : r ≠ ‖y‖
  --> ⊢ ∑ i ∈ range (d + 1), ZZ i A (‖y‖⁻¹ • y) * (r ^ n * Real.exp (-32 * r) * kl i r ‖y‖) = r ^ 2 * sph fun t => pz 32 A (↑n - 2) (r • t) * ‖r • t - y‖⁻¹
  have := ((fh2 A h d7 (u := ‖y‖⁻¹ • y) (by simp [norm_smul, e]) hr p ne).mul (r^n/r^2*Real.exp (-32*r))).cg (g := fun t => pz 32 A (n-2) (r • t.1) * ‖r • t.1-y‖⁻¹) fun t => by
    --> t : ↑Sp
    --> ⊢ r ^ n / r ^ 2 * Real.exp (-32 * r) * (mon A ↑t * ‖r • ↑t - ‖y‖ • ‖y‖⁻¹ • y‖⁻¹) = pz 32 A (↑n - 2) (r • ↑t) * ‖r • ↑t - y‖⁻¹
    simp only [pz, nrt hr, hatrt A hr, smul_inv_smul₀ p.ne', zpow_sub₀ hr.ne', zpow_natCast, zpow_ofNat]; /-> ⊢ r ^ n / r ^ 2 * Real.exp (-32 * r) * (mon A ↑t * ‖r • ↑t - y‖⁻¹) = mon A ↑t * (r ^ n / r ^ 2 * Real.exp (-32 * r)) * ‖r • ↑t - y‖⁻¹ -/ ring
  --> this : HI sg (fun t => pz 32 A (↑n - 2) (r • ↑t) * ‖r • ↑t - y‖⁻¹) (r ^ n / r ^ 2 * Real.exp (-32 * r) * ∑ l ∈ range (d + 1), kl l r ‖y‖ * ZZ l A (‖y‖⁻¹ • y))
  rw [sph, this.2]; simp only [mul_sum]; /-> ⊢ … = ∑ i ∈ range (d + 1), r ^ 2 * (r ^ n / r ^ 2 * Real.exp (-32 * r) * (kl i r ‖y‖ * ZZ i A (‖y‖⁻¹ • y))) -/ exact sum_congr rfl fun _ _ => by field_simp
def ZS (l : ℕ) (A : Mo) (f : Mo → ℝ) : ℝ := ∑ j ∈ range (l+1), ∑ a ∈ range (j+1), ∑ b ∈ range (a+1), lg l j * j.choose a * a.choose b * SM (A+(b,a-b,j-a)) * f (b,a-b,j-a)
lemma ZZe (l A u) : ZZ l A u = ZS l A fun C => mon C u := by
  refine (((HI.sum (range (l+1)) fun j _ => HI.sum (range (j+1)) fun a _ => HI.sum (range (a+1)) fun b _ => (hSM (A+(b,a-b,j-a))).mul (lg l j * j.choose a * a.choose b * mon (b,a-b,j-a) u)).cg fun t => ?_).val ?_).2
  --> t : ↑Sp
  --> ⊢ ∑ i ∈ range (l + 1), ∑ i_1 ∈ range (i + 1), ∑ i_2 ∈ range (i_1 + 1), lg l i * ↑(i.choose i_1) * ↑(i_1.choose i_2) * mon (i_2, i_1 - i_2, i - i_1) u * mon (A + (i_2, i_1 - i_2, i - i_1)) ↑t = (fun t => mon A t * PL l (dot t u)) ↑t
  · simp only [PL, dot, add_pow, mul_sum, sum_mul, mon_add]
    refine sum_congr rfl fun _ _ => sum_congr rfl fun _ _ => sum_congr rfl fun _ _ => by simp only [mon]; /-> x✝⁴ : x✝⁵ ∈ range (l + 1);  x✝² : x✝³ ∈ range (x✝⁵ + 1);  x✝ : x✝¹ ∈ range (x✝³ + 1)  ⊢ (long) -/ ring
  --> ⊢ ∑ i ∈ range (l + 1), ∑ i_1 ∈ range (i + 1), ∑ i_2 ∈ range (i_1 + 1), lg l i * ↑(i.choose i_1) * ↑(i_1.choose i_2) * mon (i_2, i_1 - i_2, i - i_1) u * SM (A + (i_2, i_1 - i_2, i - i_1)) = ZS l A fun C => mon C u
  · refine sum_congr rfl fun _ _ => sum_congr rfl fun _ _ => sum_congr rfl fun _ _ => by ring
@[fun_prop] lemma ZZc (l A) : Continuous (ZZ l A) := by rw [funext (ZZe l A)]; unfold ZS; /-> ⊢ Continuous fun x => ∑ j ∈ range (l + 1), ∑ a ∈ range (j + 1), ∑ b ∈ range (a + 1), lg l j * ↑(j.choose a) * ↑(a.choose b) * SM (A + (b, a - b, j - a)) * (fun C => mon C x) (b, a - b, j - a) -/ fun_prop
lemma sphZ (l A) {g : X → ℝ} {f : Mo → ℝ} (h : ∀ C, HI sg (fun t => mon C t * g t) (f C)) : HI sg (fun t => ZZ l A t * g t) (ZS l A f) :=
  (HI.sum _ fun j _ => HI.sum _ fun a _ => HI.sum _ fun b _ => (h _).mul _).cg fun t => by simp only [ZZe, ZS, sum_mul, mul_assoc]
def MA (l : ℕ) (A B : Mo) : ℝ := ZS l A fun C => SM (B+C)
lemma hMA (l A B) : HI sg (fun t => ZZ l A t * mon B t) (MA l A B) := sphZ l A fun C => (hSM (B+C)).cg fun t => by rw [mon_add]; /-> ⊢ mon B ↑t * mon C ↑t = mon C ↑t * mon B ↑t -/ ring
lemma hMB (l A l' B) : HI sg (fun t => ZZ l A t * (ZZ l' A t * mon B t)) (ZS l A fun C => MA l' A (B+C)) := sphZ l A (g := fun t => ZZ l' A t * mon B t) fun C => (hMA l' A (B+C)).cg fun t => by rw [mon_add]; /-> ⊢ ZZ l' A ↑t * (mon B ↑t * mon C ↑t) = mon C ↑t * (ZZ l' A ↑t * mon B ↑t) -/ ring

end
section
section
variable {V : Type*} [AddCommGroup V] [Module ℝ V] {B : BF V}
macro "bil" loc:(Lean.Parser.Tactic.location)? : tactic => `(tactic| simp only [map_add, map_sub, map_smul, map_neg, map_zero, LinearMap.add_apply, LinearMap.sub_apply, LinearMap.smul_apply, LinearMap.neg_apply, LinearMap.zero_apply, smul_eq_mul] $[$loc]?)
macro "bis" loc:(Lean.Parser.Tactic.location)? : tactic => `(tactic| simp only [map_sum, LinearMap.sum_apply, map_smul, LinearMap.smul_apply, smul_eq_mul, mul_sum] $[$loc]?)
macro "sr" : tactic => `(tactic| ((repeat' with_reducible_and_instances apply sum_congr rfl; intro _ _) <;> ring))
lemma PS.am (h : PS B) (a b : V) (t : ℝ) : 2*t*B a b ≤ t^2 * B a a + B b b := by
  have := h.p (t•a-b); bil at this; rw [h.s b a] at this; /-> this : 0 ≤ t * (t * (B a) a - (B a) b) - (t * (B a) b - (B b) b) -/ linarith
lemma PS.yo (h : PS B) (a b : V) {t : ℝ} (p : 0 < t) : 2*B a b ≤ t * B a a + B b b / t := by
  field_simp; /-> ⊢ 2 * (B a) b * t ≤ t ^ 2 * (B a) a + (B b) b -/ linarith [h.am a b t]
lemma PS.cs (h : PS B) (a b : V) : B a b^2 ≤ B a a * B b b := by
  have := discrim_le_zero (a := B a a) (b := -2*B a b) (c := B b b) fun t => by linarith [h.am a b t]
  unfold discrim at this; linarith
lemma PS.proj (h : PS B) {s : Set V} (f : s.Finite) : ∀ v, ∃ m ∈ Submodule.span ℝ s, ∀ w ∈ Submodule.span ℝ s, B (v-m) w = 0 := by
  induction s, f using Set.Finite.induction_on with
  --> ⊢ ∀ (v : V), ∃ m ∈ Submodule.span ℝ ∅, ∀ w ∈ Submodule.span ℝ ∅, (B (v - m)) w = 0
  | empty => simp
  | @insert a s _ _ I =>
    --> a : V;  a✝ : a ∉ s
    --> I : ∀ (v : V), ∃ m ∈ Submodule.span ℝ s, ∀ w ∈ Submodule.span ℝ s, (B (v - m)) w = 0
    --> ⊢ ∀ (v : V), ∃ m ∈ Submodule.span ℝ (insert a s), ∀ w ∈ Submodule.span ℝ (insert a s), (B (v - m)) w = 0
    intro v
    --> v : V
    obtain ⟨m, p, q⟩ := I v; obtain ⟨n, r, t⟩ := I a
    --> m : V;  p : m ∈ Submodule.span ℝ s;  q : ∀ w ∈ Submodule.span ℝ s, (B (v - m)) w = 0;  n : V
    --> r : n ∈ Submodule.span ℝ s;  t : ∀ w ∈ Submodule.span ℝ s, (B (a - n)) w = 0
    have mo := Submodule.span_mono (R := ℝ) (Set.subset_insert a s)
    --> mo : Submodule.span ℝ s ≤ Submodule.span ℝ (insert a s)
    obtain ⟨c, hc⟩ : ∃ c, B (v-m) (a-n) = c * B (a-n) (a-n) := by
      by_cases z : B (a-n) (a-n) = 0
      --> z : (B (a - n)) (a - n) = 0
      · have := h.cs (v-m) (a-n); rw [z] at this; /-> this : (B (v - m)) (a - n) ^ 2 ≤ (B (v - m)) (v - m) * 0 -/ exact ⟨0, by nlinarith⟩
      --> z : ¬(B (a - n)) (a - n) = 0
      · exact ⟨_, (div_mul_cancel₀ _ z).symm⟩
    refine ⟨m + c • (a-n), add_mem (mo p) (Submodule.smul_mem _ _ (sub_mem (Submodule.subset_span (by simp)) (mo r))), fun w hw => ?_⟩
    --> w : V;  hw : w ∈ Submodule.span ℝ (insert a s)  ⊢ (B (v - (m + c • (a - n)))) w = 0
    obtain ⟨d, z, hz, rfl⟩ := Submodule.mem_span_insert.1 hw
    --> d : ℝ;  z : V;  hz : z ∈ Submodule.span ℝ s;  hw : d • a + z ∈ Submodule.span ℝ (insert a s)
    --> ⊢ (B (v - (m + c • (a - n)))) (d • a + z) = 0
    have a1 := q z hz; have a2 := t z hz; have a3 := q n r; have a4 := t n r
    --> a1 : (B (v - m)) z = 0;  a2 : (B (a - n)) z = 0;  a3 : (B (v - m)) n = 0;  a4 : (B (a - n)) n = 0
    bil at a1 a2 a3 a4 hc ⊢
    --> a1 : (B v) z - (B m) z = 0;  a2 : (B a) z - (B n) z = 0;  a3 : (B v) n - (B m) n = 0
    --> a4 : (B a) n - (B n) n = 0
    --> hc : (B v) a - (B m) a - ((B v) n - (B m) n) = c * ((B a) a - (B n) a - ((B a) n - (B n) n))
    --> ⊢ d * ((B v) a - ((B m) a + c * ((B a) a - (B n) a))) + ((B v) z - ((B m) z + c * ((B a) z - (B n) z))) = 0
    linear_combination a1 - c*a2 + d*(hc + a3 - c*a4)
end
open ProbabilityTheory in
lemma momZero {f : X → ℝ} {d : ℝ} (hd : 0 < d) (m : Measurable f) (i : Integrable fun x => f x * Real.exp (d*‖x‖)) (h : ∀ (u : X) (n : ℕ), ∫ x, f x * (inner ℝ x u)^n = 0) : f =ᵐ[volume] 0 := by
  let M (f : X → ℝ) : Measure X := volume.withDensity fun x => (f x).toNNReal
  have A (f : X → ℝ) (m : Measurable f) (i : Integrable fun x => f x * Real.exp (d*‖x‖)) (u : X) : 0 ∈ interior (integrableExpSet (fun x => inner ℝ x u) (M f)) := by
    rw [mem_interior_iff_mem_nhds]
    --> ⊢ integrableExpSet (fun x => inner ℝ x u) (M f) ∈ nhds 0
    filter_upwards [(by fun_prop : ContinuousAt (fun t : ℝ => ‖t • u‖) 0).eventually_lt continuousAt_const (by simpa using hd : ‖(0:ℝ) • u‖ < d)] with t ht
    --> t : ℝ;  ht : ‖t • u‖ < d  ⊢ t ∈ integrableExpSet (fun x => inner ℝ x u) (M f)
    refine (integrable_withDensity_iff_integrable_smul m.real_toNNReal).2 (i.mono (Measurable.aestronglyMeasurable (by fun_prop)) (.of_forall fun x => ?_))
    --> x : X  ⊢ ‖(f x).toNNReal • Real.exp (t * (fun x => inner ℝ x u) x)‖ ≤ ‖f x * Real.exp (d * ‖x‖)‖
    simp only [NNReal.smul_def, smul_eq_mul, norm_mul, Real.norm_eq_abs, Real.abs_exp]
    --> ⊢ |↑(f x).toNNReal| * Real.exp (t * inner ℝ x u) ≤ |f x| * Real.exp (d * ‖x‖)
    refine mul_le_mul (by rw [NNReal.abs_eq]; simp [le_abs_self]) (Real.exp_le_exp.2 ?_) (by positivity) (by positivity)
    --> ⊢ t * inner ℝ x u ≤ d * ‖x‖
    rw [← inner_smul_right]; /-> ⊢ inner ℝ x (t • u) ≤ d * ‖x‖ -/ nlinarith [real_inner_le_norm x (t•u), norm_nonneg x]
  have a := A f m i
  --> a : ∀ (u : X), 0 ∈ interior (integrableExpSet (fun x => inner ℝ x u) (M f))
  have b := A (-f) m.neg (by simpa using i)
  --> b : ∀ (u : X), 0 ∈ interior (integrableExpSet (fun x => inner ℝ x u) (M (-f)))
  have F (μ : Measure X) (h : 0 ∈ interior (integrableExpSet (fun x => inner ℝ x (0:X)) μ)) : IsFiniteMeasure μ := by
    simpa [integrableExpSet, integrable_const_iff] using interior_subset h
  have := F _ (a 0); have := F _ (b 0)
  --> this✝ : IsFiniteMeasure (M f);  this : IsFiniteMeasure (M (-f))
  have e : M f = M (-f) := Measure.ext_of_charFun (funext fun u => by
    --> u : X  ⊢ charFun (M f) u = charFun (M (-f)) u
    have p := analyticOnNhd_complexMGF («X» := fun x => inner ℝ x u) (μ := M f)
    --> p : AnalyticOnNhd ℂ (complexMGF (fun x => inner ℝ x u) (M f)) {z | z.re ∈ interior (integrableExpSet (fun x => inner ℝ x u) (M f))}
    have q := analyticOnNhd_complexMGF («X» := fun x => inner ℝ x u) (μ := M (-f))
    --> q : AnalyticOnNhd ℂ (complexMGF (fun x => inner ℝ x u) (M (-f))) {z | z.re ∈ interior (integrableExpSet (fun x => inner ℝ x u) (M (-f)))}
    have k (n : ℕ) : ∫ x, (inner ℝ x u)^n ∂M f = ∫ x, (inner ℝ x u)^n ∂M (-f) := by
      have r := (integrable_withDensity_iff_integrable_smul m.real_toNNReal).1 (integrable_pow_of_mem_interior_integrableExpSet (a u) n)
      --> r : Integrable (fun x => (f x).toNNReal • inner ℝ x u ^ n) ℙ
      have s := (integrable_withDensity_iff_integrable_smul m.neg.real_toNNReal).1 (integrable_pow_of_mem_interior_integrableExpSet (b u) n)
      --> s : Integrable (fun x => ((-f) x).toNNReal • inner ℝ x u ^ n) ℙ
      erw [integral_withDensity_eq_integral_smul m.real_toNNReal, integral_withDensity_eq_integral_smul m.neg.real_toNNReal, ← sub_eq_zero, ← integral_sub r s, ← h u n]
      --> ⊢ ∫ (a : X), (f a).toNNReal • inner ℝ a u ^ n - ((-f) a).toNNReal • inner ℝ a u ^ n ∂ℙ = ∫ (x : X), f x * inner ℝ x u ^ n
      simp [NNReal.smul_def, ← sub_mul]
    have r := (p 0 (a u)).hasFPowerSeriesAt
    --> r : HasFPowerSeriesAt (complexMGF (fun x => inner ℝ x u) (M f)) (FormalMultilinearSeries.ofScalars ℂ fun n => iteratedDeriv n (complexMGF (fun x => inner ℝ x u) (M f)) 0 / ↑n.factorial) 0
    have s := (q 0 (b u)).hasFPowerSeriesAt
    --> s : HasFPowerSeriesAt (complexMGF (fun x => inner ℝ x u) (M (-f))) (FormalMultilinearSeries.ofScalars ℂ fun n => iteratedDeriv n (complexMGF (fun x => inner ℝ x u) (M (-f))) 0 / ↑n.factorial) 0
    simp only [iteratedDeriv_complexMGF (z := 0) (a u), iteratedDeriv_complexMGF (z := 0) (b u), zero_mul, Complex.exp_zero, mul_one, ← Complex.ofReal_pow, integral_complex_ofReal, k] at r s
    --> r : HasFPowerSeriesAt … (FormalMultilinearSeries.ofScalars ℂ fun n => ↑(∫ (x : X), inner ℝ x u ^ n ∂M (-f)) / ↑n.factorial) 0
    --> s : HasFPowerSeriesAt … (FormalMultilinearSeries.ofScalars ℂ fun n => ↑(∫ (x : X), inner ℝ x u ^ n ∂M (-f)) / ↑n.factorial) 0
    have t := r.sub s; rw [sub_self] at t
    --> t : HasFPowerSeriesAt (complexMGF (fun x => inner ℝ x u) (M f) - complexMGF (fun x => inner ℝ x u) (M (-f))) 0 0
    have := (p.mono (s := {z : ℂ | z.re = 0}) fun z (e : z.re = 0) => by simpa [e] using a u).eqOn_of_preconnected_of_eventuallyEq (q.mono fun z (e : z.re = 0) => by simpa [e] using b u)
      ((convex_singleton (0:ℝ)).linear_preimage Complex.reLm).isPreconnected (z₀ := 0) rfl (t.eventually_eq_zero.mono fun _ => sub_eq_zero.1) (x := Complex.I) rfl
    --> this : complexMGF (fun x => inner ℝ x u) (M f) Complex.I = complexMGF (fun x => inner ℝ x u) (M (-f)) Complex.I
    simpa [complexMGF, charFun, mul_comm] using this)
  filter_upwards [(withDensity_eq_iff_of_sigmaFinite m.real_toNNReal.coe_nnreal_ennreal.aemeasurable m.neg.real_toNNReal.coe_nnreal_ennreal.aemeasurable).1 e] with x hx
  --> x : X;  hx : ↑(f x).toNNReal = ↑((-f) x).toNNReal  ⊢ f x = 0 x
  have := congrArg ENNReal.toReal hx
  --> this : (↑(f x).toNNReal).toReal = (↑((-f) x).toNNReal).toReal
  simpa using sub_eq_zero.2 this
section
variable (z : ℝ) [hz : Fact (0 < z)]
lemma okS (A j) : Ok A (dg A+j+1) := by unfold Ok; /-> ⊢ 2 ≤ dg A + j + 1 ∨ dg A + j + 1 = 1 ∧ dg A = 0 -/ omega
def sm (A : Mo) (j : ℕ) : N := pn z A (dg A+j+1)
lemma hat_r (A) {x : X} (e : x ≠ 0) : hat A x * ‖x‖^dg A = mon A x := by
  have := norm_ne_zero_iff.2 e
  --> this : ‖x‖ ≠ 0
  simp only [hat, dg, mon, pow_add, div_pow]; /-> ⊢ x.ofLp 0 ^ A.1 / ‖x‖ ^ A.1 * (x.ofLp 1 ^ A.2.1 / ‖x‖ ^ A.2.1) * (x.ofLp 2 ^ A.2.2 / ‖x‖ ^ A.2.2) * (‖x‖ ^ A.1 * ‖x‖ ^ A.2.1 * ‖x‖ ^ A.2.2) = x.ofLp 0 ^ A.1 * x.ofLp 1 ^ A.2.1 * x.ofLp 2 ^ A.2.2 -/ field_simp
lemma sm_f (A j) {x : X} (e : x ≠ 0) : (sm z A j).f x = mon A x * ‖x‖^j * Real.exp (-z*‖x‖) := by
  rw [sm, pn_f z (okS A j), pz, ← hat_r A e, Nat.cast_succ, add_sub_cancel_right, zpow_natCast]; /-> ⊢ hat A x * (‖x‖ ^ (dg A + j) * Real.exp (-z * ‖x‖)) = hat A x * ‖x‖ ^ dg A * ‖x‖ ^ j * Real.exp (-z * ‖x‖) -/ ring
lemma N.ex {a b : N} (h : ∀ x, x ≠ 0 → a.f x = b.f x) : a = b := Subtype.ext (Measure.eq_of_ae_eq (off h) a.n.c b.n.c)
def Gs (n : ℕ) : Set N := (fun p : Mo × ℕ => sm z p.1 p.2) '' {p | dg p.1 + p.2 < n ∧ p.2 < 2}
abbrev Vn (n : ℕ) := Submodule.span ℝ (Gs z n)
lemma GsF (n) : (Gs z n).Finite := Set.Finite.image _ ((Set.finite_Iic ((n,n,n),n)).subset fun p h => by simp [Prod.le_def, dg] at *; /-> h : p.1.1 + p.1.2.1 + p.1.2.2 + p.2 < n ∧ p.2 ≤ 1  ⊢ (p.1.1 ≤ n ∧ p.1.2.1 ≤ n ∧ p.1.2.2 ≤ n) ∧ p.2 ≤ n -/ omega)
lemma VnM : Monotone (Vn z) := fun _ _ h => Submodule.span_mono (Set.image_mono fun _ p => ⟨p.1.trans_le h, p.2⟩)
lemma smM {n A j} (h : dg A + j < n) (k : j ≤ 2) : sm z A j ∈ Vn z n := by
  rcases k.lt_or_eq with k | rfl
  --> k : j < 2
  · exact Submodule.subset_span ⟨(A,j), ⟨h,k⟩, rfl⟩
  --> h : dg A + 2 < n;  k : 2 ≤ 2  ⊢ sm z A 2 ∈ Vn z n
  rw [show sm z A 2 = ∑ i : Fin 3, sm z (A+em i+em i) 0 from N.ex fun x e => by simp only [N.sum, sm_f z _ _ e, mon_add, mon_em]; rw [nsq, Fin.sum_univ_three]; /-> x : X;  e : x ≠ 0  ⊢ mon A x * (x.ofLp 0 ^ 2 + x.ofLp 1 ^ 2 + x.ofLp 2 ^ 2) * Real.exp (-z * ‖x‖) = mon A x * x.ofLp 0 * x.ofLp 0 * ‖x‖ ^ 0 * Real.exp (-z * ‖x‖) + mon A x * x.ofLp 1 * x.ofLp 1 * ‖x‖ ^ 0 * Real.exp (-z * ‖x‖) + mon A x * x.ofLp 2 * x.ofLp 2 * ‖x‖ ^ 0 * Real.exp (-z * ‖x‖) -/ ring]
  --> ⊢ ∑ i, sm z (A + em ↑i + em ↑i) 0 ∈ Vn z n
  exact sum_mem fun i _ => Submodule.subset_span ⟨(_,0), ⟨by simpa [dg_add, dg_em] using h, by simp⟩, rfl⟩
def KK : BF N := TT + (z^2/2) • SS
lemma KP : PS (KK z) := ⟨fun a b => by simp [KK, TP.s a, SP.s a], fun a => add_nonneg (TP.p a) (mul_nonneg (by positivity) (SP.p a))⟩
lemma tri (n : ℕ) {m} (h : m ∈ Vn z (n+1)) : ∃ w ∈ Vn z n, ∀ v, KK z v m = z*(n+1)*UU v m + UU v w := by
  induction h using Submodule.span_induction with
  --> ⊢ ∃ w ∈ Vn z n, ∀ (v : N), ((KK z) v) 0 = z * (↑n + 1) * (UU v) 0 + (UU v) w
  | zero => exact ⟨0, zero_mem _, by simp⟩
  --> hx✝ : x✝ ∈ Submodule.span ℝ (Gs z (n + 1));  hy✝ : y✝ ∈ Submodule.span ℝ (Gs z (n + 1))
  --> a : ∃ w ∈ Vn z n, ∀ (v : N), ((KK z) v) x✝ = z * (↑n + 1) * (UU v) x✝ + (UU v) w
  --> b : ∃ w ∈ Vn z n, ∀ (v : N), ((KK z) v) y✝ = z * (↑n + 1) * (UU v) y✝ + (UU v) w
  --> ⊢ ∃ w ∈ Vn z n, ∀ (v : N), ((KK z) v) (x✝ + y✝) = z * (↑n + 1) * (UU v) (x✝ + y✝) + (UU v) w
  | add _ _ _ _ a b => obtain ⟨_, a, c⟩ := a; obtain ⟨_, b, d⟩ := b; /-> a : w✝¹ ∈ Vn z n;  c : ∀ (v : N), ((KK z) v) x✝ = z * (↑n + 1) * (UU v) x✝ + (UU v) w✝¹;  b : w✝ ∈ Vn z n;  d : ∀ (v : N), ((KK z) v) y✝ = z * (↑n + 1) * (UU v) y✝ + (UU v) w✝ -/ exact ⟨_, add_mem a b, fun v => by simp [c, d]; /-> v : N  ⊢ z * (↑n + 1) * (UU v) x✝ + (UU v) w✝¹ + (z * (↑n + 1) * (UU v) y✝ + (UU v) w✝) = z * (↑n + 1) * ((UU v) x✝ + (UU v) y✝) + ((UU v) w✝¹ + (UU v) w✝) -/ ring⟩
  --> t : ℝ;  hx✝ : x✝ ∈ Submodule.span ℝ (Gs z (n + 1))
  --> a : ∃ w ∈ Vn z n, ∀ (v : N), ((KK z) v) x✝ = z * (↑n + 1) * (UU v) x✝ + (UU v) w
  --> ⊢ ∃ w ∈ Vn z n, ∀ (v : N), ((KK z) v) (t • x✝) = z * (↑n + 1) * (UU v) (t • x✝) + (UU v) w
  | smul t _ _ a => obtain ⟨_, a, c⟩ := a; /-> a : w✝ ∈ Vn z n;  c : ∀ (v : N), ((KK z) v) x✝ = z * (↑n + 1) * (UU v) x✝ + (UU v) w✝ -/ exact ⟨_, Submodule.smul_mem _ t a, fun v => by simp [c]; /-> v : N  ⊢ t * (z * (↑n + 1) * (UU v) x✝ + (UU v) w✝) = z * (↑n + 1) * (t * (UU v) x✝) + t * (UU v) w✝ -/ ring⟩
  | mem m h =>
    --> h : m ∈ Gs z (n + 1)
    obtain ⟨⟨A,j⟩, ⟨h,k⟩, rfl⟩ := h
    --> A : Mo;  j : ℕ;  h : dg (A, j).1 + (A, j).2 < n + 1;  k : (A, j).2 < 2
    --> ⊢ ∃ w ∈ Vn z n, ∀ (v : N), ((KK z) v) ((fun p => sm z p.1 p.2) (A, j)) = z * (↑n + 1) * (UU v) ((fun p => sm z p.1 p.2) (A, j)) + (UU v) w
    dsimp only at h k ⊢
    --> h : dg A + j < n + 1;  k : j < 2
    --> ⊢ ∃ w ∈ Vn z n, ∀ (v : N), ((KK z) v) (sm z A j) = z * (↑n + 1) * (UU v) (sm z A j) + (UU v) w
    have M (c : ℝ) (B k) (h : c ≠ 0 → dg B ≤ k ∧ k ≤ dg B+2 ∧ k < n) : c • pr z B k ∈ (Vn z n).map ir := by
      by_cases e : c = 0
      --> e : c = 0
      · simp [e]
      --> e : ¬c = 0
      have := h e
      --> this : dg B ≤ k ∧ k ≤ dg B + 2 ∧ k < n
      exact Submodule.smul_mem _ _ ⟨sm z B (k-dg B), smM z (by omega) (by omega), by rw [sm, ir_pn z (okS _ _)]; congr 1; /-> ⊢ dg B + (k - dg B) + 1 - 1 = k -/ omega⟩
    obtain ⟨w, p, q⟩ := add_mem (add_mem (sum_mem (t := univ) fun (i : Fin 3) _ => M (gt A i*(gt A i-1)) (A-em i-em i) (dg A+j+1-2) fun e => by
      --> i : Fin 3;  x✝ : i ∈ univ;  e : ↑(gt A ↑i) * (↑(gt A ↑i) - 1) ≠ 0
      --> ⊢ dg (A - em ↑i - em ↑i) ≤ dg A + j + 1 - 2 ∧ dg A + j + 1 - 2 ≤ dg (A - em ↑i - em ↑i) + 2 ∧ dg A + j + 1 - 2 < n
      have : gt A i ≠ 0 ∧ gt A i ≠ 1 := by simpa [sub_eq_zero] using e
      fin_cases i <;> simp [gt, dg, em] at this h ⊢ <;> omega) (M (j*(2*dg A+j+1)) A (dg A+j+1-2) fun e => by
      --> e : ↑j * (2 * ↑(dg A) + ↑j + 1) ≠ 0
      --> ⊢ dg A ≤ dg A + j + 1 - 2 ∧ dg A + j + 1 - 2 ≤ dg A + 2 ∧ dg A + j + 1 - 2 < n
      have : j ≠ 0 := by rintro rfl; /-> h : dg A + 0 < n + 1;  k : 0 < 2;  e : ↑0 * (2 * ↑(dg A) + ↑0 + 1) ≠ 0  ⊢ False -/ simp at e
      omega)) (M (2*z*(n-dg A-j)) A (dg A+j+1-1) fun e => by
      --> e : 2 * z * (↑n - ↑(dg A) - ↑j) ≠ 0
      --> ⊢ dg A ≤ dg A + j + 1 - 1 ∧ dg A + j + 1 - 1 ≤ dg A + 2 ∧ dg A + j + 1 - 1 < n
      have : n ≠ dg A+j := by rintro rfl; /-> h : dg A + j < dg A + j + 1;  M : ∀ (c : ℝ) (B : Mo) (k : ℕ), (c ≠ 0 → dg B ≤ k ∧ k ≤ dg B + 2 ∧ k < dg A + j) → c • pr z B k ∈ Submodule.map ir (Vn z (dg A + j));  e : 2 * z * (↑(dg A + j) - ↑(dg A) - ↑j) ≠ 0  ⊢ False -/ simp at e
      omega)
    --> w : N;  p : w ∈ ↑(Vn z n)
    --> q : ir w = ∑ c, (↑(gt A ↑c) * (↑(gt A ↑c) - 1)) • pr z (A - em ↑c - em ↑c) (dg A + j + 1 - 2) + (↑j * (2 * ↑(dg A) + ↑j + 1)) • pr z A (dg A + j + 1 - 2) + (2 * z * (↑n - ↑(dg A) - ↑j)) • pr z A (dg A + j + 1 - 1)
    refine ⟨(-1/2:ℝ) • w, Submodule.smul_mem _ _ p, fun v => ?_⟩
    --> v : N  ⊢ ((KK z) v) (sm z A j) = z * (↑n + 1) * (UU v) (sm z A j) + (UU v) ((-1 / 2) • w)
    unfold KK sm; bil
    --> ⊢ (TT v) (pn z A (dg A + j + 1)) + z ^ 2 / 2 * (SS v) (pn z A (dg A + j + 1)) = z * (↑n + 1) * (UU v) (pn z A (dg A + j + 1)) + -1 / 2 * (UU v) w
    rw [(lap_pn z (okS A j)).T, SS_, UU_, UU_, q, ir_pn z (okS _ _), io_pn z (okS _ _), lpr]; bil; push_cast; ring
lemma Kor (n : ℕ) {v m} (o : ∀ w ∈ Vn z n, UU v w = 0) (h : m ∈ Vn z (n+1)) : KK z v m = z*(n+1)*UU v m := by
  obtain ⟨w, p, q⟩ := tri z n h; /-> w : N;  p : w ∈ Vn z n;  q : ∀ (v : N), ((KK z) v) m = z * (↑n + 1) * (UU v) m + (UU v) w -/ rw [q, o w p, add_zero]
lemma Kpy (n : ℕ) {v m} (o : ∀ w ∈ Vn z n, UU (v-m) w = 0) (h : m ∈ Vn z n) : KK z v v = KK z m m + KK z (v-m) (v-m) ∧ UU v v = UU m m + UU (v-m) (v-m) := by
  have a := Kor z n o (VnM z n.le_succ h); have b := o m h
  --> a : ((KK z) (v - m)) m = z * (↑n + 1) * (UU (v - m)) m;  b : (UU (v - m)) m = 0
  rw [b] at a; bil at a b ⊢; /-> a : ((KK z) v) m - ((KK z) m) m = z * (↑n + 1) * 0;  b : (UU v) m - (UU m) m = 0  ⊢ ((KK z) v) v = ((KK z) m) m + (((KK z) v) v - ((KK z) m) v - (((KK z) v) m - ((KK z) m) m)) ∧ (UU v) v = (UU m) m + ((UU v) v - (UU m) v - ((UU v) m - (UU m) m)) -/ constructor <;> linarith [UP.s v m, (KP z).s v m]
lemma stF (d n : ℕ) (h : d ≤ n) : ∀ m ∈ Vn z n, (∀ w ∈ Vn z d, UU m w = 0) → z*(d+1)*UU m m ≤ KK z m m := by
  induction n, h using Nat.le_induction with
  --> ⊢ ∀ m ∈ Vn z d, (∀ w ∈ Vn z d, (UU m) w = 0) → z * (↑d + 1) * (UU m) m ≤ ((KK z) m) m
  | base => intro m a b; /-> m : N;  a : m ∈ Vn z d;  b : ∀ w ∈ Vn z d, (UU m) w = 0 -/ simpa [b m a] using (KP z).p m
  | succ n h I =>
    --> I : ∀ m ∈ Vn z n, (∀ w ∈ Vn z d, (UU m) w = 0) → z * (↑d + 1) * (UU m) m ≤ ((KK z) m) m
    --> ⊢ ∀ m ∈ Vn z (n + 1), (∀ w ∈ Vn z d, (UU m) w = 0) → z * (↑d + 1) * (UU m) m ≤ ((KK z) m) m
    intro m a b
    --> m : N;  a : m ∈ Vn z (n + 1);  b : ∀ w ∈ Vn z d, (UU m) w = 0
    obtain ⟨k, p, q⟩ := UP.proj (GsF z n) m
    --> k : N;  p : k ∈ Submodule.span ℝ (Gs z n);  q : ∀ w ∈ Submodule.span ℝ (Gs z n), (UU (m - k)) w = 0
    have := I k p fun w hw => by simpa [b w hw] using q w (VnM z h hw)
    --> this : z * (↑d + 1) * (UU k) k ≤ ((KK z) k) k
    rw [(Kpy z n q p).1, (Kpy z n q p).2, Kor z n q (sub_mem a (VnM z n.le_succ p)), mul_add]
    --> ⊢ z * (↑d + 1) * (UU k) k + z * (↑d + 1) * (UU (m - k)) (m - k) ≤ ((KK z) k) k + z * (↑n + 1) * (UU (m - k)) (m - k)
    have := UP.p (m-k); have := hz.1
    --> this✝ : 0 ≤ (UU (m - k)) (m - k);  this : 0 < z
    gcongr
lemma sqm (v : N) : MemLp (fun x => v.f x * √‖x‖⁻¹) 2 volume :=
  (memLp_two_iff_integrable_sq (Measurable.aestronglyMeasurable (by have := v.n.c; fun_prop))).2 ((hU v v).cg fun x => by rw [mul_pow, Real.sq_sqrt (by positivity), sq]).1
def LU : N →ₗ[ℝ] Lp ℝ 2 (volume : Measure X) where
  toFun v := (sqm v).toLp
  map_add' a b := by rw [← MemLp.toLp_add]; congr 1; ext; /-> x✝ : X  ⊢ (a + b).f x✝ * √‖x✝‖⁻¹ = ((fun x => a.f x * √‖x‖⁻¹) + fun x => b.f x * √‖x‖⁻¹) x✝ -/ simp [add_mul]
  map_smul' a b := by rw [← MemLp.toLp_const_smul]; congr 1; ext; /-> x✝ : X  ⊢ (a • b).f x✝ * √‖x✝‖⁻¹ = ((RingHom.id ℝ) a • fun x => b.f x * √‖x‖⁻¹) x✝ -/ simp [mul_assoc]
lemma LUi (v : N) (g) : HI volume (fun x => g x * (v.f x * √‖x‖⁻¹)) (inner ℝ (LU v) (g : Lp ℝ 2 (volume : Measure X))) :=
  (hi (L2.integrable_inner (𝕜 := ℝ) (LU v) g)).ae ((sqm v).coeFn_toLp.mono fun x h => congrArg (g x * ·) h)
lemma LUn (v : N) : ‖LU v‖^2 = UU v v := by
  rw [← real_inner_self_eq_norm_sq]
  --> ⊢ inner ℝ (LU v) (LU v) = (UU v) v
  refine (LUi v _).eq (hU v v) ((sqm v).coeFn_toLp.mono fun x h => ?_)
  --> x : X;  h : ↑↑(MemLp.toLp (fun x => v.f x * √‖x‖⁻¹) ⋯) x = (fun x => v.f x * √‖x‖⁻¹) x
  --> ⊢ ↑↑(LU v) x * (v.f x * √‖x‖⁻¹) = v.f x * v.f x * ‖x‖⁻¹
  erw [h]; /-> ⊢ (fun x => v.f x * √‖x‖⁻¹) x * (v.f x * √‖x‖⁻¹) = v.f x * v.f x * ‖x‖⁻¹ -/ linear_combination v.f x^2 * Real.sq_sqrt (x := ‖x‖⁻¹) (by positivity)
lemma stD (v : N) {e : ℝ} (he : 0 < e) : ∃ n, ∃ m ∈ Vn z n, UU (v-m) (v-m) < e := by
  have : ((⨆ n, Vn z n).map LU).topologicalClosure = ⊤ := by
    rw [Submodule.topologicalClosure_eq_top_iff, Submodule.eq_bot_iff]
    --> ⊢ ∀ x ∈ (Submodule.map LU (⨆ n, Vn z n))ᗮ, x = 0
    intro g hg
    --> g : ↥(Lp ℝ 2 volume);  hg : g ∈ (Submodule.map LU (⨆ n, Vn z n))ᗮ  ⊢ g = 0
    have : Fact (0 < z/2) := ⟨half_pos hz.1⟩
    have k (u : X) (n : ℕ) : ∀ A, HI volume (fun x => g x * √‖x‖⁻¹ * Real.exp (-z*‖x‖) * (inner ℝ x u)^n * mon A x) 0 := by
      induction n with
      --> ⊢ ∀ (A : Mo), HI volume (fun x => ↑↑g x * √‖x‖⁻¹ * Real.exp (-z * ‖x‖) * inner ℝ x u ^ 0 * mon A x) 0
      | zero => exact fun A => ((LUi (sm z A 0) g).val (hg _ ⟨_, Submodule.mem_iSup_of_mem (dg A+1) (smM z (by omega) (by omega)), rfl⟩)).ae (off fun x e => by rw [sm_f z _ _ e]; /-> he : 0 < e✝;  A : Mo;  x : X;  e : x ≠ 0  ⊢ ↑↑g x * (mon A x * ‖x‖ ^ 0 * Real.exp (-z * ‖x‖) * √‖x‖⁻¹) = … -/ ring)
      --> I : ∀ (A : Mo), HI volume (fun x => ↑↑g x * √‖x‖⁻¹ * Real.exp (-z * ‖x‖) * inner ℝ x u ^ n * mon A x) 0
      --> ⊢ ∀ (A : Mo), HI volume (fun x => ↑↑g x * √‖x‖⁻¹ * Real.exp (-z * ‖x‖) * inner ℝ x u ^ (n + 1) * mon A x) 0
      | succ n I => exact fun A => ((HI.sum univ fun (i : Fin 3) _ => (I (A+em i)).mul (u i)).val (by simp)).cg fun x => by simp only [mon_add, mon_em, ← dot_eq, dot, Fin.sum_univ_three]; /-> A : Mo;  x : X  ⊢ (long) -/ ring
    have mg := (Lp.stronglyMeasurable g).measurable
    --> mg : Measurable ↑↑g
    have := momZero (f := fun x => g x * √‖x‖⁻¹ * Real.exp (-z*‖x‖)) this.1 (by fun_prop) ((LUi (sm (z/2) 0 0) g).ae (off fun x e => by
      --> he : 0 < e✝;  x : X;  e : x ≠ 0
      --> ⊢ ↑↑g x * ((sm (z / 2) 0 0).f x * √‖x‖⁻¹) = ↑↑g x * √‖x‖⁻¹ * Real.exp (-z * ‖x‖) * Real.exp (z / 2 * ‖x‖)
      rw [sm_f _ _ _ e, mul_assoc _ (Real.exp _) (Real.exp _), ← Real.exp_add]; simp [mon]; ring_nf)).1 fun u n => by simpa [mon] using (k u n 0).2
    --> this : (fun x => ↑↑g x * √‖x‖⁻¹ * Real.exp (-z * ‖x‖)) =ᵐ[volume] 0
    rw [Lp.eq_zero_iff_ae_eq_zero]
    --> ⊢ ↑↑g =ᵐ[volume] 0
    filter_upwards [this, Measure.ae_ne volume 0] with x p q
    --> x : X;  p : ↑↑g x * √‖x‖⁻¹ * Real.exp (-z * ‖x‖) = 0 x;  q : x ≠ 0  ⊢ ↑↑g x = 0 x
    simpa [q] using p
  obtain ⟨_, ⟨m, p, rfl⟩, q⟩ := (Submodule.dense_iff_topologicalClosure_eq_top.2 this).exists_dist_lt (LU v) (Real.sqrt_pos.2 he)
  --> m : N;  p : m ∈ ↑(⨆ n, Vn z n);  q : dist (LU v) (LU m) < √e
  obtain ⟨n, p⟩ := (Submodule.mem_iSup_of_directed _ (VnM z).directed_le).1 p
  --> n : ℕ;  p : m ∈ Vn z n
  exact ⟨n, m, p, by rwa [← LUn, ← Real.lt_sqrt (norm_nonneg _), map_sub, ← dist_eq_norm]⟩
lemma stO (d : ℕ) (v : N) (o : ∀ w ∈ Vn z d, UU v w = 0) : z*(d+1)*UU v v ≤ KK z v v := by
  have := hz.1
  --> this : 0 < z
  rw [← le_div_iff₀' (by positivity)]
  --> ⊢ (UU v) v ≤ ((KK z) v) v / (z * (↑d + 1))
  refine le_of_forall_pos_le_add fun e he => ?_
  --> e : ℝ;  he : 0 < e  ⊢ (UU v) v ≤ ((KK z) v) v / (z * (↑d + 1)) + e
  obtain ⟨n, m, a, b⟩ := stD z v he
  --> n : ℕ;  m : N;  a : m ∈ Vn z n;  b : (UU (v - m)) (v - m) < e
  obtain ⟨k, p, q⟩ := UP.proj (GsF z (d+n)) v
  --> k : N;  p : k ∈ Submodule.span ℝ (Gs z (d + n))
  --> q : ∀ w ∈ Submodule.span ℝ (Gs z (d + n)), (UU (v - k)) w = 0
  have c := stF z d (d+n) (by omega) k p fun w hw => by simpa [o w hw] using q w (VnM z (by omega) hw)
  --> c : z * (↑d + 1) * (UU k) k ≤ ((KK z) k) k
  have f := (Kpy z (d+n) (v := v-m) (m := k-m) (by rwa [sub_sub_sub_cancel_right]) (sub_mem p (VnM z (by omega) a))).2
  --> f : (UU (v - m)) (v - m) = (UU (k - m)) (k - m) + (UU (v - m - (k - m))) (v - m - (k - m))
  rw [sub_sub_sub_cancel_right] at f
  --> f : (UU (v - m)) (v - m) = (UU (k - m)) (k - m) + (UU (v - k)) (v - k)
  have g := Kpy z _ q p
  --> g : ((KK z) v) v = ((KK z) k) k + ((KK z) (v - k)) (v - k) ∧ (UU v) v = (UU k) k + (UU (v - k)) (v - k)
  have : UU k k ≤ KK z v v / (z*(d+1)) := by rw [le_div_iff₀' (by positivity)]; /-> ⊢ z * (↑d + 1) * (UU k) k ≤ ((KK z) v) v -/ linarith [(KP z).p (v-k)]
  linarith [UP.p (k-m)]
lemma sturm (d n : ℕ) (s : ℕ → N) (a : ∀ A j, dg A + j < d → j < 2 → ∃ i < n, ∃ c : ℝ, c • s i = sm z A j) (b : ∀ i < n, s i ∈ Vn z d)
    (g : ∀ c : ℕ → ℝ, ∑ i ∈ range n, c i^2 ≤ UU (∑ i ∈ range n, c i • s i) (∑ i ∈ range n, c i • s i)) (v : N) :
    z*(d+1)*(UU v v - ∑ i ∈ range n, UU v (s i)^2) ≤ KK z v v := by
  obtain ⟨m, p, q⟩ := UP.proj (GsF z d) v
  --> m : N;  p : m ∈ Submodule.span ℝ (Gs z d);  q : ∀ w ∈ Submodule.span ℝ (Gs z d), (UU (v - m)) w = 0
  have l : Vn z d ≤ Submodule.span ℝ (s '' (range n : Finset ℕ)) := Submodule.span_le.2 (by
    --> ⊢ Gs z d ⊆ ↑(Submodule.span ℝ (s '' ↑(range n)))
    rintro _ ⟨⟨A,j⟩, h, rfl⟩
    --> A : Mo;  j : ℕ;  h : (A, j) ∈ {p | dg p.1 + p.2 < d ∧ p.2 < 2}
    --> ⊢ (fun p => sm z p.1 p.2) (A, j) ∈ ↑(Submodule.span ℝ (s '' ↑(range n)))
    obtain ⟨i, h, c, e⟩ := a A j h.1 h.2
    --> i : ℕ;  h : i < n;  c : ℝ;  e : c • s i = sm z A j
    dsimp only; rw [← e]; /-> ⊢ c • s i ∈ ↑(Submodule.span ℝ (s '' ↑(range n))) -/ exact Submodule.smul_mem _ _ (Submodule.subset_span ⟨i, by simpa, rfl⟩))
  obtain ⟨c, hc⟩ := (Submodule.mem_span_image_finset_iff_exists_fun' ℝ).1 (l p)
  --> c : ℕ → ℝ;  hc : ∑ i ∈ range n, c i • s i = m
  have g := g c; rw [hc] at g
  --> g : ∑ i ∈ range n, c i ^ 2 ≤ (UU m) m
  have e : 2 * UU v m ≤ ∑ i ∈ range n, c i^2 + ∑ i ∈ range n, UU v (s i)^2 := by
    rw [← hc, ← sum_add_distrib]; bis; /-> ⊢ ∑ i ∈ range n, 2 * (c i * (UU v) (s i)) ≤ ∑ x ∈ range n, (c x ^ 2 + (UU v) (s x) ^ 2) -/ exact sum_le_sum fun i _ => by nlinarith [sq_nonneg (c i - UU v (s i))]
  have f := q m p; bil at f
  --> f : (UU v) m - (UU m) m = 0
  have k := Kpy z d q p
  --> k : ((KK z) v) v = ((KK z) m) m + ((KK z) (v - m)) (v - m) ∧ (UU v) v = (UU m) m + (UU (v - m)) (v - m)
  have := hz.1
  --> this : 0 < z
  grw [show UU v v - ∑ i ∈ range n, UU v (s i)^2 ≤ UU (v-m) (v-m) by linarith, stO z d _ q]
  --> ⊢ ((KK z) (v - m)) (v - m) ≤ ((KK z) v) v
  linarith [(KP z).p m]
end

end
section
abbrev Cf := Fin 8 → X
abbrev P8 := Equiv.Perm (Fin 8)
open Filter Topology
lemma Dcs {f : X → ℝ} (c : Continuous f) (h : HasCompactSupport f) : D 0 f := ⟨c.measurable, fun n => by
  --> ⊢ ∃ C, 0 ≤ C ∧ ∀ (x : X), x ≠ 0 → |f x| * ‖x‖ ^ (0 + n) ≤ C
  obtain ⟨C, k⟩ := (h.mul_right (f' := fun x => ‖x‖^n)).exists_bound_of_continuous (by fun_prop)
  --> C : ℝ;  k : ∀ (x : X), ‖(f * fun x => ‖x‖ ^ n) x‖ ≤ C
  exact ⟨C, (norm_nonneg _).trans (k 0), fun x _ => by simpa using k x⟩⟩
def Sm {V} [NormedAddCommGroup V] [NormedSpace ℝ V] (f : V → ℝ) : Prop := ContDiff ℝ (⊤:ℕ∞) f ∧ HasCompactSupport f
lemma Sm.d {V} [NormedAddCommGroup V] [NormedSpace ℝ V] {f : V → ℝ} (h : Sm f) : Differentiable ℝ f := h.1.differentiable (by simp)
lemma Sm.dc {V} [NormedAddCommGroup V] [NormedSpace ℝ V] {f : V → ℝ} (h : Sm f) (v : V) : Continuous fun x => fderiv ℝ f x v := (h.1.continuous_fderiv (by simp)).clm_apply continuous_const
def Sm.n {f : X → ℝ} (h : Sm f) : N := ⟨f, h.1.continuous, fun _ _ => h.1.contDiffAt, Dcs h.1.continuous h.2, fun _ => ⟨_, Dcs (h.dc _) (h.2.fderiv_apply ℝ _), fun x _ => hdF (h.d x)⟩⟩
@[simp] lemma Sm.n_f {f : X → ℝ} (h : Sm f) : h.n.f = f := rfl
structure Apx (s : ℕ → N) (a : N) : Prop where
  sm : ∀ n, Sm (s n).f
  b : ∀ n x, |(s n).f x| ≤ |a.f x|
  g : ∀ i, ∃ g, D 1 g ∧ ∀ n x, x ≠ 0 → |(dd i (s n)).f x| ≤ g x
  e : ∀ x, x ≠ 0 → ∀ᶠ n in atTop, (s n).f x = a.f x ∧ ∀ i, (dd i (s n)).f x = (dd i a).f x
lemma dd_fd (i) (a : N) {x : X} (e : x ≠ 0) : (dd i a).f x = fderiv ℝ a.f x (E3 i) := HasDerivAt.unique (ddH i a e) (hdF ((a.n.s x e).differentiableAt (by simp)))
lemma exApx (a : N) : ∃ s, Apx s a := by
  let t : ContDiffBump (0:X) := ⟨1, 2, by norm_num, by norm_num⟩
  have ts : Sm t := ⟨t.contDiff, t.hasCompactSupport⟩
  have tc (c : ℝ) : ContDiff ℝ (⊤:ℕ∞) fun x : X => t (c • x) := ts.1.comp (by fun_prop)
  have S (n : ℕ) : Sm fun x => (t ((n+1:ℝ)⁻¹ • x) - t ((n+1:ℝ) • x)) * a.f x := by
    refine ⟨contDiff_iff_contDiffAt.2 fun x => ?_, ((ts.2.comp_smul (by positivity)).sub (ts.2.comp_smul (by positivity))).mul_right⟩
    --> x : X  ⊢ ContDiffAt ℝ (↑⊤) (fun x => (↑t ((↑n + 1)⁻¹ • x) - ↑t ((↑n + 1) • x)) * a.f x) x
    by_cases e : x = 0
    --> e : x = 0
    · have k (c : ℝ) : ∀ᶠ y in 𝓝 x, t (c • y) = 1 := (Continuous.tendsto' (f := fun y : X => c • y) (by fun_prop) x 0 (by simp [e])).eventually t.eventuallyEq_one
      refine (contDiffAt_const (c := 0)).congr_of_eventuallyEq ?_
      --> ⊢ (fun x => (↑t ((↑n + 1)⁻¹ • x) - ↑t ((↑n + 1) • x)) * a.f x) =ᶠ[𝓝 x] fun x => 0
      filter_upwards [k (n+1), k (n+1)⁻¹] with y p q; /-> y : X;  p : ↑t ((↑n + 1) • y) = 1;  q : ↑t ((↑n + 1)⁻¹ • y) = 1  ⊢ (↑t ((↑n + 1)⁻¹ • y) - ↑t ((↑n + 1) • y)) * a.f y = 0 -/ simp [p, q]
    --> e : ¬x = 0
    · exact ((tc _).sub (tc _)).contDiffAt.mul (a.n.s x e)
  have B (x y) : |t x - t y| ≤ 1 := abs_le.2 ⟨by linarith [t.nonneg' x, t.le_one (x := y)], by linarith [t.nonneg' y, t.le_one (x := x)]⟩
  refine ⟨fun n => (S n).n, S, fun n x => by simp only [Sm.n_f, abs_mul]; grw [B, one_mul], fun i => ?_, fun x e => ?_⟩
  --> i : Fin 3  ⊢ ∃ g, D 1 g ∧ ∀ (n : ℕ) (x : X), x ≠ 0 → |((dd i) ⋯.n).f x| ≤ g x
  · obtain ⟨C, _, hC⟩ := (Dcs (ts.dc (E3 i)) (ts.2.fderiv_apply ℝ _)).2 1
    --> C : ℝ;  left✝ : 0 ≤ C;  hC : ∀ (x : X), x ≠ 0 → |(fderiv ℝ (↑t) x) (E3 i)| * ‖x‖ ^ (0 + 1) ≤ C
    refine ⟨_, (a.n.d.abs.ir.sm (2*C)).add (dd i a).d.abs, fun n x e => ?_⟩
    --> n : ℕ;  x : X;  e : x ≠ 0  ⊢ |((dd i) ⋯.n).f x| ≤ 2 * C * (‖x‖⁻¹ * |a.f x|) + |((dd i) a).f x|
    have k (c : ℝ) (h : 0 < c) : ∃ v, HD i x (fun x => t (c • x)) v ∧ |v| ≤ C * ‖x‖⁻¹ := by
      refine ⟨_, ((ts.d _).hasFDerivAt.comp x ((hasFDerivAt_id x).const_smul c)).hasLineDerivAt (E3 i), ?_⟩
      --> ⊢ |(fderiv ℝ (↑t) ((c • id) x) ∘SL (c • ContinuousLinearMap.id ℝ X)) (E3 i)| ≤ C * ‖x‖⁻¹
      have := hC (c • x) (by simp [e, h.ne'])
      --> this : |(fderiv ℝ (↑t) (c • x)) (E3 i)| * ‖c • x‖ ^ (0 + 1) ≤ C
      rw [le_mul_inv_iff₀ (norm_pos_iff.2 e)]; simp [norm_smul] at this ⊢; /-> this : |(fderiv ℝ (↑t) (c • x)) (E3 i)| * (|c| * ‖x‖) ≤ C  ⊢ |c| * |(fderiv ℝ (↑t) (c • x)) (E3 i)| * ‖x‖ ≤ C -/ linarith
    obtain ⟨u, p, q⟩ := k (n+1)⁻¹ (by positivity); obtain ⟨v, r, s⟩ := k (n+1) (by positivity)
    --> u : ℝ;  p : HD i x (fun x => ↑t ((↑n + 1)⁻¹ • x)) u;  q : |u| ≤ C * ‖x‖⁻¹;  v : ℝ
    --> r : HD i x (fun x => ↑t ((↑n + 1) • x)) v;  s : |v| ≤ C * ‖x‖⁻¹
    rw [HasDerivAt.unique (ddH i (S n).n e) ((p.sub r).mul (ddH i a e))]
    --> ⊢ |(u - v) * a.f x + (↑t ((↑n + 1)⁻¹ • x) - ↑t ((↑n + 1) • x)) * ((dd i) a).f x| ≤ …
    grw [abs_add_le, abs_mul, abs_mul, B, abs_sub, q, s]; /-> ⊢ (C * ‖x‖⁻¹ + C * ‖x‖⁻¹) * |a.f x| + 1 * |((dd i) a).f x| ≤ 2 * C * (‖x‖⁻¹ * |a.f x|) + |((dd i) a).f x| -/ linarith
  --> x : X;  e : x ≠ 0
  --> ⊢ ∀ᶠ (n : ℕ) in atTop, ⋯.n.f x = a.f x ∧ ∀ (i : Fin 3), ((dd i) ⋯.n).f x = ((dd i) a).f x
  · have p := norm_pos_iff.2 e
    --> p : 0 < ‖x‖
    filter_upwards [tendsto_natCast_atTop_atTop.eventually_gt_atTop ‖x‖, (tendsto_natCast_atTop_atTop.atTop_mul_const p).eventually_gt_atTop 2] with n q r
    --> n : ℕ;  q : ‖x‖ < ↑n;  r : 2 < ↑n * ‖x‖
    have : (S n).n.f =ᶠ[𝓝 x] a.f := by
      filter_upwards [(by fun_prop : ContinuousAt (fun y : X => ‖y‖) x).eventually_lt continuousAt_const q, continuousAt_const.eventually_lt (by fun_prop : ContinuousAt (fun y : X => n*‖y‖) x) r] with y q r
      --> y : X;  q : ‖y‖ < ↑n;  r : 2 < ↑n * ‖y‖  ⊢ ⋯.n.f y = a.f y
      have n0 : (0:ℝ) < n+1 := by positivity
      simp only [Sm.n_f]
      --> ⊢ (↑t ((↑n + 1)⁻¹ • y) - ↑t ((↑n + 1) • y)) * a.f y = a.f y
      rw [t.one_of_mem_closedBall, t.zero_of_le_dist]; /-> ⊢ (1 - 0) * a.f y = a.f y -/ simp
      --> ⊢ t.rOut ≤ dist ((↑n + 1) • y) 0
      · simp [t, norm_smul, abs_of_pos n0]; /-> ⊢ 2 ≤ (↑n + 1) * ‖y‖ -/ linarith [norm_nonneg y]
      --> ⊢ (↑n + 1)⁻¹ • y ∈ Metric.closedBall 0 t.rIn
      · simp [t, norm_smul, abs_of_pos n0]; field_simp; /-> ⊢ ‖y‖ ≤ ↑n + 1 -/ linarith
    exact ⟨this.eq_of_nhds, fun i => by rw [dd_fd _ _ e, dd_fd _ _ e, this.fderiv_eq]⟩
lemma HI.lim {α} [MeasurableSpace α] {μ : Measure α} {F : ℕ → α → ℝ} {f g : α → ℝ} {s : ℕ → ℝ} {a} (h : ∀ n, HI μ (F n) (s n)) (k : HI μ f a) (i : Integrable g μ) (b : ∀ n, ∀ᵐ x ∂μ, |F n x| ≤ g x) (e : ∀ᵐ x ∂μ, ∀ᶠ n in atTop, F n x = f x) : Tendsto s atTop (𝓝 a) := by
  simpa only [(h _).2, k.2] using tendsto_integral_of_dominated_convergence g (fun n => (h n).1.1) i b (e.mono fun _ => tendsto_nhds_of_eventually_eq)
section
variable {s t u v : ℕ → N} {a b c d : N}
lemma Apx.S (p : Apx s a) (q : Apx t b) : Tendsto (fun n => SS (s n) (t n)) atTop (𝓝 (SS a b)) :=
  HI.lim (fun _ => hS _ _) (hS a b) (hS a b).1.abs (fun n => off fun x _ => by simp only [abs_mul]; grw [p.b, q.b]) (off fun x e => by filter_upwards [p.e x e, q.e x e] with n p q; /-> n : ℕ;  p : (s n).f x = a.f x ∧ ∀ (i : Fin 3), ((dd i) (s n)).f x = ((dd i) a).f x;  q : (t n).f x = b.f x ∧ ∀ (i : Fin 3), ((dd i) (t n)).f x = ((dd i) b).f x  ⊢ (s n).f x * (t n).f x = a.f x * b.f x -/ rw [p.1, q.1])
lemma Apx.h (p : Apx s a) (q : Apx t b) : Tendsto (fun n => hh (s n) (t n)) atTop (𝓝 (hh a b)) := by
  simp only [hh_, TT_]
  --> ⊢ Tendsto (fun n => 1 / 2 * ∑ i, (ip ((dd i) (s n))) ((dd i) (t n)) - 24 * (UU (s n)) (t n)) atTop (𝓝 (1 / 2 * ∑ i, (ip ((dd i) a)) ((dd i) b) - 24 * (UU a) b))
  refine ((tendsto_finsetSum _ fun i _ => ?_).const_mul _).sub (.const_mul _ (HI.lim (fun _ => hU _ _) (hU a b) (hU a b).1.abs (fun n => off fun x _ => by simp only [abs_mul]; grw [p.b, q.b]) (off fun x e => by filter_upwards [p.e x e, q.e x e] with n p q; /-> x : X;  e : x ≠ 0;  n : ℕ;  p : (s n).f x = a.f x ∧ ∀ (i : Fin 3), ((dd i) (s n)).f x = ((dd i) a).f x;  q : (t n).f x = b.f x ∧ ∀ (i : Fin 3), ((dd i) (t n)).f x = ((dd i) b).f x  ⊢ (s n).f x * (t n).f x * ‖x‖⁻¹ = a.f x * b.f x * ‖x‖⁻¹ -/ rw [p.1, q.1])))
  --> i : Fin 3;  x✝ : i ∈ univ
  --> ⊢ Tendsto (fun n => (ip ((dd i) (s n))) ((dd i) (t n))) atTop (𝓝 ((ip ((dd i) a)) ((dd i) b)))
  obtain ⟨f, r, s⟩ := p.g i; obtain ⟨g, u, v⟩ := q.g i
  --> p : Apx s✝ a;  f : X → ℝ;  r : D 1 f;  s : ∀ (n : ℕ) (x : X), x ≠ 0 → |((dd i) (s✝ n)).f x| ≤ f x
  --> g : X → ℝ;  u : D 1 g;  v : ∀ (n : ℕ) (x : X), x ≠ 0 → |((dd i) (t n)).f x| ≤ g x
  --> ⊢ Tendsto (fun n => (ip ((dd i) (s✝ n))) ((dd i) (t n))) atTop (𝓝 ((ip ((dd i) a)) ((dd i) b)))
  exact HI.lim (fun _ => hip _ _) (hip _ _) (r.abs.mul u).int2 (fun n => off fun x e => by grw [abs_mul, (s n x e).trans (le_abs_self _), v n x e]) (off fun x e => by filter_upwards [p.e x e, q.e x e] with n p q; /-> x : X;  e : x ≠ 0;  n : ℕ;  p : (s✝ n).f x = a.f x ∧ ∀ (i : Fin 3), ((dd i) (s✝ n)).f x = ((dd i) a).f x;  q : (t n).f x = b.f x ∧ ∀ (i : Fin 3), ((dd i) (t n)).f x = ((dd i) b).f x  ⊢ ((dd i) (s✝ n)).f x * ((dd i) (t n)).f x = ((dd i) a).f x * ((dd i) b).f x -/ rw [p.2, q.2])
lemma Apx.V (p : Apx s a) (q : Apx t b) (r : Apx u c) (w : Apx v d) : Tendsto (fun n => V4 (s n) (t n) (u n) (v n)) atTop (𝓝 (V4 a b c d)) :=
  HI.lim (fun _ => hV ..) (hV ..) (hV a b c d).1.abs (fun n => .of_forall fun x => by simp only [abs_mul]; grw [p.b, q.b, r.b, w.b]) (off2.mono fun x e => by
    --> ⊢ ∀ᶠ (n : ℕ) in atTop, (s n).f x.1 * (u n).f x.1 * ((t n).f x.2 * (v n).f x.2) * ‖x.1 - x.2‖⁻¹ = a.f x.1 * c.f x.1 * (b.f x.2 * d.f x.2) * ‖x.1 - x.2‖⁻¹
    filter_upwards [p.e _ e.1, q.e _ e.2.1, r.e _ e.1, w.e _ e.2.1] with n p q r w; /-> n : ℕ;  p : (s n).f x.1 = a.f x.1 ∧ ∀ (i : Fin 3), ((dd i) (s n)).f x.1 = ((dd i) a).f x.1;  q : (t n).f x.2 = b.f x.2 ∧ ∀ (i : Fin 3), ((dd i) (t n)).f x.2 = ((dd i) b).f x.2;  r : (u n).f x.1 = c.f x.1 ∧ ∀ (i : Fin 3), ((dd i) (u n)).f x.1 = ((dd i) c).f x.1;  w : (v n).f x.2 = d.f x.2 ∧ ∀ (i : Fin 3), ((dd i) (v n)).f x.2 = ((dd i) d).f x.2 -/ rw [p.1, q.1, r.1, w.1])
end
lemma HI.mp {α β} [MeasurableSpace α] [MeasurableSpace β] {μ : Measure α} {ν : Measure β} {f a} (h : HI ν f a) {e : α ≃ᵐ β} (m : MeasurePreserving e μ ν) : HI μ (fun x => f (e x)) a := ⟨m.integrable_comp_of_integrable h.1, (m.integral_comp' f).trans h.2⟩
lemma HI.pi {n} {f : Fin n → X → ℝ} {a : Fin n → ℝ} (h : ∀ i, HI volume (f i) (a i)) : HI volume (fun x : Fin n → X => ∏ i, f i (x i)) (∏ i, a i) := …  -- left out, as it's much like another proof
lemma mpP (σ : P8) : MeasurePreserving (MeasurableEquiv.piCongrLeft (fun _ => X) σ).symm volume volume := (volume_measurePreserving_piCongrLeft _ σ).symm
lemma HI.two {g f a b} (h : HI v2 g a) (k : HI (volume : Measure (Fin 6 → X)) f b) (σ : P8) : HI volume (fun x : Cf => g (x (σ 0), x (σ 1)) * f fun i => x (σ i.succ.succ)) (a*b) :=
  ((((h.prod k).mp (measurePreserving_prodAssoc volume volume volume).symm).mp (e := (MeasurableEquiv.refl X).prodCongr (MeasurableEquiv.piFinSuccAbove (fun _ : Fin 7 => X) 0))
    ((MeasurePreserving.id volume).prod (volume_preserving_piFinSuccAbove (fun _ : Fin 7 => X) 0))).mp (volume_preserving_piFinSuccAbove (fun _ : Fin 8 => X) 0)).mp (mpP σ)
lemma prod2 (σ : P8) (f : Fin 8 → ℝ) : ∏ i, f i = f (σ 0) * f (σ 1) * ∏ i : Fin 6, f (σ i.succ.succ) := by
  rw [← Equiv.prod_comp σ, Fin.prod_univ_succ, Fin.prod_univ_succ, mul_assoc]; /-> ⊢ f (σ 0) * (f (σ (Fin.succ 0)) * ∏ i, f (σ i.succ.succ)) = f (σ 0) * (f (σ 1) * ∏ i, f (σ i.succ.succ)) -/ rfl
lemma exAll : ∃ s : Finset P8, ∀ σ, σ ∈ s := ⟨univ, mem_univ⟩
def All : Finset P8 := exAll.choose
@[simp] lemma memAll (σ) : σ ∈ All := exAll.choose_spec σ
def nG : ℝ := All.card
lemma nGp : 0 < nG := Nat.cast_pos.2 (card_pos.2 ⟨1, memAll _⟩)
def av (f : P8 → ℝ) : ℝ := nG⁻¹ * ∑ σ ∈ All, f σ
@[simp] lemma av_c (c : ℝ) : av (fun _ => c) = c := by rw [av, sum_const, nsmul_eq_mul]; /-> ⊢ nG⁻¹ * (↑(#All) * c) = c -/ exact inv_mul_cancel_left₀ nGp.ne' c
lemma av_r (τ : P8) (f : P8 → ℝ) : av (fun σ => f (σ*τ)) = av f := by unfold av; congr 1; /-> ⊢ ∑ σ ∈ All, (fun σ => f (σ * τ)) σ = ∑ σ ∈ All, f σ -/ exact sum_equiv (Equiv.mulRight τ) (by simp) fun _ _ => rfl
lemma av_l (τ : P8) (f : P8 → ℝ) : av (fun σ => f (τ*σ)) = av f := by unfold av; congr 1; /-> ⊢ ∑ σ ∈ All, (fun σ => f (τ * σ)) σ = ∑ σ ∈ All, f σ -/ exact sum_equiv (Equiv.mulLeft τ) (by simp) fun _ _ => rfl
lemma av_s {ι} (s : Finset ι) (f : ι → P8 → ℝ) : av (fun σ => ∑ i ∈ s, f i σ) = ∑ i ∈ s, av (f i) := by simp only [av, mul_sum]; /-> ⊢ ∑ x ∈ All, ∑ i ∈ s, nG⁻¹ * f i x = ∑ i ∈ s, ∑ i_1 ∈ All, nG⁻¹ * f i i_1 -/ exact sum_comm
lemma av_m (c : ℝ) (f : P8 → ℝ) : av (fun σ => c * f σ) = c * av f := by simp only [av, ← mul_sum]; /-> ⊢ nG⁻¹ * (c * ∑ i ∈ All, f i) = c * (nG⁻¹ * ∑ i ∈ All, f i) -/ ring
lemma av_a (f g : P8 → ℝ) : av (fun σ => f σ + g σ) = av f + av g := by simp only [av, sum_add_distrib]; /-> ⊢ nG⁻¹ * (∑ x ∈ All, f x + ∑ x ∈ All, g x) = nG⁻¹ * ∑ x ∈ All, f x + nG⁻¹ * ∑ x ∈ All, g x -/ ring
lemma HI.avg {f : P8 → Cf → ℝ} {a} (h : ∀ σ, HI volume (f σ) (a σ)) : HI volume (fun x => av fun σ => f σ x) (av a) := (HI.sum _ fun σ _ => h σ).mul _
lemma av1 (f : Fin 8 → ℝ) : ∑ i, f i = 8 * av fun σ => f (σ 0) := by
  have k (i) : av (fun σ => f (σ i)) = av fun σ => f (σ 0) := by simpa using av_r (.swap 0 i) fun σ => f (σ 0)
  simpa [k, Equiv.sum_comp] using av_s univ fun i σ => f (σ i)
lemma av2 (f : Fin 8 → Fin 8 → ℝ) (z : ∀ i, f i i = 0) : ∑ i, ∑ j, f i j = 56 * av fun σ => f (σ 0) (σ 1) := by
  have k (i : Fin 7) : av (fun σ => f (σ 0) (σ i.succ)) = av fun σ => f (σ 0) (σ 1) := by simpa [Equiv.swap_apply_of_ne_of_ne, (Fin.succ_ne_zero i).symm] using av_r (.swap 1 i.succ) fun σ => f (σ 0) (σ 1)
  have := av_s univ fun i σ => f (σ 0) (σ i)
  --> this : (av fun σ => ∑ i, f (σ 0) (σ i)) = ∑ i, av fun σ => f (σ 0) (σ i)
  simp only [Equiv.sum_comp] at this
  --> this : (av fun σ => ∑ i, f (σ 0) i) = ∑ i, av fun σ => f (σ 0) (σ i)
  rw [av1, this, Fin.sum_univ_succ]; simp [k, z]; /-> ⊢ 8 * (7 * av fun σ => f (σ 0) (σ 1)) = 56 * av fun σ => f (σ 0) (σ 1) -/ ring
abbrev Mol := molecule 8 4 nuclei
def Fo (x : Cf) : ℝ := ∑ i, Real.sinc (15*‖x i‖)
lemma potE (x : Cf) : Mol.potential x = av fun σ => -192 * ‖x (σ 0)‖⁻¹ + 28 * ‖x (σ 0) - x (σ 1)‖⁻¹ := by
  have a := av1 fun i => ‖x i‖⁻¹
  --> a : ∑ i, ‖x i‖⁻¹ = 8 * av fun σ => ‖x (σ 0)‖⁻¹
  have b := av2 (fun i j => ‖x i - x j‖⁻¹) (by simp)
  --> b : ∑ i, ∑ j, ‖x i - x j‖⁻¹ = 56 * av fun σ => ‖x (σ 0) - x (σ 1)‖⁻¹
  have c : ∑ i, ∑ j, ‖x i - x j‖⁻¹ = 2 * ∑ i, ∑ j ∈ Iio i, ‖x i - x j‖⁻¹ := by
    simp only [← filter_gt_eq_Iio, sum_filter, two_mul]
    --> ⊢ ∑ i, ∑ j, ‖x i - x j‖⁻¹ = (∑ x_1, ∑ a, if a < x_1 then ‖x x_1 - x a‖⁻¹ else 0) + ∑ x_1, ∑ a, if a < x_1 then ‖x x_1 - x a‖⁻¹ else 0
    conv_rhs => arg 2; rw [sum_comm]
    --> ⊢ ∑ i, ∑ j, ‖x i - x j‖⁻¹ = … + ∑ y, ∑ x_1, if y < x_1 then ‖x x_1 - x y‖⁻¹ else 0
    simp only [← sum_add_distrib]
    --> ⊢ ∑ i, ∑ j, ‖x i - x j‖⁻¹ = ∑ x_1, ∑ x_2, ((if x_2 < x_1 then ‖x x_1 - x x_2‖⁻¹ else 0) + if x_1 < x_2 then ‖x x_2 - x x_1‖⁻¹ else 0)
    refine sum_congr rfl fun i _ => sum_congr rfl fun j _ => ?_
    --> i : Fin 8;  x✝¹ : i ∈ univ;  j : Fin 8;  x✝ : j ∈ univ
    --> ⊢ ‖x i - x j‖⁻¹ = (if j < i then ‖x i - x j‖⁻¹ else 0) + if i < j then ‖x j - x i‖⁻¹ else 0
    rcases lt_trichotomy i j with h | h | h
    --> h : i < j
    · simp [h, h.not_gt, norm_sub_rev]
    --> h : i = j
    · simp [h]
    --> h : j < i
    · simp [h, h.not_gt]
  have z : (!₂[0,0,0] : X) = 0 := by ext i; /-> i : Fin 3  ⊢ !₂[0, 0, 0].ofLp i = WithLp.ofLp 0 i -/ fin_cases i <;> rfl
  rw [av_a, av_m, av_m]
  --> ⊢ Mol.potential x = (-192 * av fun σ => ‖x (σ 0)‖⁻¹) + 28 * av fun σ => ‖x (σ 0) - x (σ 1)‖⁻¹
  simp [molecule, coulomb, nuclei, nuclearRepulsion, z, div_eq_mul_inv, ← mul_sum]; /-> ⊢ ∑ x_1, ∑ x_2 < x_1, ‖x x_1 - x x_2‖⁻¹ - 24 * ∑ i, ‖x i‖⁻¹ = -(192 * av fun σ => ‖x (σ 0)‖⁻¹) + … -/ linarith
abbrev K4 := N → N → N → N → ℝ
def k1 (B : BF N) : K4 := fun p q a b => B p a * SS q b
def kH : K4 := fun p q a b => 8 * k1 hh p q a b + 28 * V4 p q a b
def ev (i : Fin 8) (k : Fin 3) : Cf := Pi.single i (E3 k)
lemma kinE (ψ : Cf → ℝ) (x) : kinetic Mol.mass ψ x = ∑ i, ∑ k, fderiv ℝ ψ x (ev i k)^2/2 := by simp [kinetic, molecule, ev, E3]
section
variable {J : Type} [Fintype J] (φ : J → N) (c : (Fin 8 → J) → ℝ)
def wave (x : Cf) : ℝ := ∑ n, c n * ∏ i, (φ (n i)).f (x i)
def Kr (k : K4) (n m : Fin 8 → J) : ℝ := k (φ (n 0)) (φ (n 1)) (φ (m 0)) (φ (m 1)) * ∏ i : Fin 6, SS (φ (n i.succ.succ)) (φ (m i.succ.succ))
def Kf (k : K4) : ℝ := av fun σ => ∑ n, ∑ m, c n * c m * Kr φ k (n ∘ σ) (m ∘ σ)
lemma Kf_lin (a b : ℝ) (k l : K4) : Kf φ c (fun p q r s => a * k p q r s + b * l p q r s) = a * Kf φ c k + b * Kf φ c l := by
  simp only [Kf, ← av_m, ← av_a, mul_sum, ← sum_add_distrib, Kr]; congr 1; ext σ
  --> σ : P8  ⊢ (long)
  exact sum_congr rfl fun _ _ => sum_congr rfl fun _ _ => by ring
def wav (g : N → X → ℝ) (σ : P8) (x : Cf) : ℝ := ∑ n, c n * (g (φ (n (σ 0))) (x (σ 0)) * (φ (n (σ 1))).f (x (σ 1)) * ∏ i : Fin 6, (φ (n (σ i.succ.succ))).f (x (σ i.succ.succ)))
lemma wav_eq (σ x) : wave φ c x = wav φ c N.f σ x := by simp only [wave, wav, prod2 σ]
lemma hwav (g : N → X → ℝ) (w : X → X → ℝ) {k : K4} (h : ∀ p q a b, HI v2 (fun z => g p z.1 * g a z.1 * (q.f z.2 * b.f z.2) * w z.1 z.2) (k p q a b)) :
    HI volume (fun x => av fun σ => wav φ c g σ x^2 * w (x (σ 0)) (x (σ 1))) (Kf φ c k) :=
  HI.avg fun σ => (HI.sum _ fun n _ => HI.sum _ fun m _ => ((h ..).two (HI.pi fun _ => hS _ _) σ).mul _).cg fun x => by
    rw [wav, sq, sum_mul_sum]; simp only [sum_mul, prod_mul_distrib, Function.comp]
    exact sum_congr rfl fun _ _ => sum_congr rfl fun _ _ => by ring
lemma hwa (w : X → X → ℝ) {k : K4} (h : ∀ p q a b, HI v2 (fun z => p.f z.1 * a.f z.1 * (q.f z.2 * b.f z.2) * w z.1 z.2) (k p q a b)) :
    HI volume (fun x => (av fun σ => w (x (σ 0)) (x (σ 1))) * wave φ c x^2) (Kf φ c k) := (hwav φ c N.f w h).cg fun x => by simp only [← wav_eq, av_m]; /-> ⊢ (wave φ c x ^ 2 * av fun σ => w (x (σ 0)) (x (σ 1))) = (av fun σ => w (x (σ 0)) (x (σ 1))) * wave φ c x ^ 2 -/ ring
lemma wN : HI volume (fun x => wave φ c x^2) (Kf φ c (k1 SS)) := (hwa φ c (fun _ _ => 1) fun p q a b => ((hS p a).prod (hS q b)).cg (by simp)).cg (by simp)
lemma wF : HI volume (fun x => Fo x * wave φ c x^2) (8 * Kf φ c (k1 FF)) := ((hwa φ c (fun x _ => Real.sinc (15*‖x‖)) fun p q a b => ((hF p a).prod (hS q b)).cg fun _ => by ring).mul 8).cg fun x => by rw [Fo, av1, mul_assoc]
lemma wP : HI volume (fun x => Mol.potential x * wave φ c x^2) (Kf φ c fun p q a b => -192 * k1 UU p q a b + 28 * V4 p q a b) :=
  (hwa φ c (fun x y => -192*‖x‖⁻¹+28*‖x-y‖⁻¹) fun p q a b => ((((hU p a).prod (hS q b)).mul _).add ((hV p q a b).mul _)).cg fun _ => by ring).cg fun x => by rw [potE]
lemma wT (d : Differentiable ℝ (wave φ c)) : HI volume (kinetic Mol.mass (wave φ c)) (8 * Kf φ c (k1 TT)) := by
  refine ((((HI.sum univ fun k _ => hwav φ c (fun a => (dd k a).f) (fun _ _ => 1) fun p q a b => ((hip (dd k p) (dd k a)).prod (hS q b)).cg (by simp))).mul 4).val ?_).ae ?_
  --> ⊢ (4 * ∑ i, Kf φ c fun p q a b => (ip ((dd i) p)) ((dd i) a) * (SS q) b) = 8 * Kf φ c (k1 TT)
  · have a := fun k l => Kf_lin φ c 4 4 k l
    --> a : ∀ (k l : K4), (Kf φ c fun p q r s => 4 * k p q r s + 4 * l p q r s) = 4 * Kf φ c k + 4 * Kf φ c l
    have b := Kf_lin φ c 1 4
    --> b : ∀ (k l : K4), (Kf φ c fun p q r s => 1 * k p q r s + 4 * l p q r s) = 1 * Kf φ c k + 4 * Kf φ c l
    have e := Kf_lin φ c 8 0 (k1 TT) (k1 TT)
    --> e : (Kf φ c fun p q r s => 8 * k1 TT p q r s + 0 * k1 TT p q r s) = 8 * Kf φ c (k1 TT) + 0 * Kf φ c (k1 TT)
    simp only [one_mul, zero_mul, add_zero] at b e
    --> b : ∀ (k l : K4), (Kf φ c fun p q r s => k p q r s + 4 * l p q r s) = Kf φ c k + 4 * Kf φ c l
    --> e : (Kf φ c fun p q r s => 8 * k1 TT p q r s) = 8 * Kf φ c (k1 TT)
    rw [Fin.sum_univ_three, mul_add, mul_add, ← a, ← b, ← e]; congr 1; funext p q r s; simp only [k1, TT_, Fin.sum_univ_three]; /-> p q r s : N  ⊢ 4 * ((ip ((dd 0) p)) ((dd 0) r) * (SS q) s) + 4 * ((ip ((dd 1) p)) ((dd 1) r) * (SS q) s) + 4 * ((ip ((dd 2) p)) ((dd 2) r) * (SS q) s) = 8 * (1 / 2 * ((ip ((dd 0) p)) ((dd 0) r) + (ip ((dd 1) p)) ((dd 1) r) + (ip ((dd 2) p)) ((dd 2) r)) * (SS q) s) -/ ring
  --> ⊢ ∀ᵐ (x : Cf), (4 * ∑ i, av fun σ => wav φ c (fun a => ((dd i) a).f) σ x ^ 2 * 1) = kinetic Mol.mass (wave φ c) x
  filter_upwards [ae_all_iff.2 fun i => Measure.ae_eval_ne (fun _ : Fin 8 => (volume : Measure X)) i 0] with x e
  --> x : Cf;  e : ∀ (i : Fin 8), x i ≠ 0
  have K (σ : P8) (k) : fderiv ℝ (wave φ c) x (ev (σ 0) k) = wav φ c (fun a => (dd k a).f) σ x := by
    refine HasDerivAt.unique ((d x).hasFDerivAt.hasLineDerivAt _) ?_
    --> ⊢ HasDerivAt (fun t => wave φ c (x + t • ev (σ 0) k)) (wav φ c (fun a => ((dd k) a).f) σ x) 0
    simp [wav_eq φ c σ, wav, ev]
    --> ⊢ HasDerivAt (fun t => ∑ x_1, c x_1 * ((φ (x_1 (σ 0))).f (x (σ 0) + t • E3 k) * (φ (x_1 (σ 1))).f (x (σ 1)) * ∏ x_2, (φ (x_1 (σ x_2.succ.succ))).f (x (σ x_2.succ.succ)))) (∑ x_1, c x_1 * (((dd k) (φ (x_1 (σ 0)))).f (x (σ 0)) * (φ (x_1 (σ 1))).f (x (σ 1)) * ∏ x_2, (φ (x_1 (σ x_2.succ.succ))).f (x (σ x_2.succ.succ)))) 0
    exact HasDerivAt.fun_sum fun n _ => ((HasDerivAt.mul_const (ddH k _ (e _)) _).mul_const _).const_mul _
  rw [kinE, av1]; simp only [K, div_eq_inv_mul, av_s, av_m, ← mul_sum, mul_one]; /-> ⊢ (4 * ∑ x_1, av fun σ => wav φ c (fun a => ((dd x_1) a).f) σ x ^ 2) = 8 * (2⁻¹ * ∑ x_1, av fun σ => wav φ c (fun a => ((dd x_1) a).f) σ x ^ 2) -/ ring
lemma wH (d : Differentiable ℝ (wave φ c)) : Mol.energy (wave φ c) = Kf φ c kH := by
  refine ((wT φ c d).add (wP φ c)).2.trans ?_
  --> ⊢ (8 * Kf φ c (k1 TT) + Kf φ c fun p q a b => -192 * k1 UU p q a b + 28 * V4 p q a b) = Kf φ c kH
  rw [← one_mul (Kf φ c fun p q a b => _ + _), ← Kf_lin]; congr 1; funext p q r s; simp only [kH, k1, hh_]; /-> p q r s : N  ⊢ 8 * ((TT p) r * (SS q) s) + 1 * (-192 * ((UU p) r * (SS q) s) + 28 * V4 p q r s) = 8 * (((TT p) r - 24 * (UU p) r) * (SS q) s) + 28 * V4 p q r s -/ ring
def Pa : Prop := ∀ i j : Fin 8, i ≠ j → (i.val < 4 ↔ j.val < 4) → ∀ n, c (n ∘ Equiv.swap i j) = -c n
lemma sumP (σ : P8) (f : (Fin 8 → J) → ℝ) : ∑ n, f (n ∘ σ) = ∑ n, f n := Equiv.sum_comp (σ.symm.arrowCongr (.refl J)) f
lemma waveP (σ : P8) (x) : wave φ c (x ∘ σ) = wave φ (fun n => c (n ∘ σ)) x := by
  rw [wave, ← sumP σ]; /-> ⊢ ∑ n, c (n ∘ ⇑σ) * ∏ i, (φ ((n ∘ ⇑σ) i)).f ((x ∘ ⇑σ) i) = wave φ (fun n => c (n ∘ ⇑σ)) x -/ exact sum_congr rfl fun n _ => congrArg _ (Equiv.prod_comp σ fun i => (φ (n i)).f (x i))
lemma smProd {f : Fin 8 → X → ℝ} (h : ∀ i, Sm (f i)) : Sm fun x : Cf => ∏ i, f i (x i) :=
  ⟨contDiff_prod fun i _ => (h i).1.comp (by fun_prop), .intro (isCompact_univ_pi fun i => (h i).2) fun x hx => by
    --> ⊢ ∏ i, f i (x i) = 0
    obtain ⟨i, k⟩ : ∃ i, x i ∉ tsupport (f i) := by simpa using hx
    exact prod_eq_zero (mem_univ i) (image_eq_zero_of_notMem_tsupport k)⟩
def LB (E : ℝ) : Prop := ∀ ψ, Mol.IsState ψ → E ≤ Mol.energy ψ
lemma var1 {E} (h : LB E) (p : Pa c) : E * Kf φ c (k1 SS) ≤ Kf φ c kH := by
  have A (φ : J → N) (s : ∀ j, Sm (φ j).f) : E * Kf φ c (k1 SS) ≤ Kf φ c kH := by
    have S (c) : Sm (wave φ c) := ⟨ContDiff.sum fun n _ => contDiff_const.mul (smProd fun _ => s _).1, by
      --> p : Pa c✝  ⊢ HasCompactSupport (wave φ c)
      unfold wave; rw [← sum_fn]; /-> ⊢ HasCompactSupport (∑ c_1, fun x => c c_1 * ∏ i, (φ (c_1 i)).f (x i)) -/ exact sum_induction _ HasCompactSupport (fun _ _ => .add) .zero fun n _ => (smProd fun i => s (n i)).2.mul_left⟩
    rcases (show 0 ≤ Kf φ c (k1 SS) from (wN φ c).2 ▸ integral_nonneg fun _ => sq_nonneg _).eq_or_lt with z | z
    --> z : 0 = Kf φ c (k1 SS)
    · have a := (integral_eq_zero_iff_of_nonneg (fun _ => sq_nonneg _) (wN φ c).1).1 ((wN φ c).2.trans z.symm)
      --> a : (fun x => wave φ c x ^ 2) =ᵐ[volume] 0
      have : wave φ c = 0 := Measure.eq_of_ae_eq (a.mono fun _ h => by simpa using h) (S c).1.continuous continuous_const
      rw [← z, ← wH φ c (S c).d, this]; /-> ⊢ E * 0 ≤ Mol.energy 0 -/ simp [Particles.energy, kinetic]
    --> z : 0 < Kf φ c (k1 SS)
    have k (k) : Kf φ (fun n => √(Kf φ c (k1 SS))⁻¹ * c n) k = (Kf φ c (k1 SS))⁻¹ * Kf φ c k := by
      have := Real.sq_sqrt (inv_pos.2 z).le
      --> this : √(Kf φ c (k1 SS))⁻¹ ^ 2 = (Kf φ c (k1 SS))⁻¹
      generalize √(Kf φ c (k1 SS))⁻¹ = t at *
      --> t : ℝ;  this : t ^ 2 = (Kf φ c (k1 SS))⁻¹
      --> ⊢ Kf φ (fun n => t * c n) k = (Kf φ c (k1 SS))⁻¹ * Kf φ c k
      rw [← this]; simp only [Kf, ← av_m, mul_sum]; congr 1; ext σ
      --> σ : P8
      --> ⊢ ∑ x, ∑ x_1, t * c x * (t * c x_1) * Kr φ k (x ∘ ⇑σ) (x_1 ∘ ⇑σ) = ∑ x, ∑ i, t ^ 2 * (c x * c i * Kr φ k (x ∘ ⇑σ) (i ∘ ⇑σ))
      exact sum_congr rfl fun _ _ => sum_congr rfl fun _ _ => by ring
    rw [← le_inv_mul_iff₀' z, ← k, ← wH _ _ (S _).d]
    --> ⊢ E ≤ Mol.energy (wave φ fun n => √(Kf φ c (k1 SS))⁻¹ * c n)
    exact h _ ⟨(S _).1, (S _).2, fun i j a b x => by rw [waveP]; simp [wave, p i j a b], by rw [(wN _ _).2, k, inv_mul_cancel₀ z.ne']⟩
  choose s q using fun j => exApx (φ j)
  --> s : J → ℕ → N;  q : ∀ (j : J), Apx (s j) (φ j)
  have S := fun a b => (q a).S (q b)
  --> S : ∀ (a b : J), Tendsto (fun n => (SS (s a n)) (s b n)) atTop (𝓝 ((SS (φ a)) (φ b)))
  have T (k : K4) (h : ∀ a b c d, Tendsto (fun n => k (s a n) (s b n) (s c n) (s d n)) atTop (𝓝 (k (φ a) (φ b) (φ c) (φ d)))) : Tendsto (fun n => Kf (fun j => s j n) c k) atTop (𝓝 (Kf φ c k)) :=
    .const_mul _ (tendsto_finsetSum _ fun _ _ => tendsto_finsetSum _ fun _ _ => tendsto_finsetSum _ fun _ _ => .const_mul _ ((h _ _ _ _).mul (tendsto_finsetProd _ fun _ _ => S _ _)))
  exact le_of_tendsto_of_tendsto' ((T _ fun _ _ _ _ => (S _ _).mul (S _ _)).const_mul E) (T _ fun _ _ _ _ => ((((q _).h (q _)).mul (S _ _)).const_mul _).add (((q _).V (q _) (q _) (q _)).const_mul _)) fun n => A _ fun j => (q j).sm n
open Classical in
def ON : Prop := ∀ p q, SS (φ p) (φ q) = if p = q then 1 else 0
lemma coefW (o : ON φ) (m : Fin 8 → J) : ∫ x, wave φ c x * ∏ i, (φ (m i)).f (x i) = c m := by
  classical
  refine (((HI.sum univ fun (n : Fin 8 → J) _ => (HI.pi fun i => hS (φ (n i)) (φ (m i))).mul (c n)).cg fun x => ?_).val ?_).2
  --> x : Fin 8 → X
  --> ⊢ ∑ i, c i * ∏ i_1, (φ (i i_1)).f (x i_1) * (φ (m i_1)).f (x i_1) = wave φ c x * ∏ i, (φ (m i)).f (x i)
  · simp only [wave, sum_mul, prod_mul_distrib, mul_assoc]
  --> ⊢ ∑ i, c i * ∏ i_1, (SS (φ (i i_1))) (φ (m i_1)) = c m
  · simp [o _ _, prod_ite_zero, ← funext_iff]
lemma paW (o : ON φ) (p : Pauli 4 (wave φ c)) : Pa c := fun i j a b n => by
  --> ⊢ c (n ∘ ⇑(Equiv.swap i j)) = -c n
  rw [← coefW φ (fun n => c (n ∘ Equiv.swap i j)) o n, ← coefW φ c o n]; /-> ⊢ ∫ (x : Cf), wave φ (fun n => c (n ∘ ⇑(Equiv.swap i j))) x * ∏ i, (φ (n i)).f (x i) = -∫ (x : Cf), wave φ c x * ∏ i, (φ (n i)).f (x i) -/ simp [← waveP, p i j a b, integral_neg]
end
def Ex : Submodule ℝ C(Cf, ℝ) := Submodule.span ℝ (Set.range fun L : Cf →L[ℝ] ℝ => ⟨fun x => Real.exp (L x), by fun_prop⟩)
lemma exQ {r : Cf → ℝ} (c : Continuous r) (s : ∀ (σ : P8) x, r (x ∘ σ) = r x) (R : ℝ) {e : ℝ} (he : 0 < e) : ∃ q ∈ Ex, (∀ (σ : P8) x, q (x ∘ σ) = q x) ∧ ∀ x, ‖x‖ ≤ R → |q x - r x| ≤ e := by
  have m : Ex * Ex ≤ Ex := by
    rw [Ex, Submodule.span_mul_span]; apply Submodule.span_mono
    --> ⊢ ((Set.range fun L => { toFun := fun x => Real.exp (L x), continuous_toFun := ⋯ }) * Set.range fun L => { toFun := fun x => Real.exp (L x), continuous_toFun := ⋯ }) ⊆ Set.range fun L => { toFun := fun x => Real.exp (L x), continuous_toFun := ⋯ }
    rintro _ ⟨_, ⟨a, rfl⟩, _, ⟨b, rfl⟩, rfl⟩; /-> a b : Cf →L[ℝ] ℝ  ⊢ (fun x1 x2 => x1 * x2) ((fun L => …) a) ((fun L => …) b) ∈ … -/ exact ⟨a+b, by ext; /-> a✝ : Cf  ⊢ (… (a + b)) a✝ = ((fun x1 x2 => x1 * x2) (… a) ((fun L => …) b)) a✝ -/ simp [Real.exp_add]⟩
  obtain ⟨q, a, b⟩ := ContinuousMap.exists_mem_subalgebra_near_continuous_of_isCompact_of_separatesPoints (A := Ex.toSubalgebra (Submodule.subset_span ⟨0, by ext; simp⟩) fun _ _ a b => m (Submodule.mul_mem_mul a b)) (fun x y h => by
    --> x y : Cf;  h : x ≠ y  ⊢ ∃ f ∈ (fun f => ⇑f) '' ↑(Ex.toSubalgebra ⋯ ⋯), f x ≠ f y
    obtain ⟨L, k⟩ := SeparatingDual.exists_separating_of_ne (R := ℝ) h
    --> L : StrongDual ℝ Cf;  k : L x ≠ L y
    exact ⟨_, ⟨_, Submodule.subset_span ⟨L, rfl⟩, rfl⟩, by simpa⟩) ⟨r, c⟩ (isCompact_closedBall 0 R) he
  --> q : C(Cf, ℝ);  a : q ∈ Ex.toSubalgebra ⋯ ⋯
  --> b : ∀ x ∈ Metric.closedBall 0 R, ‖q x - { toFun := r, continuous_toFun := c } x‖ < e
  refine ⟨nG⁻¹ • ∑ σ ∈ All, q.comp ⟨fun x => x ∘ σ, by fun_prop⟩, Submodule.smul_mem _ _ (sum_mem fun σ _ => ?_), fun τ x => ?_, fun x hx => ?_⟩
  --> σ : P8;  x✝ : σ ∈ All  ⊢ q.comp { toFun := fun x => x ∘ ⇑σ, continuous_toFun := ⋯ } ∈ Ex
  · clear b
    change q ∈ Ex at a
    induction a using Submodule.span_induction with
    --> ⊢ ContinuousMap.comp 0 { toFun := fun x => x ∘ ⇑σ, continuous_toFun := ⋯ } ∈ Ex
    | zero => exact zero_mem _
    --> hx✝ : x✝ ∈ Submodule.span ℝ (Set.range fun L => { toFun := fun x => Real.exp (L x), continuous_toFun := ⋯ })
    --> hy✝ : y✝ ∈ Submodule.span ℝ (Set.range fun L => { toFun := fun x => Real.exp (L x), continuous_toFun := ⋯ })
    --> a : x✝.comp { toFun := fun x => x ∘ ⇑σ, continuous_toFun := ⋯ } ∈ Ex
    --> b : y✝.comp { toFun := fun x => x ∘ ⇑σ, continuous_toFun := ⋯ } ∈ Ex
    --> ⊢ (x✝ + y✝).comp { toFun := fun x => x ∘ ⇑σ, continuous_toFun := ⋯ } ∈ Ex
    | add _ _ _ _ a b => exact add_mem a b
    --> t : ℝ
    --> hx✝ : x✝ ∈ Submodule.span ℝ (Set.range fun L => { toFun := fun x => Real.exp (L x), continuous_toFun := ⋯ })
    --> a : x✝.comp { toFun := fun x => x ∘ ⇑σ, continuous_toFun := ⋯ } ∈ Ex
    --> ⊢ (t • x✝).comp { toFun := fun x => x ∘ ⇑σ, continuous_toFun := ⋯ } ∈ Ex
    | smul t _ _ a => exact Submodule.smul_mem _ t a
    --> h : x✝ ∈ Set.range fun L => { toFun := fun x => Real.exp (L x), continuous_toFun := ⋯ }
    --> ⊢ x✝.comp { toFun := fun x => x ∘ ⇑σ, continuous_toFun := ⋯ } ∈ Ex
    | mem _ h => obtain ⟨L, rfl⟩ := h; /-> L : Cf →L[ℝ] ℝ  ⊢ ((fun L => { toFun := fun x => Real.exp (L x), continuous_toFun := ⋯ }) L).comp … ∈ Ex -/ exact Submodule.subset_span ⟨L.comp (.pi fun i => .proj (σ i)), rfl⟩
  --> τ : P8;  x : Fin 8 → X
  --> ⊢ (nG⁻¹ • ∑ σ ∈ All, q.comp { toFun := fun x => x ∘ ⇑σ, continuous_toFun := ⋯ }) (x ∘ ⇑τ) = (nG⁻¹ • ∑ σ ∈ All, q.comp { toFun := fun x => x ∘ ⇑σ, continuous_toFun := ⋯ }) x
  · simp only [ContinuousMap.smul_apply, ContinuousMap.sum_apply]; /-> ⊢ nG⁻¹ • ∑ i ∈ All, (q.comp { toFun := fun x => x ∘ ⇑i, continuous_toFun := ⋯ }) (x ∘ ⇑τ) = nG⁻¹ • ∑ i ∈ All, (q.comp { toFun := fun x => x ∘ ⇑i, continuous_toFun := ⋯ }) x -/ exact av_l τ fun σ => q (x ∘ σ)
  --> x : Cf;  hx : ‖x‖ ≤ R
  --> ⊢ |(nG⁻¹ • ∑ σ ∈ All, q.comp { toFun := fun x => x ∘ ⇑σ, continuous_toFun := ⋯ }) x - r x| ≤ e
  · simp only [ContinuousMap.smul_apply, ContinuousMap.sum_apply]
    --> ⊢ |nG⁻¹ • ∑ i ∈ All, (q.comp { toFun := fun x => x ∘ ⇑i, continuous_toFun := ⋯ }) x - r x| ≤ e
    change |av (fun σ => q (x ∘ σ)) - r x| ≤ e
    have := nGp
    --> this : 0 < nG
    rw [sub_eq_add_neg, ← av_c (-r x), ← av_a, ← av_c e, av, av, abs_mul, abs_of_pos (inv_pos.2 nGp)]
    --> ⊢ nG⁻¹ * |∑ σ ∈ All, (q (x ∘ ⇑σ) + -r x)| ≤ nG⁻¹ * ∑ σ ∈ All, e
    grw [abs_sum_le_sum_abs]; gcongr with σ
    --> σ : P8;  a✝ : σ ∈ All  ⊢ |q (x ∘ ⇑σ) + -r x| ≤ e
    rw [← s σ]; /-> ⊢ |q (x ∘ ⇑σ) + -r (x ∘ ⇑σ)| ≤ e -/ exact (b (x ∘ σ) (mem_closedBall_zero_iff.2 ((pi_norm_comp_le x σ).trans hx))).le
def cv (f q : Cf → ℝ) (x : Cf) : ℝ := ∫ y, f y * q (x-y)
lemma hcv {f q : Cf → ℝ} (a : Continuous f) (b : HasCompactSupport f) (c : Continuous q) (x) : HI volume (fun y => f y * q (x-y)) (cv f q x) := hi (Continuous.integrable_of_hasCompactSupport (by fun_prop) b.mul_right)
instance : (volume : Measure Cf).IsNegInvariant := by
  exact Measure.pi.isNegInvariant _
lemma cvE (f q) : cv f q = convolution q f (ContinuousLinearMap.lsmul ℝ ℝ) volume := by ext x; rw [convolution_eq_swap]; /-> x : Cf  ⊢ cv f q x = ∫ (t : Cf), ((ContinuousLinearMap.lsmul ℝ ℝ) (q (x - t))) (f t) -/ simp [cv, mul_comm]
lemma exQs (R : ℝ) : ∃ q : ℕ → C(Cf, ℝ), (∀ n, q n ∈ Ex ∧ ∀ (σ : P8) x, q n (x ∘ σ) = q n x) ∧ ∀ f : Cf → ℝ, Continuous f → (∀ x, f x ≠ 0 → ‖x‖ ≤ R) →
    ∃ C, ∀ x, ‖x‖ ≤ R → (∀ n, |cv f (q n) x| ≤ C) ∧ Tendsto (fun n => cv f (q n) x) atTop (𝓝 (f x)) := by
  have np (n : ℕ) : (0:ℝ) < 1/(n+1) := by positivity
  have A (e : ℝ) (he : 0 < e) : ∃ r : Cf → ℝ, Continuous r ∧ (∀ (σ : P8) x, r (x ∘ σ) = r x) ∧ (∀ x, 0 ≤ r x) ∧ HI volume r 1 ∧ Function.support r ⊆ Metric.ball 0 e := by
    have c : Continuous fun x : Cf => max 0 (e-‖x‖) := by fun_prop
    have s : HasCompactSupport fun x : Cf => max 0 (e-‖x‖) := .intro (isCompact_closedBall 0 e) fun x h => by simp at h ⊢; /-> x : Cf;  h : e < ‖x‖  ⊢ e ≤ ‖x‖ -/ exact h.le
    have p := c.integral_pos_of_hasCompactSupport_nonneg_nonzero (μ := volume) s (fun _ => le_max_left _ _) (x := 0) (by simpa)
    --> p : 0 < ∫ (x : Cf), max 0 (e - ‖x‖)
    refine ⟨_, by fun_prop, fun σ x => ?_, fun _ => by positivity, ((hi (c.integrable_of_hasCompactSupport s)).mul _).val (inv_mul_cancel₀ p.ne'), fun x h => by simpa using right_ne_zero_of_mul h⟩
    --> σ : P8;  x : Fin 8 → X
    --> ⊢ (∫ (x : Cf), max 0 (e - ‖x‖) ∂volume)⁻¹ * max 0 (e - ‖x ∘ ⇑σ‖) = (∫ (x : Cf), max 0 (e - ‖x‖) ∂volume)⁻¹ * max 0 (e - ‖x‖)
    rw [le_antisymm (pi_norm_comp_le x σ) (by simpa [Function.comp_def] using pi_norm_comp_le (x ∘ σ) σ.symm)]
  choose r rc rs rp ri ru using fun n => A _ (np n)
  --> r : ℕ → Cf → ℝ;  rc : ∀ (n : ℕ), Continuous (r n)
  --> rs : ∀ (n : ℕ) (σ : P8) (x : Fin 8 → X), r n (x ∘ ⇑σ) = r n x;  rp : ∀ (n : ℕ) (x : Cf), 0 ≤ r n x
  --> ri : ∀ (n : ℕ), HI volume (r n) 1
  --> ru : ∀ (n : ℕ), Function.support (r n) ⊆ Metric.ball 0 (1 / (↑n + 1))
  choose q a b c using fun n => exQ (rc n) (rs n) (R+R) (np n)
  --> q : ℕ → C(Cf, ℝ);  a : ∀ (n : ℕ), q n ∈ Ex
  --> b : ∀ (n : ℕ) (σ : P8) (x : Fin 8 → X), (q n) (x ∘ ⇑σ) = (q n) x
  --> c : ∀ (n : ℕ) (x : Cf), ‖x‖ ≤ R + R → |(q n) x - r n x| ≤ 1 / (↑n + 1)
  refine ⟨q, fun n => ⟨a n, b n⟩, fun f fc fs => ?_⟩
  --> f : Cf → ℝ;  fc : Continuous f;  fs : ∀ (x : Cf), f x ≠ 0 → ‖x‖ ≤ R
  have cs : HasCompactSupport f := .intro (isCompact_closedBall 0 R) fun x h => by_contra fun k => h (by simpa using fs x k)
  obtain ⟨C, hC⟩ := cs.exists_bound_of_continuous fc
  --> C : ℝ;  hC : ∀ (x : Cf), ‖f x‖ ≤ C
  refine ⟨(∫ y, |f y|) + C, fun x hx => ?_⟩
  --> x : Cf;  hx : ‖x‖ ≤ R
  --> ⊢ (∀ (n : ℕ), |cv f (⇑(q n)) x| ≤ (∫ (y : Cf), |f y|) + C) ∧ Tendsto (fun n => cv f (⇑(q n)) x) atTop (𝓝 (f x))
  have d (n) : |cv f (q n) x - cv f (r n) x| ≤ 1/(n+1) * ∫ y, |f y| := by
    rw [← ((hcv fc cs (q n).continuous x).sub (hcv fc cs (rc n) x)).2, ← integral_const_mul]
    --> ⊢ |∫ (x_1 : Cf), f x_1 * (q n) (x - x_1) - f x_1 * r n (x - x_1)| ≤ ∫ (a : Cf), 1 / (↑n + 1) * |f a|
    refine norm_integral_le_of_norm_le (G := ℝ) ((fc.integrable_of_hasCompactSupport cs).abs.const_mul _) (.of_forall fun y => ?_)
    --> y : Cf  ⊢ ‖f y * (q n) (x - y) - f y * r n (x - y)‖ ≤ 1 / (↑n + 1) * |f y|
    by_cases z : f y = 0
    --> z : f y = 0
    · simp [z]
    --> z : ¬f y = 0
    grw [← mul_sub, Real.norm_eq_abs, abs_mul, c n _ (norm_sub_le_of_le hx (fs y z)), mul_comm]
  refine ⟨fun n => ?_, ?_⟩
  --> n : ℕ  ⊢ |cv f (⇑(q n)) x| ≤ (∫ (y : Cf), |f y|) + C
  · have : |cv f (r n) x| ≤ C * 1 := by
      rw [cvE, ← ((ri n).mul C).2]
      --> ⊢ |MeasureTheory.convolution (r n) f (ContinuousLinearMap.lsmul ℝ ℝ) volume x| ≤ ∫ (x : Cf), C * r n x
      exact norm_integral_le_of_norm_le (G := ℝ) ((ri n).mul C).1 (.of_forall fun y => by simpa [abs_of_nonneg (rp n y), mul_comm] using mul_le_mul_of_nonneg_left (hC (x-y)) (rp n y))
    have e := (d n).trans (mul_le_of_le_one_left (by positivity) (div_le_one_of_le₀ (by simp) (by positivity)))
    --> e : |cv f (⇑(q n)) x - cv f (r n) x| ≤ ∫ (y : Cf), |f y|
    linarith [abs_sub_abs_le_abs_sub (cv f (q n) x) (cv f (r n) x)]
  --> ⊢ Tendsto (fun n => cv f (⇑(q n)) x) atTop (𝓝 (f x))
  have t := tendsto_one_div_add_atTop_nhds_zero_nat (𝕜 := ℝ)
  --> t : Tendsto (fun n => 1 / (↑n + 1)) atTop (𝓝 0)
  have u : Tendsto (fun n => cv f (r n) x) atTop (𝓝 (f x)) := by
    simp only [cvE]
    --> ⊢ Tendsto (fun n => MeasureTheory.convolution (r n) f (ContinuousLinearMap.lsmul ℝ ℝ) volume x) atTop (𝓝 (f x))
    exact convolution_tendsto_right (.of_forall rp) (.of_forall fun n => (ri n).2) (tendsto_smallSets_iff.2 fun s h => (t.eventually (eventually_ball_subset h)).mono fun n k => (ru n).trans k) (.of_forall fun _ => fc.aestronglyMeasurable) (fc.continuousAt.tendsto.comp tendsto_snd) tendsto_const_nhds
  simpa using (squeeze_zero_norm (E := ℝ) d (by simpa only [zero_mul] using t.mul_const (∫ y, |f y|))).add u
def Fi (f : Cf → ℝ) : Prop := ∃ s : Set N, s.Finite ∧ ∀ (J : Type) [Fintype J] (φ : J → N), s ⊆ Submodule.span ℝ (Set.range φ) → ∃ c, ∀ x, wave φ c x = f x
lemma fiCv {t : X → ℝ} (ts : Sm t) {ψ : Cf → ℝ} (s : Sm ψ) {q} (h : q ∈ Ex) : Fi fun x => (∏ i, t (x i)) * cv ψ q x := by
  have I := fun q : C(Cf, ℝ) => hcv s.1.continuous s.2 q.continuous
  --> I : ∀ (q : C(Cf, ℝ)) (x : Cf), HI volume (fun y => ψ y * q (x - y)) (cv ψ (⇑q) x)
  induction h using Submodule.span_induction with
  --> ⊢ Fi fun x => (∏ i, t (x i)) * cv ψ (⇑0) x
  | zero => exact ⟨∅, by simp, fun _ _ _ _ => ⟨0, by simp [wave, cv]⟩⟩
  | add p q _ _ a b =>
    --> p : C(Cf, ℝ)
    --> hx✝ : p ∈ Submodule.span ℝ (Set.range fun L => { toFun := fun x => Real.exp (L x), continuous_toFun := ⋯ })
    --> hy✝ : q ∈ Submodule.span ℝ (Set.range fun L => { toFun := fun x => Real.exp (L x), continuous_toFun := ⋯ })
    --> a : Fi fun x => (∏ i, t (x i)) * cv ψ (⇑p) x;  b : Fi fun x => (∏ i, t (x i)) * cv ψ (⇑q) x
    --> ⊢ Fi fun x => (∏ i, t (x i)) * cv ψ (⇑(p + q)) x
    obtain ⟨u, f, a⟩ := a; obtain ⟨v, g, b⟩ := b
    --> u : Set N;  f : u.Finite
    --> a : ∀ (J : Type) [inst : Fintype J] (φ : J → N), u ⊆ ↑(Submodule.span ℝ (Set.range φ)) → ∃ c, ∀ (x : Cf), wave φ c x = (fun x => (∏ i, t (x i)) * cv ψ (⇑p) x) x
    --> v : Set N;  g : v.Finite
    --> b : ∀ (J : Type) [inst : Fintype J] (φ : J → N), v ⊆ ↑(Submodule.span ℝ (Set.range φ)) → ∃ c, ∀ (x : Cf), wave φ c x = (fun x => (∏ i, t (x i)) * cv ψ (⇑q) x) x
    refine ⟨_, f.union g, fun J _ φ h => ?_⟩
    --> J : Type;  x✝ : Fintype J;  φ : J → N;  h : u ∪ v ⊆ ↑(Submodule.span ℝ (Set.range φ))
    --> ⊢ ∃ c, ∀ (x : Cf), wave φ c x = (fun x => (∏ i, t (x i)) * cv ψ (⇑(p + q)) x) x
    obtain ⟨c, a⟩ := a J φ (Set.subset_union_left.trans h); obtain ⟨d, b⟩ := b J φ (Set.subset_union_right.trans h)
    --> c : (Fin 8 → J) → ℝ;  a : ∀ (x : Cf), wave φ c x = (fun x => (∏ i, t (x i)) * cv ψ (⇑p) x) x
    --> d : (Fin 8 → J) → ℝ;  b : ∀ (x : Cf), wave φ d x = (fun x => (∏ i, t (x i)) * cv ψ (⇑q) x) x
    refine ⟨c+d, fun x => ?_⟩
    --> x : Cf  ⊢ wave φ (c + d) x = (fun x => (∏ i, t (x i)) * cv ψ (⇑(p + q)) x) x
    simp only [(I (p+q) x).eq ((I p x).add (I q x)) (by simp [mul_add]), mul_add, ← a, ← b]; /-> ⊢ wave φ (c + d) x = wave φ c x + wave φ d x -/ simp [wave, add_mul, sum_add_distrib]
  | smul r p _ a =>
    --> r : ℝ;  p : C(Cf, ℝ)
    --> hx✝ : p ∈ Submodule.span ℝ (Set.range fun L => { toFun := fun x => Real.exp (L x), continuous_toFun := ⋯ })
    --> a : Fi fun x => (∏ i, t (x i)) * cv ψ (⇑p) x  ⊢ Fi fun x => (∏ i, t (x i)) * cv ψ (⇑(r • p)) x
    obtain ⟨u, f, a⟩ := a
    --> u : Set N;  f : u.Finite
    --> a : ∀ (J : Type) [inst : Fintype J] (φ : J → N), u ⊆ ↑(Submodule.span ℝ (Set.range φ)) → ∃ c, ∀ (x : Cf), wave φ c x = (fun x => (∏ i, t (x i)) * cv ψ (⇑p) x) x
    refine ⟨_, f, fun J _ φ h => ?_⟩
    --> J : Type;  x✝ : Fintype J;  φ : J → N;  h : u ⊆ ↑(Submodule.span ℝ (Set.range φ))
    --> ⊢ ∃ c, ∀ (x : Cf), wave φ c x = (fun x => (∏ i, t (x i)) * cv ψ (⇑(r • p)) x) x
    obtain ⟨c, a⟩ := a J φ h
    --> c : (Fin 8 → J) → ℝ;  a : ∀ (x : Cf), wave φ c x = (fun x => (∏ i, t (x i)) * cv ψ (⇑p) x) x
    refine ⟨r•c, fun x => ?_⟩
    --> x : Cf  ⊢ wave φ (r • c) x = (fun x => (∏ i, t (x i)) * cv ψ (⇑(r • p)) x) x
    simp only [(I (r•p) x).eq ((I p x).mul r) (by simp [mul_left_comm]), mul_left_comm _ r, ← a]; /-> ⊢ wave φ (r • c) x = r * wave φ c x -/ simp [wave, mul_sum, mul_assoc]
  | mem _ h =>
    --> h : x✝ ∈ Set.range fun L => { toFun := fun x => Real.exp (L x), continuous_toFun := ⋯ }
    --> ⊢ Fi fun x => (∏ i, t (x i)) * cv ψ (⇑x✝) x
    obtain ⟨L, rfl⟩ := h
    --> L : Cf →L[ℝ] ℝ
    --> ⊢ Fi fun x => (∏ i, t (x i)) * cv ψ (⇑((fun L => { toFun := fun x => Real.exp (L x), continuous_toFun := ⋯ }) L)) x
    have S (i) : Sm fun x => t x * Real.exp (L (Pi.single i x)) := ⟨ts.1.mul (L.contDiff.comp (contDiff_single _ _ i)).exp, ts.2.mul_right⟩
    refine ⟨_, Set.finite_range fun i => (S i).n, fun J _ φ h => ?_⟩
    --> J : Type;  x✝ : Fintype J;  φ : J → N
    --> h : (Set.range fun i => ⋯.n) ⊆ ↑(Submodule.span ℝ (Set.range φ))
    --> ⊢ ∃ c, ∀ (x : Cf), wave φ c x = (fun x => …) x
    choose c e using fun i => (Submodule.mem_span_range_iff_exists_fun ℝ).1 (h ⟨i, rfl⟩)
    --> c : Fin 8 → J → ℝ;  e : ∀ (i : Fin 8), ∑ i_1, c i i_1 • φ i_1 = (fun i => ⋯.n) i
    refine ⟨fun n => (∫ y, ψ y / Real.exp (L y)) * ∏ i, c i (n i), fun x => ?_⟩
    --> x : Cf  ⊢ wave φ (fun n => (∫ (y : Cf), ψ y / Real.exp (L y)) * ∏ i, c i (n i)) x = …
    have e := fun i => congrArg (N.f · (x i)) (e i); simp at e
    --> e : ∀ (i : Fin 8), ∑ i_1, c i i_1 * (φ i_1).f (x i) = t (x i) * Real.exp (L (Pi.single i (x i)))
    simp only [wave, mul_assoc, ← mul_sum, ← prod_mul_distrib]
    --> ⊢ (∫ (y : Cf), ψ y / Real.exp (L y)) * ∑ i, ∏ x_1, c x_1 (i x_1) * (φ (i x_1)).f (x x_1) = (∏ i, t (x i)) * cv ψ (⇑…) x
    rw [← Fintype.prod_sum fun i j => c i j * (φ j).f (x i)]
    --> ⊢ (∫ (y : Cf), ψ y / Real.exp (L y)) * ∏ i, ∑ j, c i j * (φ j).f (x i) = …
    simp only [e, prod_mul_distrib, ← Real.exp_sum, ← map_sum, univ_sum_single, cv, ContinuousMap.coe_mk, map_sub, Real.exp_sub, mul_div_left_comm (ψ _), integral_const_mul]; /-> ⊢ (∫ (y : Cf), ψ y / Real.exp (L y)) * ((∏ x_1, t (x x_1)) * Real.exp (L x)) = (∏ x_1, t (x x_1)) * (Real.exp (L x) * ∫ (a : Cf), ψ a / Real.exp (L a)) -/ ring
lemma dense {ψ} (h : Mol.IsState ψ) : ∃ s : ℕ → Cf → ℝ, (∀ n, Fi (s n) ∧ Differentiable ℝ (s n) ∧ Pauli 4 (s n)) ∧ Tendsto (fun n => ∫ x, s n x^2) atTop (𝓝 1) ∧
    Tendsto (fun n => mean Fo (s n)) atTop (𝓝 (mean Fo ψ)) ∧ Tendsto (fun n => Mol.energy (s n)) atTop (𝓝 (Mol.energy ψ)) := by
  have S : Sm ψ := ⟨h.1, h.2.1⟩
  obtain ⟨R, R0, hR⟩ := S.2.isCompact.isBounded.exists_pos_norm_le
  --> R : ℝ;  R0 : R > 0;  hR : ∀ x ∈ tsupport ψ, ‖x‖ ≤ R
  let t : ContDiffBump (0:X) := ⟨R, R+1, R0, by simp⟩
  have ts : Sm t := ⟨t.contDiff, t.hasCompactSupport⟩
  let T : Cf → ℝ := fun x => ∏ i, t (x i)
  have Ts : Sm T := smProd fun _ => ts
  have T1 (x) : T x * ψ x = ψ x := by
    by_cases z : ψ x = 0
    --> z : ψ x = 0
    · simp [z]
    --> z : ¬ψ x = 0
    rw [show T x = 1 from prod_eq_one fun i _ => t.one_of_mem_closedBall (mem_closedBall_zero_iff.2 ((norm_le_pi_norm x i).trans (hR x (subset_tsupport _ z)))), one_mul]
  obtain ⟨R', R1, hR'⟩ := Ts.2.isCompact.isBounded.exists_pos_norm_le
  --> R' : ℝ;  R1 : R' > 0;  hR' : ∀ x ∈ tsupport T, ‖x‖ ≤ R'
  obtain ⟨q, a, b⟩ := exQs (R+R')
  --> q : ℕ → C(Cf, ℝ);  a : ∀ (n : ℕ), q n ∈ Ex ∧ ∀ (σ : P8) (x : Fin 8 → X), (q n) (x ∘ ⇑σ) = (q n) x
  --> b : ∀ (f : Cf → ℝ), Continuous f → (∀ (x : Cf), f x ≠ 0 → ‖x‖ ≤ R + R') → ∃ C, ∀ (x : Cf), ‖x‖ ≤ R + R' → (∀ (n : ℕ), |cv f (⇑(q n)) x| ≤ C) ∧ Tendsto (fun n => cv f (⇑(q n)) x) atTop (𝓝 (f x))
  have sup (f : Cf → ℝ) (v x) (z : fderiv ℝ f x v ≠ 0) : x ∈ tsupport f := by_contra fun k => z (by simp [fderiv_of_notMem_tsupport ℝ k])
  have M (f g : Cf → ℝ) (c : Continuous f) (u : ∀ x, f x ≠ 0 → x ∈ tsupport ψ) (v : ∀ x, g x ≠ 0 → x ∈ tsupport T) : ∃ C, ∀ x, (∀ n, |g x * cv f (q n) x| ≤ |g x| * C) ∧ Tendsto (fun n => g x * cv f (q n) x) atTop (𝓝 (g x * f x)) := by
    obtain ⟨C, k⟩ := b f c fun x z => by linarith [hR x (u x z)]
    --> C : ℝ
    --> k : ∀ (x : Cf), ‖x‖ ≤ R + R' → (∀ (n : ℕ), |cv f (⇑(q n)) x| ≤ C) ∧ Tendsto (fun n => cv f (⇑(q n)) x) atTop (𝓝 (f x))
    refine ⟨C, fun x => ?_⟩
    --> x : Cf
    by_cases z : g x = 0
    --> z : g x = 0
    · simp [z]
    --> z : ¬g x = 0
    have := k x (by linarith [hR' x (v x z)])
    --> this : (∀ (n : ℕ), |cv f (⇑(q n)) x| ≤ C) ∧ Tendsto (fun n => cv f (⇑(q n)) x) atTop (𝓝 (f x))
    exact ⟨fun n => by grw [abs_mul, this.1 n], this.2.const_mul _⟩
  have G (n) : ContDiff ℝ (⊤:ℕ∞) (cv ψ (q n)) := cvE _ _ ▸ S.2.contDiff_convolution_right _ (q n).continuous.locallyIntegrable S.1
  have G' (n x v) : fderiv ℝ (cv ψ (q n)) x v = cv (fun x => fderiv ℝ ψ x v) (q n) x := by
    rw [cvE, cvE, (S.2.hasFDerivAt_convolution_right _ (q n).continuous.locallyIntegrable (S.1.of_le (by simp)) x).fderiv, convolution_precompR_apply _ (q n).continuous.locallyIntegrable (S.2.fderiv ℝ) (S.1.continuous_fderiv (by simp))]
  let s := fun n x => T x * cv ψ (q n) x
  have ss (n) : Sm (s n) := ⟨Ts.1.mul (G n), Ts.2.mul_right⟩
  let Cv := fun (F : (Cf → ℝ) → Cf → ℝ) => Integrable (F ψ) ∧ (∀ n, Integrable (F (s n))) ∧ Tendsto (fun n => ∫ x, F (s n) x) atTop (𝓝 (∫ x, F ψ x))
  have dc (F : (Cf → ℝ) → Cf → ℝ) (g) (i : Integrable g) (m : ∀ f, Sm f → Measurable (F f)) (b : ∀ x n, ‖F (s n) x‖ ≤ g x) (l : ∀ x, Tendsto (fun n => F (s n) x) atTop (𝓝 (F ψ x))) : Cv F :=
    ⟨i.mono' (m _ S).aestronglyMeasurable (.of_forall fun x => le_of_tendsto' (l x).norm (b x)), fun n => i.mono' (m _ (ss n)).aestronglyMeasurable (.of_forall (b · n)),
      tendsto_integral_of_dominated_convergence g (fun n => (m _ (ss n)).aestronglyMeasurable) i (fun n => .of_forall (b · n)) (.of_forall l)⟩
  have ad (F G) (p : Cv F) (q : Cv G) : Cv (F+G) := ⟨p.1.add q.1, fun n => (p.2.1 n).add (q.2.1 n), by simpa only [Pi.add_apply, integral_add p.1 q.1, integral_add (p.2.1 _) (q.2.1 _)] using p.2.2.add q.2.2⟩
  have Tw (x) : wave (fun _ : Unit => ts.n) 1 x = T x := by simp [wave, T]
  --> Tw : ∀ (x : Cf), wave (fun x => ts.n) 1 x = T x
  have W (w : Cf → ℝ) (m : Measurable w) (i : Integrable fun x => w x * wave (fun _ : Unit => ts.n) 1 x^2) : Cv fun f x => w x * f x^2 := by
    obtain ⟨C, k⟩ := M ψ T S.1.continuous (fun _ z => subset_tsupport _ z) fun _ z => subset_tsupport _ z
    --> C : ℝ
    --> k : ∀ (x : Cf), (∀ (n : ℕ), |T x * cv ψ (⇑(q n)) x| ≤ |T x| * C) ∧ Tendsto (fun n => T x * cv ψ (⇑(q n)) x) atTop (𝓝 (T x * ψ x))
    refine dc (fun f x => w x * f x^2) _ (i.abs.mul_const (C^2)) (fun f h => by have := h.1.continuous; fun_prop) (fun x n => ?_) fun x => (T1 x ▸ (k x).2).pow 2 |>.const_mul _
    --> x : Cf;  n : ℕ  ⊢ ‖w x * s n x ^ 2‖ ≤ |w x * wave (fun x => ts.n) 1 x ^ 2| * C ^ 2
    simp only [Real.norm_eq_abs, abs_mul, abs_pow, Tw]; grw [show |s n x| ≤ _ from (k x).1 n]; /-> ⊢ |w x| * (|T x| * C) ^ 2 ≤ |w x| * |T x| ^ 2 * C ^ 2 -/ exact le_of_eq (by ring)
  have K (v) : Cv fun f x => fderiv ℝ f x v^2/2 := by
    obtain ⟨C, k⟩ := M _ T (S.dc v) (sup _ v) fun _ z => subset_tsupport _ z
    --> C : ℝ
    --> k : ∀ (x : Cf), (∀ (n : ℕ), |T x * cv (fun x => (fderiv ℝ ψ x) v) (⇑(q n)) x| ≤ |T x| * C) ∧ Tendsto (fun n => T x * cv (fun x => (fderiv ℝ ψ x) v) (⇑(q n)) x) atTop (𝓝 (T x * (fderiv ℝ ψ x) v))
    obtain ⟨D, l⟩ := M ψ _ S.1.continuous (fun _ z => subset_tsupport _ z) (sup T v)
    --> D : ℝ
    --> l : ∀ (x : Cf), (∀ (n : ℕ), |(fderiv ℝ T x) v * cv ψ (⇑(q n)) x| ≤ |(fderiv ℝ T x) v| * D) ∧ Tendsto (fun n => (fderiv ℝ T x) v * cv ψ (⇑(q n)) x) atTop (𝓝 ((fderiv ℝ T x) v * ψ x))
    have e (n x) : fderiv ℝ (s n) x v = T x * cv (fun x => fderiv ℝ ψ x v) (q n) x + fderiv ℝ T x v * cv ψ (q n) x := by
      simp [s, fderiv_fun_mul (Ts.d x) ((G n).differentiable (by simp) x), G']; /-> ⊢ cv ψ (⇑(q n)) x * (fderiv ℝ T x) v = (fderiv ℝ T x) v * cv ψ (⇑(q n)) x -/ ring
    refine dc (fun f x => fderiv ℝ f x v^2/2) (fun x => (|T x| * C + |fderiv ℝ T x v| * D)^2/2) (Continuous.integrable_of_hasCompactSupport ((((Ts.1.continuous.abs.mul_const C).add ((Ts.dc v).abs.mul_const D)).pow 2).div_const 2) (.intro Ts.2 fun x z => by simp [fderiv_of_notMem_tsupport ℝ z, image_eq_zero_of_notMem_tsupport z])) (fun f h => (((h.dc v).pow 2).div_const 2).measurable) (fun x n => ?_) fun x => (Tendsto.pow ?_ 2).div_const 2
    --> x : Cf;  n : ℕ  ⊢ ‖(fderiv ℝ (s n) x) v ^ 2 / 2‖ ≤ (|T x| * C + |(fderiv ℝ T x) v| * D) ^ 2 / 2
    · simp only [Real.norm_eq_abs, abs_div, abs_pow, abs_two, e]; /-> ⊢ |T x * cv (fun x => (fderiv ℝ ψ x) v) (⇑(q n)) x + (fderiv ℝ T x) v * cv ψ (⇑(q n)) x| ^ 2 / 2 ≤ … -/ grw [(abs_add_le _ _).trans (add_le_add ((k x).1 n) ((l x).1 n))]
    --> x : Cf  ⊢ Tendsto (fun n => (fderiv ℝ (s n) x) v) atTop (𝓝 ((fderiv ℝ ψ x) v))
    · simp only [e]; convert (k x).2.add (l x).2 using 2
      --> ⊢ (fderiv ℝ ψ x) v = T x * (fderiv ℝ ψ x) v + (fderiv ℝ T x) v * ψ x
      conv_lhs => rw [← funext T1 (g := ψ), fderiv_fun_mul (Ts.d x) (S.d x)]
      --> ⊢ (T x • fderiv ℝ ψ x + ψ x • fderiv ℝ T x) v = T x * (fderiv ℝ ψ x) v + (fderiv ℝ T x) v * ψ x
      simp; /-> ⊢ ψ x * (fderiv ℝ T x) v = (fderiv ℝ T x) v * ψ x -/ ring
  have z : Cv 0 := ⟨integrable_zero _ _ _, fun _ => integrable_zero _ _ _, tendsto_const_nhds⟩
  refine ⟨s, fun n => ⟨fiCv ts S (a n).1, (ss n).d, fun i j u v x => ?_⟩, by simpa [h.2.2.2] using (W (fun _ => 1) (by fun_prop) ((wN _ _).mul 1).1).2.2, (W Fo (by unfold Fo; fun_prop) (wF _ _).1).2.2, ?_⟩
  --> n : ℕ;  i j : Fin 8;  u : i ≠ j;  v : ↑i < 4 ↔ ↑j < 4;  x : Fin 8 → X
  --> ⊢ s n (x ∘ ⇑(Equiv.swap i j)) = -s n x
  · simp only [s, ← mul_neg]; congr 1
    --> ⊢ T (x ∘ ⇑(Equiv.swap i j)) = T x
    · exact Equiv.prod_comp (.swap i j) fun i => t (x i)
    --> ⊢ cv ψ (⇑(q n)) (x ∘ ⇑(Equiv.swap i j)) = -cv ψ (⇑(q n)) x
    rw [cv, cv, ← (mpP (.swap i j)).integral_comp', ← integral_neg]; congr 1; ext y
    --> y : Fin 8 → X
    --> ⊢ ψ ((MeasurableEquiv.piCongrLeft (fun x => X) (Equiv.swap i j)).symm y) * (q n) (x ∘ ⇑(Equiv.swap i j) - (MeasurableEquiv.piCongrLeft (fun x => X) (Equiv.swap i j)).symm y) = -(ψ y * (q n) (x - y))
    rw [← neg_mul, ← h.2.2.1 i j u v y, ← (a n).2 (.swap i j) (x-y)]; /-> ⊢ … = ψ (y ∘ ⇑(Equiv.swap i j)) * (q n) ((x - y) ∘ ⇑(Equiv.swap i j)) -/ rfl
  --> ⊢ Tendsto (fun n => Mol.energy (s n)) atTop (𝓝 (Mol.energy ψ))
  · simpa only [Particles.energy, kinE, Pi.add_apply, Finset.sum_apply] using (ad (∑ i, ∑ k, fun f x => fderiv ℝ f x (ev i k)^2/2) (fun f x => Mol.potential x * f x^2) (sum_induction (s := univ) _ Cv ad z fun i _ => sum_induction (s := univ) _ Cv ad z fun k _ => K (ev i k)) (W Mol.potential (by rw [funext potE]; unfold av; fun_prop) (wP _ _).1)).2.2

end
section
def Ui (j n : ℕ) (p q : ℝ) : ℝ := if j = n then Real.log ((p+q)/q) else ((p+q)^j/(p+q)^n - q^j/q^n)/(j-n)
def TR (a n : ℕ) (p q : ℝ) : ℝ := n.factorial / p^(a+1) * ∑ j ∈ range (a+1), (-q)^(a-j) * a.choose j * Ui j n p q
lemma TRe (a n : ℕ) {p q : ℝ} (hp : 0 < p) (hq : 0 < q) : ∫ s in (0:ℝ)..1, s^a * (n.factorial / (p*s+q)^(n+1)) = TR a n p q := by
  have z : (0:ℝ) ∉ Set.uIcc q (p+q) := Set.notMem_uIcc_of_lt hq (by positivity)
  have u (j : ℕ) : ∫ x in q..p+q, x^(j-n-1:ℤ) = Ui j n p q := by
    unfold Ui; split_ifs with e
    --> e : j = n  ⊢ ∫ (x : ℝ) in q..p + q, x ^ (↑j - ↑n - 1) = Real.log ((p + q) / q)
    · simp [e, integral_inv z]
    --> e : ¬j = n
    --> ⊢ ∫ (x : ℝ) in q..p + q, x ^ (↑j - ↑n - 1) = ((p + q) ^ j / (p + q) ^ n - q ^ j / q ^ n) / (↑j - ↑n)
    · rw [integral_zpow (.inr ⟨by omega, z⟩)]; /-> ⊢ ((p + q) ^ (↑j - ↑n - 1 + 1) - q ^ (↑j - ↑n - 1 + 1)) / (↑(↑j - ↑n - 1) + 1) = … -/ simp [zpow_sub₀ hq.ne', zpow_sub₀ (add_pos hp hq).ne']
  have := intervalIntegral.integral_comp_mul_add (a := 0) (b := 1) (fun x => n.factorial / p^a * ∑ j ∈ range (a+1), (-q)^(a-j) * a.choose j * x^(j-n-1:ℤ)) hp.ne' q
  --> this : ∫ (x : ℝ) in 0..1, ↑n.factorial / p ^ a * ∑ j ∈ range (a + 1), (-q) ^ (a - j) * ↑(a.choose j) * (p * x + q) ^ (↑j - ↑n - 1) = p⁻¹ • ∫ (x : ℝ) in p * 0 + q..p * 1 + q, ↑n.factorial / p ^ a * ∑ j ∈ range (a + 1), (-q) ^ (a - j) * ↑(a.choose j) * x ^ (↑j - ↑n - 1)
  refine (intervalIntegral.integral_congr fun s hs => ?_).trans (this.trans ?_)
  --> s : ℝ;  hs : s ∈ Set.uIcc 0 1
  --> ⊢ … = ↑n.factorial / p ^ a * ∑ j ∈ range (a + 1), (-q) ^ (a - j) * ↑(a.choose j) * (p * s + q) ^ (↑j - ↑n - 1)
  · have s0 : 0 ≤ s := by simpa using hs.1
    have : p*s+q ≠ 0 := by positivity
    have e : s^a = ((p*s+q) + -q)^a/p^a := by simp [mul_pow, hp.ne']
    rw [e, add_pow _ _ a]; generalize p*s+q = x at *
    --> x : ℝ;  this : x ≠ 0;  e : s ^ a = (x + -q) ^ a / p ^ a
    --> ⊢ (∑ m ∈ range (a + 1), x ^ m * (-q) ^ (a - m) * ↑(a.choose m)) / p ^ a * (↑n.factorial / x ^ (n + 1)) = ↑n.factorial / p ^ a * ∑ j ∈ range (a + 1), (-q) ^ (a - j) * ↑(a.choose j) * x ^ (↑j - ↑n - 1)
    simp only [zpow_sub₀ this, zpow_natCast, zpow_one, sum_div, sum_mul, mul_sum]; /-> ⊢ ∑ i ∈ range (a + 1), x ^ i * (-q) ^ (a - i) * ↑(a.choose i) / p ^ a * (↑n.factorial / x ^ (n + 1)) = ∑ i ∈ range (a + 1), ↑n.factorial / p ^ a * ((-q) ^ (a - i) * ↑(a.choose i) * (x ^ i / x ^ n / x)) -/ exact sum_congr rfl fun _ _ => by ring
  --> ⊢ p⁻¹ • ∫ (x : ℝ) in p * 0 + q..p * 1 + q, ↑n.factorial / p ^ a * ∑ j ∈ range (a + 1), (-q) ^ (a - j) * ↑(a.choose j) * x ^ (↑j - ↑n - 1) = TR a n p q
  · rw [mul_zero, zero_add, mul_one, intervalIntegral.integral_const_mul, intervalIntegral.integral_finsetSum fun j _ => (intervalIntegral.intervalIntegrable_zpow (.inr z)).const_mul _]
    --> ⊢ p⁻¹ • (↑n.factorial / p ^ a * ∑ i ∈ range (a + 1), ∫ (x : ℝ) in q..p + q, (-q) ^ (a - i) * ↑(a.choose i) * x ^ (↑i - ↑n - 1)) = TR a n p q
    simp only [intervalIntegral.integral_const_mul, u, TR, smul_eq_mul]; /-> ⊢ p⁻¹ * (↑n.factorial / p ^ a * ∑ x ∈ range (a + 1), (-q) ^ (a - x) * ↑(a.choose x) * Ui x n p q) = ↑n.factorial / p ^ (a + 1) * ∑ j ∈ range (a + 1), (-q) ^ (a - j) * ↑(a.choose j) * Ui j n p q -/ ring
lemma cutI (f : ℝ → ℝ) {p : ℝ} (h : 0 < p) : ∫ r, (if r ≤ p then f r else 0) ∂vp = ∫ r in (0:ℝ)..p, f r := by
  rw [intervalIntegral.integral_of_le h.le, ← Set.Ioi_inter_Iic, ← setIntegral_indicator measurableSet_Iic]; /-> ⊢ ∫ (r : ℝ), if r ≤ p then f r else 0 ∂vp = ∫ (x : ℝ) in Set.Ioi 0, (Set.Iic p).indicator f x ∂volume -/ rfl
lemma pos2 : ∀ᵐ z ∂vp.prod vp, 0 < z.1 ∧ 0 < z.2 ∧ z.2 ≠ z.1 := by
  refine (Measure.ae_prod_iff_ae_ae (by measurability)).2 (pos fun x e => ?_)
  filter_upwards [pos fun _ h => h, Measure.ae_ne vp x] with y p q using ⟨e, p, q⟩
lemma hTR (a : ℕ) {n : ℕ} (hn : 1 ≤ n) {p q : ℝ} (hp : 0 < p) (hq : 0 < q) : HI (vp.prod vp) (fun z => z.1^n/z.1^(a+1) * Real.exp (-q*z.1) * if z.2 ≤ z.1 then z.2^a * Real.exp (-p*z.2) else 0) (TR a n p q) := by
  have i : Integrable (fun z : ℝ × ℝ => z.1^n/z.1^(a+1) * Real.exp (-q*z.1) * if z.2 ≤ z.1 then z.2^a * Real.exp (-p*z.2) else 0) (vp.prod vp) := by
    obtain ⟨n, rfl⟩ := Nat.exists_eq_add_of_le' hn
    --> hn : 1 ≤ n + 1
    --> ⊢ Integrable (fun z => z.1 ^ (n + 1) / z.1 ^ (a + 1) * Real.exp (-q * z.1) * …) (vp.prod vp)
    refine ((hiExp n hq).prod (hiExp 0 hp)).1.mono' (Measurable.mul (by fun_prop) (.ite (by measurability) (by fun_prop) (by fun_prop))).aestronglyMeasurable (pos2.mono fun z ⟨u, v, _⟩ => ?_)
    --> z : ℝ × ℝ;  x✝ : 0 < z.1 ∧ 0 < z.2 ∧ z.2 ≠ z.1;  u : 0 < z.1;  v : 0 < z.2;  right✝ : z.2 ≠ z.1
    --> ⊢ ‖…‖ ≤ z.1 ^ n * Real.exp (-q * z.1) * (z.2 ^ 0 * Real.exp (-p * z.2))
    rw [Real.norm_of_nonneg (by positivity)]; split_ifs with h
    --> h : z.2 ≤ z.1  ⊢ … * (z.2 ^ a * Real.exp (-p * z.2)) ≤ …
    · grw [pow_le_pow_left₀ v.le h a]; /-> ⊢ … * (z.1 ^ a * Real.exp (-p * z.2)) ≤ … -/ exact le_of_eq (by field_simp; /-> ⊢ z.1 ^ (n + 1) * z.1 ^ a = z.1 ^ (a + 1) * z.1 ^ n -/ ring)
    --> h : ¬z.2 ≤ z.1
    --> ⊢ z.1 ^ (n + 1) / z.1 ^ (a + 1) * Real.exp (-q * z.1) * 0 ≤ z.1 ^ n * Real.exp (-q * z.1) * (z.2 ^ 0 * Real.exp (-p * z.2))
    · rw [mul_zero]; /-> ⊢ 0 ≤ z.1 ^ n * Real.exp (-q * z.1) * (z.2 ^ 0 * Real.exp (-p * z.2)) -/ positivity
  refine ⟨i, ?_⟩
  --> ⊢ ∫ (x : ℝ × ℝ), x.1 ^ n / x.1 ^ (a + 1) * Real.exp (-q * x.1) * if x.2 ≤ x.1 then x.2 ^ a * Real.exp (-p * x.2) else 0 ∂vp.prod vp = TR a n p q
  have := intervalIntegral_integral_swap (μ := vp) (a := 0) (b := 1) (f := fun s r => s^a * (r^n * Real.exp (-(p*s+q)*r))) (by
    --> ⊢ Integrable (Function.uncurry fun s r => s ^ a * (r ^ n * Real.exp (-(p * s + q) * r))) ((volume.restrict (Set.uIoc 0 1)).prod vp)
    rw [Set.uIoc_of_le zero_le_one]
    --> ⊢ Integrable … ((volume.restrict (Set.Ioc 0 1)).prod vp)
    refine ((hiExp n hq).1.comp_snd _).mono' (Measurable.aestronglyMeasurable (by fun_prop)) ?_
    --> ⊢ ∀ᵐ (a_1 : ℝ × ℝ) ∂… (volume.restrict (Set.Ioi 0)), ‖Function.uncurry (fun s r => s ^ a * (r ^ n * Real.exp (-(p * s + q) * r))) a_1‖ ≤ a_1.2 ^ n * Real.exp (-q * a_1.2)
    rw [Measure.prod_restrict]; refine ae_restrict_of_forall_mem (measurableSet_Ioc.prod measurableSet_Ioi) ?_
    --> ⊢ ∀ x ∈ Set.Ioc 0 1 ×ˢ Set.Ioi 0, ‖Function.uncurry … x‖ ≤ x.2 ^ n * Real.exp (-q * x.2)
    rintro ⟨s, r⟩ ⟨⟨u : 0 < s, v : s ≤ 1⟩, w : 0 < r⟩
    --> s r : ℝ;  w : 0 < r;  u : 0 < s;  v : s ≤ 1
    --> ⊢ ‖Function.uncurry … (s, r)‖ ≤ (s, r).2 ^ n * Real.exp (-q * (s, r).2)
    simp only [Function.uncurry]; rw [Real.norm_of_nonneg (by positivity)]
    --> ⊢ s ^ a * (r ^ n * Real.exp (-(p * s + q) * r)) ≤ r ^ n * Real.exp (-q * r)
    grw [pow_le_one₀ u.le v, one_mul]; gcongr; /-> ⊢ q ≤ p * s + q -/ nlinarith)
  --> this : ∫ (x : ℝ) in 0..1, ∫ (y : ℝ), x ^ a * (y ^ n * Real.exp (-(p * x + q) * y)) ∂vp = ∫ (y : ℝ), ∫ (x : ℝ) in 0..1, x ^ a * (y ^ n * Real.exp (-(p * x + q) * y)) ∂vp
  rw [integral_prod _ i, ← TRe a n hp hq]
  --> ⊢ ∫ (x : ℝ), ∫ (y : ℝ), (x, y).1 ^ n / (x, y).1 ^ (a + 1) * Real.exp (-q * (x, y).1) * if (x, y).2 ≤ (x, y).1 then (x, y).2 ^ a * Real.exp (-p * (x, y).2) else 0 ∂vp ∂vp = ∫ (s : ℝ) in 0..1, s ^ a * (↑n.factorial / (p * s + q) ^ (n + 1))
  refine (integral_congr_ae (pos fun r hr => ?_)).trans (this.symm.trans (intervalIntegral.integral_congr fun s hs => ((hiExp n (by have : 0 ≤ s := (by simpa using hs.1); positivity)).mul _).2))
  --> r : ℝ;  hr : 0 < r
  --> ⊢ ∫ (y : ℝ), (r, y).1 ^ n / (r, y).1 ^ (a + 1) * Real.exp (-q * (r, y).1) * if (r, y).2 ≤ (r, y).1 then (r, y).2 ^ a * Real.exp (-p * (r, y).2) else 0 ∂vp = ∫ (x : ℝ) in 0..1, x ^ a * (r ^ n * Real.exp (-(p * x + q) * r))
  have e := intervalIntegral.smul_integral_comp_mul_left (a := 0) (b := 1) (fun x => x^a * Real.exp (-p*x)) r
  --> e : r • ∫ (x : ℝ) in 0..1, (r * x) ^ a * Real.exp (-p * (r * x)) = ∫ (x : ℝ) in r * 0..r * 1, x ^ a * Real.exp (-p * x)
  rw [mul_zero, mul_one] at e
  --> e : r • ∫ (x : ℝ) in 0..1, (r * x) ^ a * Real.exp (-p * (r * x)) = ∫ (x : ℝ) in 0..r, x ^ a * Real.exp (-p * x)
  simp only [integral_const_mul, cutI _ hr, ← e, smul_eq_mul, ← intervalIntegral.integral_const_mul]; congr 1; ext s
  --> s : ℝ
  --> ⊢ r ^ n / r ^ (a + 1) * Real.exp (-q * r) * (r * ((r * s) ^ a * Real.exp (-p * (r * s)))) = s ^ a * (r ^ n * Real.exp (-(p * s + q) * r))
  rw [show -(p*s+q)*r = -q*r + -p*(r*s) by ring, Real.exp_add]; field_simp; /-> ⊢ r * (r * s) ^ a = r ^ (a + 1) * s ^ a -/ ring
def SL (l n m : ℕ) (b : ℝ) : ℝ := TR (n+l) (n+m-1) 32 b + TR (m+l-1) (n+m-1) b 32
lemma hSL (l n m : ℕ) {b : ℝ} (hb : 0 < b) (u : 2 ≤ n+m) (v : 1 ≤ m+l) : HI vp (fun p => p^m/p * Real.exp (-b*p) * II l n p) (SL l n m b) := by
  have a := hTR (n+l) (n := n+m-1) (by omega) (p := 32) (by norm_num) hb
  --> a : HI (vp.prod vp) (fun z => z.1 ^ (n + m - 1) / z.1 ^ (n + l + 1) * Real.exp (-b * z.1) * if z.2 ≤ z.1 then z.2 ^ (n + l) * Real.exp (-32 * z.2) else 0) (TR (n + l) (n + m - 1) 32 b)
  have c := hTR (m+l-1) (n := n+m-1) (by omega) (q := 32) hb (by norm_num)
  --> c : HI (vp.prod vp) (fun z => z.1 ^ (n + m - 1) / z.1 ^ (m + l - 1 + 1) * Real.exp (-32 * z.1) * if z.2 ≤ z.1 then z.2 ^ (m + l - 1) * Real.exp (-b * z.2) else 0) (TR (m + l - 1) (n + m - 1) b 32)
  have d := (a.add ⟨c.1.swap, (integral_prod_swap _).trans c.2⟩).ae (g := fun z => z.1^m/z.1 * Real.exp (-b*z.1) * (z.2^n * Real.exp (-32*z.2) * kl l z.2 z.1)) (pos2.mono fun z ⟨p, q, e⟩ => by
    --> z : ℝ × ℝ;  x✝ : 0 < z.1 ∧ 0 < z.2 ∧ z.2 ≠ z.1;  p : 0 < z.1;  q : 0 < z.2;  e : z.2 ≠ z.1
    --> ⊢ (z.1 ^ (n + m - 1) / z.1 ^ (n + l + 1) * Real.exp (-b * z.1) * if z.2 ≤ z.1 then z.2 ^ (n + l) * Real.exp (-32 * z.2) else 0) + ((fun z => z.1 ^ (n + m - 1) / z.1 ^ (m + l - 1 + 1) * Real.exp (-32 * z.1) * if z.2 ≤ z.1 then z.2 ^ (m + l - 1) * Real.exp (-b * z.2) else 0) ∘ Prod.swap) z = z.1 ^ m / z.1 * Real.exp (-b * z.1) * (z.2 ^ n * Real.exp (-32 * z.2) * kl l z.2 z.1)
    simp only [Function.comp, Prod.swap, kl, Nat.sub_add_cancel v, pow_sub₀ _ p.ne' v, pow_sub₀ _ p.ne' (by omega : 1 ≤ n+m), pow_sub₀ _ q.ne' (by omega : 1 ≤ n+m)]
    --> ⊢ ((z.1 ^ (n + m) * (z.1 ^ 1)⁻¹ / z.1 ^ (n + l + 1) * Real.exp (-b * z.1) * …) + z.2 ^ (n + m) * (z.2 ^ 1)⁻¹ / z.2 ^ (m + l) * Real.exp (-32 * z.2) * if z.1 ≤ z.2 then z.1 ^ (m + l) * (z.1 ^ 1)⁻¹ * Real.exp (-b * z.1) else 0) = z.1 ^ m / z.1 * Real.exp (-b * z.1) * (z.2 ^ n * Real.exp (-32 * z.2) * if z.2 ≤ z.1 then z.2 ^ l / z.1 ^ (l + 1) else z.1 ^ l / z.2 ^ (l + 1))
    rcases e.lt_or_gt with h | h <;> simp only [h.le, h.not_ge, if_true, if_false] <;> field_simp <;> ring)
  --> d : HI (vp.prod vp) (fun z => z.1 ^ m / z.1 * Real.exp (-b * z.1) * (z.2 ^ n * Real.exp (-32 * z.2) * kl l z.2 z.1)) (TR (n + l) (n + m - 1) 32 b + TR (m + l - 1) (n + m - 1) b 32)
  exact HI.cg ⟨d.1.integral_prod_left, (integral_prod _ d.1).symm.trans d.2⟩ fun p => by simp only [integral_const_mul, II]
def gc (k j : ℕ) : ℝ := k.factorial / 32^(k+1) * (32^j / j.factorial)
lemma gamI (k : ℕ) {p : ℝ} (h : 0 < p) : HI vp (fun r => if r ≤ p then r^k * Real.exp (-32*r) else 0) (k.factorial / 32^(k+1) - ∑ j ∈ range (k+1), gc k j * (p^j * Real.exp (-32*p))) := by
  refine ⟨(hiExp k (z := 32) (by norm_num)).1.indicator (measurableSet_Iic (a := p)), ?_⟩
  --> ⊢ ∫ (x : ℝ), if x ≤ p then x ^ k * Real.exp (-32 * x) else 0 ∂vp = ↑k.factorial / 32 ^ (k + 1) - …
  have d (k : ℕ) (x : ℝ) : HasDerivAt (fun p => ∑ j ∈ range (k+1), 32^j / j.factorial * (p^j * Real.exp (-32*p))) (-(32^(k+1)/k.factorial) * (x^k * Real.exp (-32*x))) x := by
    have e (j : ℕ) := ((hasDerivAt_pow j x).fun_mul ((hasDerivAt_id' x).const_mul (-32)).exp).const_mul (32^j / j.factorial : ℝ)
    --> e : ∀ (j : ℕ), HasDerivAt (fun y => 32 ^ j / ↑j.factorial * (y ^ j * Real.exp (-32 * y))) (32 ^ j / ↑j.factorial * (↑j * x ^ (j - 1) * Real.exp (-32 * x) + x ^ j * (Real.exp (-32 * x) * (-32 * 1)))) x
    induction k with
    --> ⊢ HasDerivAt (fun p => ∑ j ∈ range (0 + 1), …) (-(32 ^ (0 + 1) / ↑(Nat.factorial 0)) * (x ^ 0 * Real.exp (-32 * x))) x
    | zero => simp only [zero_add, sum_range_one]; /-> ⊢ HasDerivAt (fun p => 32 ^ 0 / ↑(Nat.factorial 0) * (p ^ 0 * Real.exp (-32 * p))) (-(32 ^ 1 / ↑(Nat.factorial 0)) * (x ^ 0 * Real.exp (-32 * x))) x -/ exact (e 0).congr_deriv (by simp; /-> ⊢ Real.exp (-(32 * x)) * 32 = 32 * Real.exp (-(32 * x)) -/ ring)
    --> I : HasDerivAt (fun p => ∑ j ∈ range (k + 1), 32 ^ j / ↑j.factorial * (p ^ j * Real.exp (-32 * p))) (-(32 ^ (k + 1) / ↑k.factorial) * (x ^ k * Real.exp (-32 * x))) x
    --> ⊢ HasDerivAt (fun p => ∑ j ∈ range (k + 1 + 1), …) (-(32 ^ (k + 1 + 1) / ↑(k + 1).factorial) * (x ^ (k + 1) * Real.exp (-32 * x))) x
    | succ k I => simp only [sum_range_succ _ (k+1)]; /-> ⊢ HasDerivAt (fun p => ∑ j ∈ range (k + 1), … + 32 ^ (k + 1) / ↑(k + 1).factorial * (p ^ (k + 1) * Real.exp (-32 * p))) … x -/ exact (I.fun_add (e _)).congr_deriv (by simp [Nat.factorial_succ]; field_simp; /-> ⊢ 32 ^ (k + 1) * (-(x ^ k * (↑k + 1)) + (x ^ k * (↑k + 1) + -(32 * x ^ (k + 1)))) = -(x ^ (k + 1) * 32 ^ (k + 1 + 1)) -/ ring)
  rw [cutI _ h, intervalIntegral.integral_eq_sub_of_hasDerivAt (fun x _ => ((d k x).const_mul (-(k.factorial/32^(k+1)) : ℝ)).congr_deriv (by field_simp)) (Continuous.intervalIntegrable (by fun_prop) _ _)]
  --> ⊢ -(↑k.factorial / 32 ^ (k + 1)) * ∑ j ∈ range (k + 1), 32 ^ j / ↑j.factorial * (p ^ j * Real.exp (-32 * p)) - -(↑k.factorial / 32 ^ (k + 1)) * ∑ j ∈ range (k + 1), 32 ^ j / ↑j.factorial * (0 ^ j * Real.exp (-32 * 0)) = …
  simp only [gc, mul_assoc, ← mul_sum]; simp [zero_pow_eq]; /-> ⊢ -(↑k.factorial / 32 ^ (k + 1) * ∑ x ∈ range (k + 1), 32 ^ x / ↑x.factorial * (p ^ x * Real.exp (-(32 * p)))) + ↑k.factorial / 32 ^ (k + 1) = ↑k.factorial / 32 ^ (k + 1) - ↑k.factorial / 32 ^ (k + 1) * ∑ x ∈ range (k + 1), 32 ^ x / ↑x.factorial * (p ^ x * Real.exp (-(32 * p))) -/ ring
def ST0 (l n k o m : ℕ) : ℝ := (o+k).factorial / 32^(o+k+1) * SL l n (m-k) 32 - ∑ j ∈ range (o+k+1), gc (o+k) j * SL l n (m-k+j) 64 + ∑ j ∈ range (o-k-1+1), gc (o-k-1) j * SL l n (m+k+j+1) 64
def ST (l n k o m : ℕ) : ℝ := if k ≤ l then ST0 l n k o m else ST0 k o l n m
lemma hST (l n k o m : ℕ) (h : l ≤ 2 ∧ k ≤ 2 ∧ 2 ≤ m ∧ l+2 ≤ n ∧ k+2 ≤ o) : HI vp (fun p => p^m * Real.exp (-32*p) * II l n p * II k o p) (ST l n k o m) := by
  wlog e : k ≤ l generalizing l n k o
  --> this : ∀ (l n k o : ℕ), l ≤ 2 ∧ k ≤ 2 ∧ 2 ≤ m ∧ l + 2 ≤ n ∧ k + 2 ≤ o → k ≤ l → HI vp (fun p => p ^ m * Real.exp (-32 * p) * II l n p * II k o p) (ST l n k o m)
  --> e : ¬k ≤ l
  · exact ((this k o l n (by omega) (by omega)).cg fun _ => by ring).val (by simp [ST, e, (not_le.1 e).le])
  --> e : k ≤ l
  rw [ST, if_pos e]
  --> ⊢ HI vp (fun p => p ^ m * Real.exp (-32 * p) * II l n p * II k o p) (ST0 l n k o m)
  refine ((((hSL l n (m-k) (by norm_num) (by omega) (by omega)).mul _).sub (HI.sum _ fun j _ => (hSL l n (m-k+j) (by norm_num) (by omega) (by omega)).mul _)).add (HI.sum _ fun j _ => (hSL l n (m+k+j+1) (by norm_num) (by omega) (by omega)).mul _)).ae (pos fun p hp => ?_)
  --> p : ℝ;  hp : 0 < p
  --> ⊢ ↑(o + k).factorial / 32 ^ (o + k + 1) * (p ^ (m - k) / p * Real.exp (-32 * p) * II l n p) - ∑ i ∈ range (o + k + 1), gc (o + k) i * (p ^ (m - k + i) / p * Real.exp (-64 * p) * II l n p) + ∑ i ∈ range (o - k - 1 + 1), gc (o - k - 1) i * (p ^ (m + k + i + 1) / p * Real.exp (-64 * p) * II l n p) = …
  rw [(hII k o hp).eq (((gamI (o+k) hp).mul (p^(k+1))⁻¹).add (((hiExp (o-k-1) (z := 32) (by norm_num)).sub (gamI (o-k-1) hp)).mul (p^k))) (pos fun r hr => by
    --> r : ℝ;  hr : 0 < r
    --> ⊢ r ^ o * Real.exp (-32 * r) * kl k r p = ((p ^ (k + 1))⁻¹ * if r ≤ p then r ^ (o + k) * Real.exp (-32 * r) else 0) + p ^ k * (r ^ (o - k - 1) * Real.exp (-32 * r) - if r ≤ p then r ^ (o - k - 1) * Real.exp (-32 * r) else 0)
    unfold kl; rw [Nat.sub_sub, pow_sub₀ _ hr.ne' (by omega)]; split_ifs <;> ring), show -64*p = -32*p + -32*p by ring, Real.exp_add]
  rw [sub_sub_cancel]
  simp only [pow_add p, pow_sub₀ _ hp.ne' (by omega : k ≤ m), mul_add, mul_sub, mul_sum]
  congr 1; congr 1; ring; sr; /-> ⊢ ∑ x ∈ range (o - k - 1 + 1), gc (o - k - 1) x * (p ^ m * p ^ k * p ^ x * p ^ 1 / p * (Real.exp (-32 * p) * Real.exp (-32 * p)) * II l n p) = ∑ i ∈ range (o - k - 1 + 1), … * (p ^ k * (gc (o - k - 1) i * (p ^ i * Real.exp (-32 * p)))) -/ exact sum_congr rfl fun _ _ => by field_simp
lemma prpr (y z : ℝ) [Fact (0 < y)] [Fact (0 < z)] (A B k m) {x : X} (e : x ≠ 0) : (pr y A k).f x * (pr z B m).f x = hat (A+B) x * (‖x‖^(k+m) * Real.exp (-(y+z)*‖x‖) / ‖x‖^2) := by
  rw [pr_f _ _ _ e, pr_f _ _ _ e, hat_add, neg_add, add_mul, Real.exp_add]; /-> ⊢ hat A x * ‖x‖ ^ k * Real.exp (-y * ‖x‖) / ‖x‖ * (hat B x * ‖x‖ ^ m * Real.exp (-z * ‖x‖) / ‖x‖) = hat A x * hat B x * (‖x‖ ^ (k + m) * (Real.exp (-y * ‖x‖) * Real.exp (-z * ‖x‖)) / ‖x‖ ^ 2) -/ ring
lemma ip_pr (y z : ℝ) [a : Fact (0 < y)] [b : Fact (0 < z)] (A B k m) : ip (pr y A k) (pr z B m) = SM (A+B) * ((k+m).factorial / (y+z)^(k+m+1)) :=
  (hip _ _).eq (sepH _ (hiExp _ (add_pos a.1 b.1))) (off fun _ e => prpr _ _ _ _ _ _ e)
lemma pp (A B k m) {x : X} (e : x ≠ 0) : (pr 16 A k).f x * (pr 16 B m).f x = hat (A+B) x * (‖x‖^(k+m) * Real.exp (-32*‖x‖) / ‖x‖^2) := by rw [prpr _ _ _ _ _ _ e]; /-> ⊢ hat (A + B) x * (‖x‖ ^ (k + m) * Real.exp (-(16 + 16) * ‖x‖) / ‖x‖ ^ 2) = … -/ norm_num
lemma pot2 (A B k m) {d} (h : dg (A+B) ≤ d) (d7 : d ≤ 7) (hn : 1 ≤ m) {y : X} (e : y ≠ 0) : HI volume (fun x => (pr 16 A k).f x * (pr 16 B m).f x * ‖x-y‖⁻¹) (∑ l ∈ range (d+1), ZZ l (A+B) (‖y‖⁻¹ • y) * II l (k+m) ‖y‖) :=
  (pot _ h d7 (by omega) e).ae (off fun x e => by simp only [pp _ _ _ _ e, pz, zpow_sub₀ (norm_ne_zero_iff.2 e), zpow_natCast, zpow_ofNat]; /-> ⊢ hat (A + B) x * (‖x‖ ^ (k + m) / ‖x‖ ^ 2 * Real.exp (-32 * ‖x‖)) * ‖x - y‖⁻¹ = hat (A + B) x * (‖x‖ ^ (k + m) * Real.exp (-32 * ‖x‖) / ‖x‖ ^ 2) * ‖x - y‖⁻¹ -/ ring)
lemma prD (A) {k} (h : 1 ≤ k) : D 0 (pr 16 A k).f := (pzD0 16 A (by omega)).co fun _ e => (pr_z _ _ _ e).symm
lemma hcoul (A A' B B' k k' m m') (h : dg (B+B') ≤ 7) (hn : 1 ≤ m') : HI v2 (fun z => (pr 16 A k).f z.1 * (pr 16 A' k').f z.1 * ((pr 16 B m).f z.2 * (pr 16 B' m').f z.2 * ‖z.2-z.1‖⁻¹)) (∑ l ∈ range 8, MA l (B+B') (A+A') * SL l (m+m') (k+k'+1) 32) := by
  have i := ((pr 16 B m).d.mul (prD B' hn)).vint (hip (pr 16 A k) (pr 16 A' k')).1
  --> i : Integrable (fun z => (pr 16 A k).f z.1 * (pr 16 A' k').f z.1 * ((pr 16 B m).f z.2 * (pr 16 B' m').f z.2 * ‖z.2 - z.1‖⁻¹)) v2
  refine ⟨i, (integral_prod _ i).trans ((HI.sum _ fun l _ => (sep (g := fun t => ZZ l (B+B') t * mon (A+A') t) (by fun_prop) (hSL l (m+m') (k+k'+1) (b := 32) (by norm_num) (by omega) (by omega))).val (by rw [sph, (hMA ..).2])).ae (off fun x e => ?_)).2⟩
  --> x : X;  e : x ≠ 0
  --> ⊢ ∑ i ∈ range 8, ZZ i (B + B') (‖x‖⁻¹ • x) * mon (A + A') (‖x‖⁻¹ • x) * (‖x‖ ^ (k + k' + 1) / ‖x‖ * Real.exp (-32 * ‖x‖) * II i (m + m') ‖x‖ / ‖x‖ ^ 2) = ∫ (y : X), (pr 16 A k).f (x, y).1 * (pr 16 A' k').f (x, y).1 * ((pr 16 B m).f (x, y).2 * (pr 16 B' m').f (x, y).2 * ‖(x, y).2 - (x, y).1‖⁻¹) ∂volume
  have := norm_ne_zero_iff.2 e
  --> this : ‖x‖ ≠ 0
  simp only [integral_const_mul, (pot2 B B' m m' h le_rfl hn e).2, pp _ _ _ _ e, mul_sum, hat_mon]
  --> ⊢ … = ∑ i ∈ range (7 + 1), mon (A + A') (‖x‖⁻¹ • x) * (‖x‖ ^ (k + k') * Real.exp (-32 * ‖x‖) / ‖x‖ ^ 2) * (ZZ i (B + B') (‖x‖⁻¹ • x) * II i (m + m') ‖x‖)
  exact sum_congr rfl fun _ _ => by field_simp; /-> x✝ : x✝¹ ∈ range (7 + 1)  ⊢ ZZ x✝¹ (B + B') ((1 / ‖x‖) • x) * mon (A + A') ((1 / ‖x‖) • x) * ‖x‖ ^ (k + k' + 1) * II x✝¹ (m + m') ‖x‖ = ‖x‖ * ZZ x✝¹ (B + B') ((1 / ‖x‖) • x) * mon (A + A') ((1 / ‖x‖) • x) * II x✝¹ (m + m') ‖x‖ * ‖x‖ ^ (k + k') -/ ring
def YH (c b : N) : H →ₗ[ℝ] H := mulH (Pot fun x => (io c).f x * (io b).f x) fun _ h => by
  --> ⊢ D 1 fun x => Pot (fun x => (io c).f x * (io b).f x) x * x✝ x
  obtain ⟨C, k⟩ := ((io c).d.mul (ioD b)).un1
  --> C : ℝ
  --> k : ∀ (y : X), Integrable ((fun y x => (io c).f x * (io b).f x * ‖x - y‖⁻¹) y) volume ∧ ∫ (x : X), |(fun y x => (io c).f x * (io b).f x * ‖x - y‖⁻¹) y x| ≤ C
  exact h.bd (StronglyMeasurable.integral_prod_right (Measurable.stronglyMeasurable (by fun_prop))).measurable C fun y => abs_integral_le_integral_abs.trans (k y).2
lemma YHe (u : H) (c a b : N) : iw (tp u (io c)) (Vt a b) = ip u (YH c b (io a)) := by
  rw [← (hiw _ _).2, integral_prod _ (hiw _ _).1, ← (hip _ _).2]; congr 1; ext x
  --> x : X
  --> ⊢ ∫ (y : X), ((tp u) (io c)).f (x, y) * ((Vt a) b).f (x, y) ∂volume = u.f x * ((YH c b) (io a)).f x
  simp only [YH, mulH_f, Pot, ← integral_mul_const, ← integral_const_mul, tp_f, Vt_f, norm_sub_rev x]; congr 1; ext y; /-> y : X  ⊢ u.f x * (io c).f y * ((io a).f x * (io b).f y * ‖y - x‖⁻¹) = u.f x * ((io c).f y * (io b).f y * ‖y - x‖⁻¹ * (io a).f x) -/ ring
def CS (q : ℝ) (n i : ℕ) : ℝ := ∫ r, r^n * Real.exp (-32*r) * (if i = 0 then Real.cos (q*r) else Real.sin (q*r)) ∂vp
lemma hCS (q n i) : HI vp (fun r => r^n * Real.exp (-32*r) * (if i = 0 then Real.cos (q*r) else Real.sin (q*r))) (CS q n i) :=
  hi ((hiExp n (by norm_num)).1.mul_bdd (c := 1) (by split_ifs <;> fun_prop) (.of_forall fun _ => by split_ifs; exact Real.abs_cos_le_one _; /-> h✝ : ¬i = 0  ⊢ ‖Real.sin (q * x✝)‖ ≤ 1 -/ exact Real.abs_sin_le_one _))
lemma CSr (q : ℝ) (n : ℕ) : CS q n 0 = (32*(n*CS q (n-1) 0+0^n) - q*(n*CS q (n-1) 1))/(1024+q^2) ∧ CS q n 1 = (q*(n*CS q (n-1) 0+0^n) + 32*(n*CS q (n-1) 1))/(1024+q^2) := by
  have k {f g : ℝ → ℝ} {a} (i : Integrable f vp) (h : HI vp g a) (d : ∀ x, HasDerivAt f (g x) x) : a = 0 - f 0 := h.2.symm.trans (integral_Ioi_of_hasDerivAt_of_tendsto' (fun x _ => d x) h.1 (tendsto_zero_of_hasDerivAt_of_integrableOn_Ioi (fun x _ => d x) h.1 i))
  have e (x : ℝ) := (hasDerivAt_pow n x).fun_mul ((hasDerivAt_id' x).const_mul (-32)).exp
  --> e : ∀ (x : ℝ), HasDerivAt (fun i => i ^ n * Real.exp (-32 * i)) (↑n * x ^ (n - 1) * Real.exp (-32 * x) + x ^ n * (Real.exp (-32 * x) * (-32 * 1))) x
  have a := k (hCS q n 0).1 ((((hCS q (n-1) 0).mul n).sub ((hCS q n 0).mul 32)).sub ((hCS q n 1).mul q)) fun x => ((e x).fun_mul ((hasDerivAt_id' x).const_mul q).cos).congr_deriv (by simp; /-> x : ℝ  ⊢ (↑n * x ^ (n - 1) * Real.exp (-(32 * x)) + -(x ^ n * (Real.exp (-(32 * x)) * 32))) * Real.cos (q * x) + -(x ^ n * Real.exp (-(32 * x)) * (Real.sin (q * x) * q)) = ↑n * (x ^ (n - 1) * Real.exp (-(32 * x)) * Real.cos (q * x)) - 32 * (x ^ n * Real.exp (-(32 * x)) * Real.cos (q * x)) - q * (x ^ n * Real.exp (-(32 * x)) * Real.sin (q * x)) -/ ring)
  --> a : ↑n * CS q (n - 1) 0 - 32 * CS q n 0 - q * CS q n 1 = 0 - 0 ^ n * Real.exp (-32 * 0) * if 0 = 0 then Real.cos (q * 0) else Real.sin (q * 0)
  have b := k (hCS q n 1).1 ((((hCS q (n-1) 1).mul n).sub ((hCS q n 1).mul 32)).add ((hCS q n 0).mul q)) fun x => ((e x).fun_mul ((hasDerivAt_id' x).const_mul q).sin).congr_deriv (by simp; /-> x : ℝ  ⊢ (↑n * x ^ (n - 1) * Real.exp (-(32 * x)) + -(x ^ n * (Real.exp (-(32 * x)) * 32))) * Real.sin (q * x) + x ^ n * Real.exp (-(32 * x)) * (Real.cos (q * x) * q) = ↑n * (x ^ (n - 1) * Real.exp (-(32 * x)) * Real.sin (q * x)) - 32 * (x ^ n * Real.exp (-(32 * x)) * Real.sin (q * x)) + q * (x ^ n * Real.exp (-(32 * x)) * Real.cos (q * x)) -/ ring)
  --> b : ↑n * CS q (n - 1) 1 - 32 * CS q n 1 + q * CS q n 0 = 0 - 0 ^ n * Real.exp (-32 * 0) * if 1 = 0 then Real.cos (q * 0) else Real.sin (q * 0)
  simp at a b
  --> a : ↑n * CS q (n - 1) 0 - 32 * CS q n 0 - q * CS q n 1 = -0 ^ n
  --> b : ↑n * CS q (n - 1) 1 - 32 * CS q n 1 + q * CS q n 0 = 0
  constructor <;> rw [eq_div_iff (by positivity)]
  --> ⊢ CS q n 0 * (1024 + q ^ 2) = 32 * (↑n * CS q (n - 1) 0 + 0 ^ n) - q * (↑n * CS q (n - 1) 1)
  · linear_combination -32*a+q*b
  --> ⊢ CS q n 1 * (1024 + q ^ 2) = q * (↑n * CS q (n - 1) 0 + 0 ^ n) + 32 * (↑n * CS q (n - 1) 1)
  · linear_combination -q*a-32*b
def Si (s : ℕ) := mulH (fun x => Real.sin (15*‖x‖)^s) fun _ h => h.bd (by fun_prop) 1 fun _ => by rw [abs_pow]; /-> ⊢ |Real.sin (15 * ‖x✝‖)| ^ s ≤ 1 -/ exact pow_le_one₀ (abs_nonneg _) (Real.abs_sin_le_one _)
@[simp] lemma Si0 (a) : Si 0 a = a := H.ext fun _ => by simp [Si]
def MH (A : Mo) (k : ℕ) := mulH (fun x => hat A x * ‖x‖^k) fun _ h => ((h.rp k).bd (hatM A) 1 (hat_le A)).cg fun _ => by ring
lemma ibpP (v : N) (i : Fin 3) (A) {k} (h : 1 ≤ k) : ip (dd i v) (pr 16 A k) = -ip (io v) (dpr 16 i A k) := by
  have b := (hip (dd i v) (pr 16 A k)).add (hip (io v) (dpr 16 i A k))
  --> b : HI volume (fun x => ((dd i) v).f x * (pr 16 A k).f x + (io v).f x * (dpr 16 (↑i) A k).f x) ((ip ((dd i) v)) (pr 16 A k) + (ip (io v)) (dpr 16 (↑i) A k))
  obtain ⟨j, rfl⟩ := Nat.exists_eq_add_of_le' h
  --> j : ℕ;  h : 1 ≤ j + 1
  --> b : HI volume (fun x => ((dd i) v).f x * (pr 16 A (j + 1)).f x + (io v).f x * (dpr 16 (↑i) A (j + 1)).f x) ((ip ((dd i) v)) (pr 16 A (j + 1)) + (ip (io v)) (dpr 16 (↑i) A (j + 1)))
  --> ⊢ (ip ((dd i) v)) (pr 16 A (j + 1)) = -(ip (io v)) (dpr 16 (↑i) A (j + 1))
  exact eq_neg_of_add_eq_zero_left (b.2.symm.trans (ibp 0 (v.n.d.mul (pzD0 16 A (m := j) (by omega))).int0 b.1 fun x e _ => ((ddH i v e).mul (hdPz _ _ _ i e)).val (by simp only [dpr, dpz, H.add, H.smul, pr_z _ _ _ e, io_f _ e, Nat.add_sub_cancel]; push_cast; ring_nf)).2)
def mA (u : ℕ) : Mo := (if u = 1 then 1 else 0, if u = 2 then 1 else 0, if u = 3 then 1 else 0)
def mK (u : ℕ) : ℕ := if u = 0 then 0 else if u = 4 then 2 else 1
def MU (u : ℕ) := MH (mA u) (mK u)
def mf (u : ℕ) (x : X) : ℝ := if u = 0 then 1 else if u = 1 then x 0 else if u = 2 then x 1 else if u = 3 then x 2 else if u = 4 then ‖x‖^2 else ‖x‖
lemma MU_f (u a x) : (MU u a).f x = mf u x * a.f x := by
  by_cases e : x = 0
  --> e : x = 0
  · simp [e]
  --> e : ¬x = 0
  refine congrArg (· * a.f x) ?_
  --> ⊢ (fun x => hat (mA u) x * ‖x‖ ^ mK u) x = mf u x
  unfold mf; /-> ⊢ … = if u = 0 then 1 else if u = 1 then x.ofLp 0 else if u = 2 then x.ofLp 1 else if u = 3 then x.ofLp 2 else if u = 4 then ‖x‖ ^ 2 else ‖x‖ -/ split_ifs <;> simp [mA, mK, hat, *]
@[simp] lemma MU0 (a) : MU 0 a = a := H.ext fun _ => by simp [MU_f, mf]
lemma MU5 (a) : MU 5 a = mr a := H.ext fun _ => by simp [MU_f, mf, mr]
lemma MUp (u A k) : MU u (pr 16 A k) = pr 16 (A+mA u) (k+mK u) := H.ex fun x e => by simp only [MU, MH, mulH_f, pr_f _ _ _ e, hat_add]; /-> ⊢ hat (mA u) x * ‖x‖ ^ mK u * (hat A x * ‖x‖ ^ k * Real.exp (-16 * ‖x‖) / ‖x‖) = hat A x * hat (mA u) x * ‖x‖ ^ (k + mK u) * Real.exp (-16 * ‖x‖) / ‖x‖ -/ ring
def mo2 (u : ℕ) : ℕ := if u = 0 then 4 else if u = 4 then 0 else u
def mw (u : ℕ) : ℝ := if u = 0 ∨ u = 4 then 1 else -2
lemma rho2 (x y : X) : ∑ u ∈ range 5, mw u * (mf u x * mf (mo2 u) y) = ‖x-y‖^2 := by simp [sum_range_succ, mw, mo2, mf, nsq]; /-> ⊢ y.ofLp 0 ^ 2 + y.ofLp 1 ^ 2 + y.ofLp 2 ^ 2 + -(2 * (x.ofLp 0 * y.ofLp 0)) + -(2 * (x.ofLp 1 * y.ofLp 1)) + -(2 * (x.ofLp 2 * y.ofLp 2)) + (x.ofLp 0 ^ 2 + x.ofLp 1 ^ 2 + x.ofLp 2 ^ 2) = (x.ofLp 0 - y.ofLp 0) ^ 2 + (x.ofLp 1 - y.ofLp 1) ^ 2 + (x.ofLp 2 - y.ofLp 2) ^ 2 -/ ring
lemma mfi (i : Fin 3) (x) : mf (i+1) x = x i := by fin_cases i <;> simp [mf]
def VU (u v : ℕ) (a : H) (b : N) : W := vt (MU u a) (MU v (io b)) ((((ioD b).rp (mK v)).bd (hatM _) 1 (hat_le (mA v))).cg fun _ => (mul_assoc ..).symm)
def Rw (a : H) (b : N) : W := ∑ u ∈ range 5, mw u • VU u (mo2 u) a b
lemma Rw_f (a b z) : (Rw a b).f z = ‖z.1-z.2‖ * a.f z.1 * (io b).f z.2 := by
  rw [← mul_self_mul_inv ‖z.1-z.2‖, ← sq, ← rho2]; simp only [Rw, VU, W.sum, W.smul, vt_f, MU_f, sum_mul]; /-> ⊢ ∑ i ∈ range 5, mw i * (mf i z.1 * a.f z.1 * (mf (mo2 i) z.2 * (io b).f z.2) * ‖z.1 - z.2‖⁻¹) = ∑ i ∈ range 5, mw i * (mf i z.1 * mf (mo2 i) z.2) * ‖z.1 - z.2‖⁻¹ * a.f z.1 * (io b).f z.2 -/ sr
def Gw (i : Fin 3) (a b : N) : W := Rw (dd i a) b - VU (i+1) 0 (io a) b + VU 0 (i+1) (io a) b
lemma Gw_f (i a b z) : (Gw i a b).f z = (‖z.1-z.2‖ * (dd i a).f z.1 - (z.1-z.2) i / ‖z.1-z.2‖ * (io a).f z.1) * (io b).f z.2 := by simp [Gw, Rw_f, VU, MU_f, mfi]; /-> ⊢ ‖z.1 - z.2‖ * ((dd i) a).f z.1 * (io b).f z.2 - z.1.ofLp i * (io a).f z.1 * (io b).f z.2 * ‖z.1 - z.2‖⁻¹ + (io a).f z.1 * (z.2.ofLp i * (io b).f z.2) * ‖z.1 - z.2‖⁻¹ = (‖z.1 - z.2‖ * ((dd i) a).f z.1 - (z.1.ofLp i - z.2.ofLp i) / ‖z.1 - z.2‖ * (io a).f z.1) * (io b).f z.2 -/ ring
lemma fluxV {a l} (h : Lap a l) (p q b : N) : 2 * V4 p q a b = ∑ i, iw (tp (dd i p) (io q)) (Gw i a b) + iw (tp (io p) (io q)) (Rw l b) := by
  have k := ((hiw (tp (io p) (io q)) (Vt a b)).mul 2).sub ((HI.sum univ fun i _ => hiw (tp (dd i p) (io q)) (Gw i a b)).add (hiw (tp (io p) (io q)) (Rw l b)))
  --> k : HI v2 (fun x => 2 * (((tp (io p)) (io q)).f x * ((Vt a) b).f x) - (∑ i, ((tp ((dd i) p)) (io q)).f x * (Gw i a b).f x + ((tp (io p)) (io q)).f x * (Rw l b).f x)) (2 * (iw ((tp (io p)) (io q))) ((Vt a) b) - (∑ i, (iw ((tp ((dd i) p)) (io q))) (Gw i a b) + (iw ((tp (io p)) (io q))) (Rw l b)))
  rw [← sub_eq_zero, V4, ← k.2, integral_prod_symm _ k.1]
  --> ⊢ ∫ (y : X), ∫ (x : X), 2 * (((tp (io p)) (io q)).f (x, y) * ((Vt a) b).f (x, y)) - (∑ i, ((tp ((dd i) p)) (io q)).f (x, y) * (Gw i a b).f (x, y) + ((tp (io p)) (io q)).f (x, y) * (Rw l b).f (x, y)) ∂volume = 0
  refine integral_eq_zero_of_ae (.of_forall fun y => ((((flux2 h p y).mul ((io q).f y * (io b).f y)).val (mul_zero _)).ae (off fun x e => ?_)).2)
  --> y x : X;  e : x ≠ 0
  --> ⊢ (io q).f y * (io b).f y * (2 * (p.f x * a.f x * ‖x - y‖⁻¹) + ∑ i, ((dd i) p).f x * ((x - y).ofLp i / ‖x - y‖ * a.f x - ‖x - y‖ * ((dd i) a).f x) - ‖x - y‖ * p.f x * l.f x) = …
  simp only [tp_f, Vt_f, Gw_f, Rw_f, io_f _ e, Fin.sum_univ_three]; ring
lemma RwN (a b c d) : iw (Rw a b) (Rw c d) = ∑ u ∈ range 5, mw u * (ip a (MU u c) * ip (io b) (MU (mo2 u) (io d))) :=
  (hiw _ _).eq (HI.sum _ fun u _ => ((hip _ _).prod (hip _ _)).mul _) (.of_forall fun z => by
    --> ⊢ (Rw a b).f z * (Rw c d).f z = ∑ i ∈ range 5, mw i * (a.f z.1 * ((MU i) c).f z.1 * ((io b).f z.2 * ((MU (mo2 i)) (io d)).f z.2))
    have := rho2 z.1 z.2
    --> this : ∑ u ∈ range 5, mw u * (mf u z.1 * mf (mo2 u) z.2) = ‖z.1 - z.2‖ ^ 2
    simp only [Rw_f, MU_f, sum_range_succ, sum_range_zero] at this ⊢
    --> this : 0 + mw 0 * (mf 0 z.1 * mf (mo2 0) z.2) + mw 1 * (mf 1 z.1 * mf (mo2 1) z.2) + mw 2 * (mf 2 z.1 * mf (mo2 2) z.2) + mw 3 * (mf 3 z.1 * mf (mo2 3) z.2) + mw 4 * (mf 4 z.1 * mf (mo2 4) z.2) = ‖z.1 - z.2‖ ^ 2
    --> ⊢ (long)
    linear_combination -(a.f z.1 * c.f z.1 * (io b).f z.2 * (io d).f z.2) * this)
lemma GwN (a b c d) : ∑ i, iw (Gw i a b) (Gw i c d) = ip (io a) (io c) * ip (io b) (io d) + ∑ i : Fin 3, (iw (Rw (dd i a) b) (Rw (dd i c) d) - (ip (dd i a) (MU (i+1) (io c)) + ip (io a) (MU (i+1) (dd i c))) * ip (io b) (io d) + (ip (dd i a) (io c) + ip (io a) (dd i c)) * ip (io b) (MU (i+1) (io d))) :=
  (HI.sum _ fun i _ => hiw _ _).eq (((hip _ _).prod (hip _ _)).add (HI.sum _ fun i _ => ((hiw _ _).sub (((hip _ _).add (hip _ _)).prod (hip _ _))).add (((hip _ _).add (hip _ _)).prod (hip _ _)))) (off2.mono fun z e => by
    --> ⊢ ∑ i, (Gw i a b).f z * (Gw i c d).f z = (io a).f z.1 * (io c).f z.1 * ((io b).f z.2 * (io d).f z.2) + ∑ i, ((Rw ((dd i) a) b).f z * (Rw ((dd i) c) d).f z - (((dd i) a).f z.1 * ((MU (↑i + 1)) (io c)).f z.1 + (io a).f z.1 * ((MU (↑i + 1)) ((dd i) c)).f z.1) * ((io b).f z.2 * (io d).f z.2) + (((dd i) a).f z.1 * (io c).f z.1 + (io a).f z.1 * ((dd i) c).f z.1) * ((io b).f z.2 * ((MU (↑i + 1)) (io d)).f z.2))
    have p := norm_ne_zero_iff.2 (sub_ne_zero.2 e.2.2)
    --> p : ‖z.1 - z.2‖ ≠ 0
    have := hsq (sub_ne_zero.2 e.2.2)
    --> this : ((z.1 - z.2).ofLp 0 / ‖z.1 - z.2‖) ^ 2 + ((z.1 - z.2).ofLp 1 / ‖z.1 - z.2‖) ^ 2 + ((z.1 - z.2).ofLp 2 / ‖z.1 - z.2‖) ^ 2 = 1
    simp only [Gw_f, Rw_f, MU_f, mfi]; simp only [Fin.sum_univ_three, PiLp.sub_apply] at this ⊢
    --> this : ((z.1.ofLp 0 - z.2.ofLp 0) / ‖z.1 - z.2‖) ^ 2 + ((z.1.ofLp 1 - z.2.ofLp 1) / ‖z.1 - z.2‖) ^ 2 + ((z.1.ofLp 2 - z.2.ofLp 2) / ‖z.1 - z.2‖) ^ 2 = 1
    --> ⊢ (long)
    linear_combination (norm := (field_simp; ring)) ((io a).f z.1 * (io c).f z.1 * (io b).f z.2 * (io d).f z.2) * this)

end
section
open scoped TensorProduct
abbrev TN := N ⊗[ℝ] N
def TW : TN →ₗ[ℝ] W := TensorProduct.lift (tp.compl₁₂ io io)
def VW : TN →ₗ[ℝ] W := TensorProduct.lift Vt
def VV : BF TN := iw.compl₁₂ TW VW
@[simp] lemma TW_t (a b : N) : TW (a ⊗ₜ b) = tp (io a) (io b) := rfl
@[simp] lemma VW_t (a b : N) : VW (a ⊗ₜ b) = Vt a b := rfl
@[simp] lemma VV_t (p q a b : N) : VV (p ⊗ₜ q) (a ⊗ₜ b) = V4 p q a b := rfl
lemma VW_f (u z) : (VW u).f z = (TW u).f z * ‖z.1-z.2‖⁻¹ := by
  induction u using TensorProduct.induction_on with
  --> ⊢ (VW 0).f z = (TW 0).f z * ‖z.1 - z.2‖⁻¹
  | zero => simp
  --> x✝ y✝ : N  ⊢ (VW (x✝ ⊗ₜ[ℝ] y✝)).f z = (TW (x✝ ⊗ₜ[ℝ] y✝)).f z * ‖z.1 - z.2‖⁻¹
  | tmul => simp
  --> x✝ y✝ : N ⊗[ℝ] N;  a : (VW x✝).f z = (TW x✝).f z * ‖z.1 - z.2‖⁻¹
  --> b : (VW y✝).f z = (TW y✝).f z * ‖z.1 - z.2‖⁻¹
  --> ⊢ (VW (x✝ + y✝)).f z = (TW (x✝ + y✝)).f z * ‖z.1 - z.2‖⁻¹
  | add _ _ a b => simp [a, b, add_mul]
lemma hVV (u v) : HI v2 (fun z => (TW u).f z * (TW v).f z * ‖z.1-z.2‖⁻¹) (VV u v) := (hiw (TW u) (VW v)).cg fun z => by rw [VW_f, mul_assoc]
lemma VP : PS VV := ⟨fun a b => (hVV a b).eq (hVV b a) (.of_forall fun _ => by ring), fun a => (hVV a a).2 ▸ integral_nonneg fun _ => mul_nonneg (mul_self_nonneg _) (by positivity)⟩
def sw : TN →ₗ[ℝ] TN := (TensorProduct.comm ℝ N N).toLinearMap
@[simp] lemma sw_t (a b : N) : sw (a ⊗ₜ b) = b ⊗ₜ a := rfl
lemma VVw (u v) : VV (sw u) (sw v) = VV u v := by
  have : VV.compl₁₂ sw sw = VV := by ext; /-> x✝² x✝¹ x✝ y✝ : N  ⊢ ((TensorProduct.AlgebraTensorModule.curry (((TensorProduct.AlgebraTensorModule.curry (LinearMap.compl₁₂ VV sw sw)) x✝²) x✝¹)) x✝) y✝ = ((TensorProduct.AlgebraTensorModule.curry (((TensorProduct.AlgebraTensorModule.curry VV) x✝²) x✝¹)) x✝) y✝ -/ exact V4w ..
  exact LinearMap.congr_fun₂ this u v
def A2 (A : N →ₗ[ℝ] N) : TN →ₗ[ℝ] TN := A.rTensor N + A.lTensor N
@[simp] lemma A2_t (A) (a b : N) : A2 A (a ⊗ₜ b) = A a ⊗ₜ b + a ⊗ₜ A b := rfl
lemma A2w (A u) : A2 A (sw u) = sw (A2 A u) := by
  have : A2 A ∘ₗ sw = sw ∘ₗ A2 A := by ext; /-> x✝¹ x✝ : N  ⊢ ((TensorProduct.AlgebraTensorModule.curry (A2 A ∘ₗ sw)) x✝¹) x✝ = ((TensorProduct.AlgebraTensorModule.curry (sw ∘ₗ A2 A)) x✝¹) x✝ -/ simp [add_comm]
  exact LinearMap.congr_fun this u
def cm {V} [AddCommGroup V] [Module ℝ V] (B : BF V) (A : V →ₗ[ℝ] V) : BF V := B ∘ₗ A + B.compl₂ A
lemma cm_ {V} [AddCommGroup V] [Module ℝ V] (B : BF V) (A a b) : cm B A a b = B (A a) b + B a (A b) := rfl
lemma PS.fac {V} [AddCommGroup V] [Module ℝ V] {B : BF V} (h : PS B) {ι} [Fintype ι] (v : ι → V) : ∃ (n : ℕ) (f : Fin n → ι → ℝ), ∀ c : ι → ℝ, B (∑ i, c i • v i) (∑ i, c i • v i) = ∑ r, (∑ i, f r i * c i)^2 := by
  obtain ⟨n, f, e⟩ := (Matrix.posSemidef_iff_eq_sum_vecMulVec (M := .of fun i j => B (v j) (v i))).1 (.of_dotProduct_mulVec_nonneg (by ext; exact h.s _ _) fun c => (h.p (∑ i, c i • v i)).trans_eq (by
    --> c : ι → ℝ
    --> ⊢ (B (∑ i, c i • v i)) (∑ i, c i • v i) = star c ⬝ᵥ (Matrix.of fun i j => (B (v j)) (v i)).mulVec c
    bis; /-> ⊢ ∑ x, ∑ i, c x * (c i * (B (v i)) (v x)) = star c ⬝ᵥ (Matrix.of fun i j => (B (v j)) (v i)).mulVec c -/ simp [dotProduct, Matrix.mulVec, mul_sum, mul_comm]))
  --> n : ℕ;  f : Fin n → ι → ℝ
  --> e : (Matrix.of fun i j => (B (v j)) (v i)) = ∑ i, Matrix.vecMulVec (f i) (star (f i))
  have e := fun i j => congrFun₂ e i j
  --> e : ∀ (i j : ι), Matrix.of (fun i j => (B (v j)) (v i)) i j = (∑ i, Matrix.vecMulVec (f i) (star (f i))) i j
  simp [Matrix.sum_apply, Matrix.vecMulVec_apply] at e
  --> e : ∀ (i j : ι), (B (v j)) (v i) = ∑ c, f c i * f c j
  refine ⟨n, f, fun c => ?_⟩
  --> c : ι → ℝ
  bis; simp only [e, sq, sum_mul, mul_sum]; rw [sum_comm_cycle]; /-> ⊢ ∑ z, ∑ x, ∑ y, c x * (c y * (f z x * f z y)) = ∑ x, ∑ x_1, ∑ i, f x i * c i * (f x x_1 * c x_1) -/ sr
lemma PS.ad {V} [AddCommGroup V] [Module ℝ V] {B : BF V} (h : PS B) (a b) : B (a+b) (a+b) ≤ 2 * B a a + 2 * B b b := by
  have := h.p (a-b); bil at this ⊢; /-> this : 0 ≤ (B a) a - (B b) a - ((B a) b - (B b) b)  ⊢ (B a) a + (B b) a + ((B a) b + (B b) b) ≤ 2 * (B a) a + 2 * (B b) b -/ linarith
lemma ON.ip {J} [Fintype J] {φ : J → N} (o : ON φ) (c d : J → ℝ) : SS (∑ p, c p • φ p) (∑ p, d p • φ p) = ∑ p, c p * d p := by
  classical bis; /-> ⊢ ∑ x, ∑ i, d x * (c i * (SS (φ i)) (φ x)) = ∑ p, c p * d p -/ simp [o _ _, mul_comm]
lemma ON.co {J} [Fintype J] {φ : J → N} (o : ON φ) (c : J → ℝ) (q) : SS (φ q) (∑ p, c p • φ p) = c q := by
  classical bis; /-> ⊢ ∑ x, c x * (SS (φ q)) (φ x) = c q -/ simp [o _ _]
lemma ON.ex {J} [Fintype J] {φ : J → N} (o : ON φ) {v} (h : v ∈ Submodule.span ℝ (Set.range φ)) : ∑ p, SS (φ p) v • φ p = v := by
  obtain ⟨c, rfl⟩ := (Submodule.mem_span_range_iff_exists_fun ℝ).1 h
  --> c : J → ℝ;  h : ∑ i, c i • φ i ∈ Submodule.span ℝ (Set.range φ)
  --> ⊢ ∑ p, (SS (φ p)) (∑ i, c i • φ i) • φ p = ∑ i, c i • φ i
  simp only [o.co]
lemma Vnu {J} [Fintype J] {φ : J → N} (o : ON φ) (v : J → N) {z : ℝ} (hz : 0 < z) : VV (∑ r, v r ⊗ₜ φ r) (∑ r, v r ⊗ₜ φ r) ≤ ∑ r, nu z (v r) (v r) := by
  classical
  have a := hVV (∑ r, v r ⊗ₜ[ℝ] φ r) (∑ r, v r ⊗ₜ φ r)
  --> a : HI v2 (fun z => (TW (∑ r, v r ⊗ₜ[ℝ] φ r)).f z * (TW (∑ r, v r ⊗ₜ[ℝ] φ r)).f z * ‖z.1 - z.2‖⁻¹) ((VV (∑ r, v r ⊗ₜ[ℝ] φ r)) (∑ r, v r ⊗ₜ[ℝ] φ r))
  rw [← a.2, integral_prod_symm _ a.1]
  --> ⊢ ∫ (y : X), ∫ (x : X), (TW (∑ r, v r ⊗ₜ[ℝ] φ r)).f (x, y) * (TW (∑ r, v r ⊗ₜ[ℝ] φ r)).f (x, y) * ‖(x, y).1 - (x, y).2‖⁻¹ ∂volume ≤ ∑ r, ((nu z) (v r)) (v r)
  refine (hi a.1.integral_prod_right).le (HI.sum univ fun r _ => HI.sum univ fun s _ => (hS (φ r) (φ s)).mul (nu z (v s) (v r))) (off fun y e => ?_) |>.trans_eq (by simp [o _ _])
  --> y : X;  e : y ≠ 0  ⊢ … ≤ ∑ i, ∑ i_1, ((nu z) (v i_1)) (v i) * ((φ i).f y * (φ i_1).f y)
  refine le_trans (le_of_eq ?_) ((unc hz (∑ r, (φ r).f y • v r) y).trans_eq ?_)
  swap
  --> ⊢ ((nu z) (∑ r, (φ r).f y • v r)) (∑ r, (φ r).f y • v r) = …
  · bis; /-> ⊢ ∑ x, ∑ i, (φ x).f y * ((φ i).f y * ((nu z) (v i)) (v x)) = … -/ exact sum_congr rfl fun _ _ => sum_congr rfl fun _ _ => by ring
  --> ⊢ … = ∫ (x : X), (∑ r, (φ r).f y • v r).f x * (∑ r, (φ r).f y • v r).f x * ‖x - y‖⁻¹
  refine integral_congr_ae (off fun x f => ?_)
  --> x : X;  f : x ≠ 0  ⊢ (fun x => …) x = (fun x => …) x
  simp [e, f, mul_comm]
lemma sumCons {α} [Fintype α] {m} (f : (Fin (m+1) → α) → ℝ) : ∑ n, f n = ∑ a, ∑ r, f (Fin.cons a r) := by
  rw [← (Fin.consEquiv fun _ => α).sum_comp, Fintype.sum_prod_type]; rfl
def Alt {ι} (C : List ι → ℝ) : Prop := ∀ k a b l, C (k ++ a::b::l) = -C (k ++ b::a::l)
lemma Alt.t {ι} {C : List ι → ℝ} (h : Alt C) (p) : Alt fun l => C (p::l) := fun k => h (p::k)
lemma Alt.s {ι} {C : List ι → ℝ} (h : Alt C) (a b l) : C (a::b::l) = -C (b::a::l) := h [] a b l
def Tn {ι} [Fintype ι] (m : ℕ) (G : List ι → ℝ) : ℝ := ∑ n : Fin m → ι, G (List.ofFn n)
section
variable {ι : Type} [Fintype ι] (m : ℕ) (G F : List ι → ℝ)
lemma Tn_S : Tn (m+1) G = Tn m fun l => ∑ p, G (p::l) := by simp only [Tn]; rw [sumCons, sum_comm]; /-> ⊢ ∑ y, ∑ x, G (List.ofFn (Fin.cons x y)) = ∑ x, ∑ p, G (p :: List.ofFn x) -/ simp
lemma Tn_0 : Tn 0 G = G [] := by simp [Tn]
lemma Tn_a : Tn m (fun l => G l + F l) = Tn m G + Tn m F := sum_add_distrib
lemma Tn_m (c : ℝ) : Tn m (fun l => c * G l) = c * Tn m G := (mul_sum ..).symm
lemma Tn_s {α} (s : Finset α) (G : α → List ι → ℝ) : Tn m (fun l => ∑ a ∈ s, G a l) = ∑ a ∈ s, Tn m (G a) := sum_comm
variable {m G F}
lemma Tn_le (h : ∀ l, G l ≤ F l) : Tn m G ≤ Tn m F := sum_le_sum fun _ _ => h _
lemma Tn_eq (h : ∀ l, G l = F l) : Tn m G = Tn m F := sum_congr rfl fun _ _ => h _
lemma Tn_p (h : ∀ l, 0 ≤ F l) : 0 ≤ Tn m F := sum_nonneg fun _ _ => h _
end
def sn (σ : P8) : ℝ := (Equiv.Perm.sign σ : ℤ)
lemma sn_m (σ τ) : sn (σ*τ) = sn σ * sn τ := by simp [sn]
lemma sn_s {i j : Fin 8} (h : i ≠ j) : sn (.swap i j) = -1 := by simp [sn, h]
lemma sn_q (σ) : sn σ * sn σ = 1 := by rcases Int.units_eq_one_or (Equiv.Perm.sign σ) with h | h <;> simp [sn, h]
def s0 (i : Fin 8) : Fin 2 := if i.val < 4 then 0 else 1
lemma Alt.pm {ι} {C : List ι → ℝ} (h : Alt C) (σ : P8) : ∀ n : Fin 8 → ι, C (List.ofFn (n ∘ σ)) = sn σ * C (List.ofFn n) := by
  induction σ using Submonoid.dense_induction _ (Equiv.Perm.mclosure_swap_castSucc_succ 7) with
  --> ⊢ ∀ (n : Fin 8 → ι), C (List.ofFn (n ∘ ⇑1)) = sn 1 * C (List.ofFn n)
  | one => simp [sn]
  --> σ τ : Equiv.Perm (Fin (7 + 1))
  --> a : ∀ (n : Fin 8 → ι), C (List.ofFn (n ∘ ⇑σ)) = sn σ * C (List.ofFn n)
  --> b : ∀ (n : Fin 8 → ι), C (List.ofFn (n ∘ ⇑τ)) = sn τ * C (List.ofFn n)
  --> ⊢ ∀ (n : Fin 8 → ι), C (List.ofFn (n ∘ ⇑(σ * τ))) = sn (σ * τ) * C (List.ofFn n)
  | mul σ τ a b => intro n; rw [sn_m, mul_comm (sn σ), mul_assoc, ← a, ← b]; /-> n : Fin 8 → ι  ⊢ C (List.ofFn (n ∘ ⇑(σ * τ))) = C (List.ofFn ((n ∘ ⇑σ) ∘ ⇑τ)) -/ rfl
  | mem _ k =>
    --> x✝ : Equiv.Perm (Fin (7 + 1));  k : x✝ ∈ Set.range fun i => Equiv.swap i.castSucc i.succ
    --> ⊢ ∀ (n : Fin 8 → ι), C (List.ofFn (n ∘ ⇑x✝)) = sn x✝ * C (List.ofFn n)
    obtain ⟨i, rfl⟩ := k
    --> i : Fin 7
    --> ⊢ ∀ (n : Fin 8 → ι), C (List.ofFn (n ∘ ⇑((fun i => Equiv.swap i.castSucc i.succ) i))) = sn ((fun i => Equiv.swap i.castSucc i.succ) i) * C (List.ofFn n)
    intro n; rw [sn_s (Fin.castSucc_lt_succ).ne, neg_one_mul]
    --> n : Fin 8 → ι  ⊢ C (List.ofFn (n ∘ ⇑((fun i => Equiv.swap i.castSucc i.succ) i))) = -C (List.ofFn n)
    have := h ((List.ofFn n).take i) (n i.succ) (n i.castSucc) ((List.ofFn n).drop (i+2))
    --> this : C (List.take (↑i) (List.ofFn n) ++ n i.succ :: n i.castSucc :: List.drop (↑i + 2) (List.ofFn n)) = -C (List.take (↑i) (List.ofFn n) ++ n i.castSucc :: n i.succ :: List.drop (↑i + 2) (List.ofFn n))
    fin_cases i <;> exact this
lemma orb (s : Fin 8 → Fin 2) (h : ∑ i, (s i).val = 4) : ∃ σ : P8, s ∘ σ = s0 := by
  refine ⟨Tuple.sort s, ?_⟩
  --> ⊢ s ∘ ⇑(Tuple.sort s) = s0
  have k : ∀ a b c d e f g h : Fin 2, ∑ i, (![a,b,c,d,e,f,g,h] i).val = 4 → (∀ i : Fin 7, ![a,b,c,d,e,f,g,h] i.castSucc ≤ ![a,b,c,d,e,f,g,h] i.succ) → ∀ i, ![a,b,c,d,e,f,g,h] i = s0 i := by decide +kernel
  have m := Fin.monotone_iff_le_succ.1 (Tuple.monotone_sort s)
  --> m : ∀ (i : Fin 7), (s ∘ ⇑(Tuple.sort s)) i.castSucc ≤ (s ∘ ⇑(Tuple.sort s)) i.succ
  have e : ∑ i, ((s ∘ Tuple.sort s) i).val = 4 := (Equiv.sum_comp _ fun i => (s i).val).trans h
  rw [← FinVec.etaExpand_eq (s ∘ _)] at m e ⊢
  --> m : ∀ (i : Fin 7), FinVec.etaExpand (s ∘ ⇑(Tuple.sort s)) i.castSucc ≤ FinVec.etaExpand (s ∘ ⇑(Tuple.sort s)) i.succ
  --> e : ∑ i, ↑(FinVec.etaExpand (s ∘ ⇑(Tuple.sort s)) i) = 4
  --> ⊢ FinVec.etaExpand (s ∘ ⇑(Tuple.sort s)) = s0
  exact funext (k _ _ _ _ _ _ _ _ e m)
lemma exCs : ∃ c : ℝ, 0 < c ∧ ∀ g : (Fin 8 → Fin 2) → ℝ, (∀ s, ∑ i, (s i).val ≠ 4 → g s = 0) → ∑ s, g s = c * av fun σ => g (s0 ∘ σ) := by
  refine ⟨∑ s : Fin 8 → Fin 2, if ∑ i, (s i).val = 4 then 1 else 0, sum_pos' (fun _ _ => by positivity) ⟨s0, mem_univ _, by rw [if_pos (by decide)]; simp⟩, fun g h => ?_⟩
  --> g : (Fin 8 → Fin 2) → ℝ;  h : ∀ (s : Fin 8 → Fin 2), ∑ i, ↑(s i) ≠ 4 → g s = 0
  --> ⊢ ∑ s, g s = (∑ s, if ∑ i, ↑(s i) = 4 then 1 else 0) * av fun σ => g (s0 ∘ ⇑σ)
  have := av_s univ fun (s : Fin 8 → Fin 2) σ => g (s ∘ σ)
  --> this : (av fun σ => ∑ i, g (i ∘ ⇑σ)) = ∑ i, av fun σ => g (i ∘ ⇑σ)
  simp only [sumP _ g, av_c] at this
  --> this : ∑ n, g n = ∑ i, av fun σ => g (i ∘ ⇑σ)
  rw [this, sum_mul]; refine sum_congr rfl fun s _ => ?_
  --> s : Fin 8 → Fin 2;  x✝ : s ∈ univ
  --> ⊢ (av fun σ => g (s ∘ ⇑σ)) = (if ∑ i, ↑(s i) = 4 then 1 else 0) * av fun σ => g (s0 ∘ ⇑σ)
  split_ifs with e
  --> e : ∑ i, ↑(s i) = 4  ⊢ (av fun σ => g (s ∘ ⇑σ)) = 1 * av fun σ => g (s0 ∘ ⇑σ)
  · obtain ⟨τ, k⟩ := orb s e
    --> τ : P8;  k : s ∘ ⇑τ = s0
    rw [← av_l τ, ← k, one_mul]; /-> ⊢ (av fun σ => g (s ∘ ⇑(τ * σ))) = av fun σ => g ((s ∘ ⇑τ) ∘ ⇑σ) -/ rfl
  --> e : ¬∑ i, ↑(s i) = 4  ⊢ (av fun σ => g (s ∘ ⇑σ)) = 0 * av fun σ => g (s0 ∘ ⇑σ)
  · simp [fun σ : P8 => h (s ∘ σ) fun k => e ((Equiv.sum_comp σ fun i => (s i).val).symm.trans k)]
def cs0 := exCs.choose
lemma cs0p : 0 < cs0 := exCs.choose_spec.1
abbrev St (J : Type) := List (J × Fin 2) → ℝ
def ss {J : Type} (l : List (J × Fin 2)) : ℕ := (l.map fun p => p.2.val).sum
structure Gd {J} (C : St J) : Prop where
  a : Alt C
  s : ∀ l, C l ≠ 0 → l.length = 8 ∧ ss l = 4
section
variable {J : Type} [Fintype J] (φ : J → N)
lemma ssF (n : Fin 8 → J × Fin 2) : ss (List.ofFn n) = ∑ i, (n i).2.val := by rw [ss, List.map_ofFn, List.sum_ofFn]; /-> ⊢ ∑ i, ((fun p => ↑p.2) ∘ n) i = ∑ i, ↑(n i).2 -/ rfl
def res (C : St J) (n : Fin 8 → J) : ℝ := C (List.ofFn fun i => (n i, s0 i))
lemma resP {C : St J} (h : Alt C) : Pa (res C) := fun i j a b n => by
  --> ⊢ res C (n ∘ ⇑(Equiv.swap i j)) = -res C n
  rw [res, res, ← neg_one_mul, ← sn_s a, ← h.pm]; congr 2; ext1 k
  --> k : Fin 8  ⊢ ((n ∘ ⇑(Equiv.swap i j)) k, s0 k) = ((fun i => (n i, s0 i)) ∘ ⇑(Equiv.swap i j)) k
  simp only [Function.comp, Equiv.swap_apply_def]; /-> ⊢ (n (if k = i then j else if k = j then i else k), s0 k) = (n (if k = i then j else if k = j then i else k), s0 (if k = i then j else if k = j then i else k)) -/ split_ifs <;> simp_all [s0]
lemma Pa.pm {c : (Fin 8 → J) → ℝ} (p : Pa c) (σ : P8) (h : s0 ∘ σ = s0) (n) : c (n ∘ σ) = sn σ * c n := by
  induction e : σ.support.card using Nat.strong_induction_on generalizing σ n with | _ m I =>
  --> m : ℕ
  --> I : ∀ m_1 < m, ∀ (σ : P8), s0 ∘ ⇑σ = s0 → ∀ (n : Fin 8 → J), #(Equiv.Perm.support σ) = m_1 → c (n ∘ ⇑σ) = sn σ * c n
  --> e : #(Equiv.Perm.support σ) = m
  by_cases z : σ = 1
  --> z : σ = 1
  · simp [z, sn]
  --> z : ¬σ = 1
  obtain ⟨i, k⟩ : ∃ i, σ i ≠ i := by simpa [Equiv.ext_iff] using z
  have h : ∀ i, s0 (σ i) = s0 i := congrFun h
  have := I _ (e ▸ Equiv.Perm.card_support_swap_mul k) (.swap i (σ i) * σ) (funext fun j => by simp only [Function.comp, Equiv.Perm.mul_apply]; rw [Equiv.apply_swap_eq_self (h i).symm, h]) (n ∘ Equiv.swap i (σ i)) rfl
  --> this : c ((n ∘ ⇑(Equiv.swap i (σ i))) ∘ ⇑(Equiv.swap i (σ i) * σ)) = sn (Equiv.swap i (σ i) * σ) * c (n ∘ ⇑(Equiv.swap i (σ i)))
  rw [sn_m, sn_s k.symm, p _ _ k.symm (by have := h i; unfold s0 at this; split_ifs at this <;> simp_all <;> omega)] at this
  --> this : c ((n ∘ ⇑(Equiv.swap i (σ i))) ∘ ⇑(Equiv.swap i (σ i) * σ)) = -1 * sn σ * -c n
  simpa [Function.comp_def] using this
lemma exC {c : (Fin 8 → J) → ℝ} (p : Pa c) : ∃ C, Gd C ∧ res C = c := by
  let w := av fun σ => if s0 ∘ σ = s0 then 1 else 0
  have wp : 0 < w := mul_pos (inv_pos.2 nGp) (sum_pos' (fun _ _ => by positivity) ⟨1, memAll _, by simp⟩)
  obtain ⟨t, ht⟩ : ∃ t : (Fin 8 → J × Fin 2) → ℝ, ∀ n, t n = av fun σ => sn σ * if Prod.snd ∘ n ∘ σ = s0 then c (Prod.fst ∘ n ∘ σ) / w else 0 := ⟨_, fun _ => rfl⟩
  have a (i j) (h : i ≠ j) (n) : t (n ∘ Equiv.swap i j) = -t n := by
    rw [ht, ht n, ← neg_one_mul, ← av_m]; conv_rhs => rw [← av_l (.swap i j)]
    --> ⊢ (av fun σ => sn σ * if Prod.snd ∘ (n ∘ ⇑(Equiv.swap i j)) ∘ ⇑σ = s0 then c (Prod.fst ∘ (n ∘ ⇑(Equiv.swap i j)) ∘ ⇑σ) / w else 0) = av fun σ => -1 * (sn (Equiv.swap i j * σ) * if Prod.snd ∘ n ∘ ⇑(Equiv.swap i j * σ) = s0 then c (Prod.fst ∘ n ∘ ⇑(Equiv.swap i j * σ)) / w else 0)
    simp only [sn_m, sn_s h, neg_mul, one_mul, neg_neg]; /-> ⊢ … = av fun σ => sn σ * … -/ rfl
  refine ⟨fun l => if h : l.length = 8 then t fun i => l[i.val] else 0, ⟨fun k u v l => ?_, fun l z => ?_⟩, funext fun n => ?_⟩
  --> k : List (J × Fin 2);  u v : J × Fin 2;  l : List (J × Fin 2)
  --> ⊢ (if h : (k ++ u :: v :: l).length = 8 then t fun i => (k ++ u :: v :: l)[↑i] else 0) = -if h : (k ++ v :: u :: l).length = 8 then t fun i => (k ++ v :: u :: l)[↑i] else 0
  · by_cases h : k.length + (l.length+1+1) = 8
    swap; /-> h : ¬k.length + (l.length + 1 + 1) = 8 -/ simp [h]
    --> h : k.length + (l.length + 1 + 1) = 8
    rw [dif_pos (by simpa using h), dif_pos (by simpa using h), ← a ⟨k.length, by omega⟩ ⟨k.length+1, by omega⟩ (by simp)]
    --> ⊢ (t fun i => (k ++ u :: v :: l)[↑i]) = t ((fun i => (k ++ v :: u :: l)[↑i]) ∘ ⇑(Equiv.swap ⟨k.length, ⋯⟩ ⟨k.length + 1, ⋯⟩))
    congr 1; ext1 i; simp only [Function.comp, Equiv.swap_apply_def, Fin.ext_iff]
    --> i : Fin 8
    --> ⊢ (k ++ u :: v :: l)[↑i] = (k ++ v :: u :: l)[↑(if ↑i = k.length then ⟨k.length + 1, ⋯⟩ else if ↑i = k.length + 1 then ⟨k.length, ⋯⟩ else i)]
    clear ht a; split_ifs <;> grind
  --> l : List (J × Fin 2);  z : (if h : l.length = 8 then t fun i => l[↑i] else 0) ≠ 0
  --> ⊢ l.length = 8 ∧ ss l = 4
  · obtain ⟨h, z⟩ := dite_ne_right_iff.1 z
    --> h : l.length = 8;  z : (t fun i => l[↑i]) ≠ 0
    rw [ht] at z
    --> z : (av fun σ => sn σ * if Prod.snd ∘ (fun i => l[↑i]) ∘ ⇑σ = s0 then c (Prod.fst ∘ (fun i => l[↑i]) ∘ ⇑σ) / w else 0) ≠ 0
    obtain ⟨σ, _, z⟩ := exists_ne_zero_of_sum_ne_zero (right_ne_zero_of_mul z)
    --> σ : P8;  left✝ : σ ∈ All
    --> z : (sn σ * if Prod.snd ∘ (fun i => l[↑i]) ∘ ⇑σ = s0 then c (Prod.fst ∘ (fun i => l[↑i]) ∘ ⇑σ) / w else 0) ≠ 0
    have e := congrFun (ite_ne_right_iff.1 (right_ne_zero_of_mul z)).1
    --> e : ∀ (a : Fin 8), (Prod.snd ∘ (fun i => l[↑i]) ∘ ⇑σ) a = s0 a
    refine ⟨h, (congrArg ss (List.ext_getElem (l₂ := List.ofFn fun i : Fin 8 => l[i.val]) (by simp [h]) (by simp only [List.getElem_ofFn, implies_true]))).trans ?_⟩
    --> ⊢ ss (List.ofFn fun i => l[↑i]) = 4
    rw [ssF, ← Equiv.sum_comp σ]; simp only [Function.comp] at e; simp only [e]; /-> e : ∀ (a : Fin 8), l[↑(σ a)].2 = s0 a  ⊢ ∑ x, ↑(s0 x) = 4 -/ decide
  --> n : Fin 8 → J  ⊢ res (fun l => if h : l.length = 8 then t fun i => l[↑i] else 0) n = c n
  · simp only [res, List.length_ofFn, List.getElem_ofFn, dite_true, ht]
    --> ⊢ (av fun σ => sn σ * if Prod.snd ∘ (fun i => (n ⟨↑i, ⋯⟩, s0 ⟨↑i, ⋯⟩)) ∘ ⇑σ = s0 then c (Prod.fst ∘ (fun i => (n ⟨↑i, ⋯⟩, s0 ⟨↑i, ⋯⟩)) ∘ ⇑σ) / w else 0) = c n
    rw [← div_mul_cancel₀ (c n) wp.ne', ← av_m]; congr 1; ext σ
    --> σ : P8  ⊢ (sn σ * …) = c n / w * if s0 ∘ ⇑σ = s0 then 1 else 0
    change sn σ * (if s0 ∘ σ = s0 then c (n ∘ σ) / w else 0) = _
    --> ⊢ (sn σ * if s0 ∘ ⇑σ = s0 then c (n ∘ ⇑σ) / w else 0) = c n / w * if s0 ∘ ⇑σ = s0 then 1 else 0
    split_ifs with h
    --> h : s0 ∘ ⇑σ = s0  ⊢ sn σ * (c (n ∘ ⇑σ) / w) = c n / w * 1
    · rw [p.pm σ h]; /-> ⊢ sn σ * (sn σ * c n / w) = c n / w * 1 -/ linear_combination c n / w * sn_q σ
    --> h : ¬s0 ∘ ⇑σ = s0  ⊢ sn σ * 0 = c n / w * 0
    · simp
def vec (C : St J) (s : Fin 2) (l : List (J × Fin 2)) : N := ∑ p, C ((p,s)::l) • φ p
def ten (C : St J) (s t : Fin 2) (l : List (J × Fin 2)) : TN := ∑ q, vec φ C s ((q,t)::l) ⊗ₜ φ q
lemma ten_e (C s t l) : ten φ C s t l = ∑ q, ∑ p, C ((p,s)::(q,t)::l) • φ p ⊗ₜ[ℝ] φ q := by simp only [ten, vec, TensorProduct.sum_tmul, TensorProduct.smul_tmul']
def B1 (B : BF N) (C D : St J) : ℝ := Tn 7 fun l => ∑ s, B (vec φ C s l) (vec φ D s l)
def B2 (B : BF TN) (C D : St J) : ℝ := Tn 6 fun l => ∑ s, ∑ t, B (ten φ C s t l) (ten φ D s t l)
def B0 (C D : St J) : ℝ := Tn 8 fun l => C l * D l
def Hl (h : BF N) (V : BF TN) (C D : St J) : ℝ := 8 * B1 φ h C D + 28 * B2 φ V C D
variable {φ}
lemma B1S (o : ON φ) (C D) : B1 φ SS C D = B0 C D := by simp only [B1, B0, vec, o.ip]; rw [Tn_S 7]; /-> ⊢ (Tn 7 fun l => ∑ s, ∑ p, C ((p, s) :: l) * D ((p, s) :: l)) = Tn 7 fun l => ∑ p, C (p :: l) * D (p :: l) -/ simp only [Fintype.sum_prod_type_right]
lemma bridge (o : ON φ) {C : St J} (g : Gd C) (k : K4) : cs0 * Kf φ (res C) k = Tn 6 fun l => ∑ s, ∑ t, ∑ q, ∑ p, ∑ b, ∑ a, C ((p,s)::(q,t)::l) * C ((a,s)::(b,t)::l) * k (φ p) (φ q) (φ a) (φ b) := by
  classical
  let t := fun (s : Fin 8 → Fin 2) (n : Fin 8 → J) => C (List.ofFn fun i => (n i, s i))
  refine Eq.trans ?_ ((exCs.choose_spec.2 (fun s => ∑ n, ∑ m, t s n * t s m * Kr φ k n m) fun s h => ?_).symm.trans ?_)
  --> ⊢ cs0 * Kf φ (res C) k = exCs.choose * av fun σ => ∑ n, ∑ m, t (s0 ∘ ⇑σ) n * t (s0 ∘ ⇑σ) m * Kr φ k n m
  · refine congrArg _ (congrArg av (funext fun σ => Eq.symm ?_))
    --> σ : P8
    --> ⊢ ∑ n, ∑ m, t (s0 ∘ ⇑σ) n * t (s0 ∘ ⇑σ) m * Kr φ k n m = ∑ n, ∑ m, res C n * res C m * Kr φ k (n ∘ ⇑σ) (m ∘ ⇑σ)
    rw [← sumP σ]; refine sum_congr rfl fun n _ => ?_
    --> n : Fin 8 → J;  x✝ : n ∈ univ  ⊢ ∑ m, t (s0 ∘ ⇑σ) (n ∘ ⇑σ) * t (s0 ∘ ⇑σ) m * Kr φ k (n ∘ ⇑σ) m = …
    rw [← sumP σ]; refine sum_congr rfl fun m _ => ?_
    --> m : Fin 8 → J;  x✝ : m ∈ univ
    --> ⊢ t (s0 ∘ ⇑σ) (n ∘ ⇑σ) * t (s0 ∘ ⇑σ) (m ∘ ⇑σ) * Kr φ k (n ∘ ⇑σ) (m ∘ ⇑σ) = …
    have e (n) : t (s0 ∘ σ) (n ∘ σ) = sn σ * res C n := g.a.pm σ fun i => (n i, s0 i)
    rw [e, e]; /-> ⊢ sn σ * res C n * (sn σ * res C m) * Kr φ k (n ∘ ⇑σ) (m ∘ ⇑σ) = res C n * res C m * Kr φ k (n ∘ ⇑σ) (m ∘ ⇑σ) -/ linear_combination res C n * res C m * Kr φ k (n ∘ σ) (m ∘ σ) * sn_q σ
  --> s : Fin 8 → Fin 2;  h : ∑ i, ↑(s i) ≠ 4  ⊢ ∑ n, ∑ m, t s n * t s m * Kr φ k n m = 0
  · have this (n) : t s n = 0 := by_contra fun z => h ((ssF fun i => (n i, s i)).symm.trans (g.s _ z).2)
    simp [this]
  --> ⊢ ∑ s, ∑ n, ∑ m, t s n * t s m * Kr φ k n m = …
  have e (G : List (J × Fin 2) → ℝ) : Tn 6 G = ∑ s : Fin 6 → Fin 2, ∑ n : Fin 6 → J, G (List.ofFn fun i => (n i, s i)) := by
    rw [Tn, ← (Equiv.arrowProdEquivProdArrow _ _ _).symm.sum_comp, Fintype.sum_prod_type_right]; /-> ⊢ ∑ y, ∑ x, G (List.ofFn ((Equiv.arrowProdEquivProdArrow (Fin 6) (fun i => J) fun i => Fin 2).symm (x, y))) = … -/ rfl
  have f (s u r p q n) : t (Fin.cons s (Fin.cons u r)) (Fin.cons p (Fin.cons q n)) = C ((p,s)::(q,u)::List.ofFn fun i => (n i, r i)) := rfl
  simp only [sumCons (m := 7), sumCons (m := 6), f, Kr, Fin.cons_zero, Fin.cons_one, Fin.cons_succ, o _ _, Fintype.prod_boole, ← funext_iff, mul_ite, mul_one, mul_zero, sum_ite_eq, mem_univ, if_true]
  --> ⊢ ∑ x, ∑ x_1, ∑ x_2, ∑ x_3, ∑ x_4, ∑ x_5, ∑ x_6, ∑ x_7, C ((x_3, x) :: (x_4, x_1) :: List.ofFn fun i => (x_5 i, x_2 i)) * C ((x_6, x) :: (x_7, x_1) :: List.ofFn fun i => (x_5 i, x_2 i)) * k (φ x_3) (φ x_4) (φ x_6) (φ x_7) = …
  rw [Tn_s]; refine sum_congr rfl fun s _ => ?_
  --> s : Fin 2;  x✝ : s ∈ univ
  --> ⊢ ∑ x, ∑ x_1, ∑ x_2, ∑ x_3, ∑ x_4, ∑ x_5, ∑ x_6, C ((x_2, s) :: (x_3, x) :: List.ofFn fun i => (x_4 i, x_1 i)) * C ((x_5, s) :: (x_6, x) :: List.ofFn fun i => (x_4 i, x_1 i)) * k (φ x_2) (φ x_3) (φ x_5) (φ x_6) = Tn 6 fun l => …
  rw [Tn_s]; refine sum_congr rfl fun u _ => ?_
  --> u : Fin 2;  x✝ : u ∈ univ
  --> ⊢ ∑ x, ∑ x_1, ∑ x_2, ∑ x_3, ∑ x_4, ∑ x_5, C ((x_1, s) :: (x_2, u) :: List.ofFn fun i => (x_3 i, x i)) * C ((x_4, s) :: (x_5, u) :: List.ofFn fun i => (x_3 i, x i)) * k (φ x_1) (φ x_2) (φ x_4) (φ x_5) = Tn 6 fun l => ∑ q, ∑ p, ∑ b, ∑ a, C ((p, s) :: (q, u) :: l) * C ((a, s) :: (b, u) :: l) * k (φ p) (φ q) (φ a) (φ b)
  rw [e]; refine sum_congr rfl fun r _ => ?_
  --> r : Fin 6 → Fin 2;  x✝ : r ∈ univ
  --> ⊢ ∑ x, ∑ x_1, ∑ x_2, ∑ x_3, ∑ x_4, C ((x, s) :: (x_1, u) :: List.ofFn fun i => (x_2 i, r i)) * C ((x_3, s) :: (x_4, u) :: List.ofFn fun i => (x_2 i, r i)) * k (φ x) (φ x_1) (φ x_3) (φ x_4) = ∑ n, ∑ q, ∑ p, ∑ b, ∑ a, C ((p, s) :: (q, u) :: List.ofFn fun i => (n i, r i)) * C ((a, s) :: (b, u) :: List.ofFn fun i => (n i, r i)) * k (φ p) (φ q) (φ a) (φ b)
  rw [sum_comm_cycle]; refine sum_congr rfl fun n _ => ?_
  --> n : Fin 6 → J;  x✝ : n ∈ univ
  --> ⊢ ∑ x, ∑ y, ∑ x_1, ∑ x_2, C ((x, s) :: (y, u) :: List.ofFn fun i => (n i, r i)) * C ((x_1, s) :: (x_2, u) :: List.ofFn fun i => (n i, r i)) * k (φ x) (φ y) (φ x_1) (φ x_2) = …
  rw [sum_comm]; /-> ⊢ ∑ y, ∑ x, … = … -/ exact sum_congr rfl fun _ _ => sum_congr rfl fun _ _ => sum_comm
lemma B1e (B C D) : B1 φ B C D = Tn 6 fun l => ∑ s, ∑ t, ∑ q, B (vec φ C s ((q,t)::l)) (vec φ D s ((q,t)::l)) := by
  rw [B1, Tn_S]; refine Tn_eq fun l => ?_
  --> l : List (J × Fin 2)  ⊢ ∑ p, ∑ s, (B (vec φ C s (p :: l))) (vec φ D s (p :: l)) = …
  rw [sum_comm]; /-> ⊢ ∑ y, ∑ x, (B (vec φ C y (x :: l))) (vec φ D y (x :: l)) = … -/ simp only [Fintype.sum_prod_type_right]
lemma br1 (o : ON φ) {C : St J} (g : Gd C) (B : BF N) : cs0 * Kf φ (res C) (k1 B) = B1 φ B C C := by
  classical
  rw [bridge o g, B1e]; refine Tn_eq fun l => sum_congr rfl fun s _ => sum_congr rfl fun t _ => sum_congr rfl fun q _ => ?_
  --> l : List (J × Fin 2);  s : Fin 2;  x✝² : s ∈ univ;  t : Fin 2;  x✝¹ : t ∈ univ;  q : J;  x✝ : q ∈ univ
  --> ⊢ ∑ p, ∑ b, ∑ a, C ((p, s) :: (q, t) :: l) * C ((a, s) :: (b, t) :: l) * k1 B (φ p) (φ q) (φ a) (φ b) = (B (vec φ C s ((q, t) :: l))) (vec φ C s ((q, t) :: l))
  simp only [k1, o _ _, mul_ite, mul_one, mul_zero, sum_ite_irrel, sum_const_zero, sum_ite_eq, mem_univ, if_true, vec]; bis; rw [sum_comm]; /-> ⊢ ∑ y, ∑ x, C ((x, s) :: (q, t) :: l) * C ((y, s) :: (q, t) :: l) * (B (φ x)) (φ y) = ∑ x, ∑ i, C ((x, s) :: (q, t) :: l) * (C ((i, s) :: (q, t) :: l) * (B (φ i)) (φ x)) -/ sr
lemma brH (o : ON φ) {C : St J} (g : Gd C) : cs0 * Kf φ (res C) kH = Hl φ hh VV C C := by
  have : cs0 * Kf φ (res C) V4 = B2 φ VV C C := by
    rw [bridge o g]; refine Tn_eq fun l => ?_
    --> l : List (J × Fin 2)
    --> ⊢ ∑ s, ∑ t, ∑ q, ∑ p, ∑ b, ∑ a, C ((p, s) :: (q, t) :: l) * C ((a, s) :: (b, t) :: l) * V4 (φ p) (φ q) (φ a) (φ b) = ∑ s, ∑ t, (VV (ten φ C s t l)) (ten φ C s t l)
    simp only [ten_e]; bis; simp only [VV_t]; conv_rhs => enter [2, _, 2, _, 2, _, 2, _, 2, _, 2, _]; rw [V4s]
    --> ⊢ … = ∑ x, ∑ x_1, ∑ x_2, ∑ x_3, ∑ x_4, ∑ x_5, C ((x_3, x) :: (x_2, x_1) :: l) * (C ((x_5, x) :: (x_4, x_1) :: l) * V4 (φ x_3) (φ x_2) (φ x_5) (φ x_4))
    sr
  unfold kH; rw [Kf_lin, Hl, ← this, ← br1 o g]; /-> ⊢ cs0 * (8 * Kf φ (res C) (k1 hh) + 28 * Kf φ (res C) V4) = 8 * (cs0 * Kf φ (res C) (k1 hh)) + 28 * (cs0 * Kf φ (res C) V4) -/ ring
lemma var2 {E} (h : LB E) (o : ON φ) {C : St J} (g : Gd C) : E * B0 C C ≤ Hl φ hh VV C C := by
  rw [← B1S o, ← br1 o g, ← brH o g, mul_left_comm]; /-> ⊢ cs0 * (E * Kf φ (res C) (k1 SS)) ≤ cs0 * Kf φ (res C) kH -/ exact mul_le_mul_of_nonneg_left (var1 φ _ h (resP g.a)) cs0p.le
lemma var3 {E} (h : LB E) (o : ON φ) {C D : St J} (g : Gd C) (k : Gd D) (t : ℝ) : 0 ≤ (Hl φ hh VV C C - E * B0 C C) + 2*t*(Hl φ hh VV C D - E * B0 C D) + t^2*(Hl φ hh VV D D - E * B0 D D) := by
  have := var2 h o (C := fun l => C l + t * D l) ⟨fun p a b l => by rw [g.a, k.a]; ring, fun l z => by by_cases e : C l = 0; exact k.s l (by aesop); /-> l : List (J × Fin 2);  z : C l + t * D l ≠ 0;  e : ¬C l = 0  ⊢ l.length = 8 ∧ ss l = 4 -/ exact g.s l e⟩
  --> this : (E * B0 (fun l => C l + t * D l) fun l => C l + t * D l) ≤ Hl φ hh VV (fun l => C l + t * D l) fun l => C l + t * D l
  have a (s l) : vec φ (fun l => C l + t * D l) s l = vec φ C s l + t • vec φ D s l := by simp [vec, add_smul, sum_add_distrib, smul_sum, mul_smul]
  have b (s u l) : ten φ (fun l => C l + t * D l) s u l = ten φ C s u l + t • ten φ D s u l := by simp [ten_e, add_smul, sum_add_distrib, smul_sum, mul_smul]
  simp only [← B1S o, Hl, B1, B2, a, b] at this ⊢; bil at this
  simp only [sum_add_distrib, ← mul_sum, Tn_a, Tn_m, SP.s (vec φ D _ _) (vec φ C _ _), hs (vec φ D _ _) (vec φ C _ _), VP.s (ten φ D _ _ _) (ten φ C _ _ _)] at this
  linarith
def act (a : J → J → ℝ) : St J → St J
  | _, [] => 0
  | C, p::l => ∑ q, a p.1 q * C ((q,p.2)::l) + act a (fun l => C (p::l)) l
variable (a : J → J → ℝ)
lemma act_s {α} (s : Finset α) (c : α → ℝ) (f : α → St J) (l) : act a (fun l => ∑ i ∈ s, c i * f i l) l = ∑ i ∈ s, c i * act a (f i) l := by
  induction l generalizing f with
  --> ⊢ act a (fun l => ∑ i ∈ s, c i * f i l) [] = ∑ i ∈ s, c i * act a (f i) []
  | nil => simp [act]
  --> p : J × Fin 2
  --> I : ∀ (f : α → St J), act a (fun l => ∑ i ∈ s, c i * f i l) l = ∑ i ∈ s, c i * act a (f i) l
  --> ⊢ act a (fun l => ∑ i ∈ s, c i * f i l) (p :: l) = ∑ i ∈ s, c i * act a (f i) (p :: l)
  | cons p l I => simp only [act, I, mul_add, sum_add_distrib, mul_sum]; rw [sum_comm]; /-> ⊢ ∑ y ∈ s, ∑ x, a p.1 x * (c y * f y ((x, p.2) :: l)) + ∑ i ∈ s, c i * act a (fun l => f i (p :: l)) l = ∑ x ∈ s, ∑ i, c x * (a p.1 i * f x ((i, p.2) :: l)) + ∑ i ∈ s, c i * act a (fun l => f i (p :: l)) l -/ simp only [mul_left_comm]
lemma actG {C : St J} (g : Gd C) : Gd (act a C) := by
  constructor
  --> ⊢ Alt (act a C)
  · have h := g.a; clear g
    --> h : Alt C
    intro k u v l
    --> k : List (J × Fin 2);  u v : J × Fin 2;  l : List (J × Fin 2)
    --> ⊢ act a C (k ++ u :: v :: l) = -act a C (k ++ v :: u :: l)
    induction k generalizing C with
    | nil =>
      --> ⊢ act a C ([] ++ u :: v :: l) = -act a C ([] ++ v :: u :: l)
      have := act_s a {()} (fun _ => -1) (fun _ l => C (v::u::l)) l
      --> this : act a (fun l => ∑ i ∈ {()}, -1 * C (v :: u :: l)) l = ∑ i ∈ {()}, -1 * act a (fun l => C (v :: u :: l)) l
      simp [act, h.s u, h.s _ v] at this ⊢; rw [this]; /-> this : act a (fun l => -C (v :: u :: l)) l = -act a (fun l => C (v :: u :: l)) l  ⊢ -∑ x, a u.1 x * C (v :: (x, u.2) :: l) + (-∑ x, a v.1 x * C ((x, v.2) :: u :: l) + -act a (fun l => C (v :: u :: l)) l) = -act a (fun l => C (v :: u :: l)) l + -∑ x, a u.1 x * C (v :: (x, u.2) :: l) + -∑ q, a v.1 q * C ((q, v.2) :: u :: l) -/ ring
    --> p : J × Fin 2;  I : ∀ {C : St J}, Alt C → act a C (k ++ u :: v :: l) = -act a C (k ++ v :: u :: l)
    --> ⊢ act a C (p :: k ++ u :: v :: l) = -act a C (p :: k ++ v :: u :: l)
    | cons p k I => simp [act, I (h.t p), fun p => show C (p::(k++u::v::l)) = -C (p::(k++v::u::l)) from h (p::k) u v l]; /-> ⊢ -∑ x, a p.1 x * C ((x, p.2) :: (k ++ v :: u :: l)) + -act a (fun l => C (p :: l)) (k ++ v :: u :: l) = -act a (fun l => C (p :: l)) (k ++ v :: u :: l) + -∑ q, a p.1 q * C ((q, p.2) :: (k ++ v :: u :: l)) -/ ring
  --> ⊢ ∀ (l : List (J × Fin 2)), act a C l ≠ 0 → l.length = 8 ∧ ss l = 4
  have k (l) : ∀ C : St J, (∀ k, k.length = l.length → ss k = ss l → C k = 0) → act a C l = 0 := by
    induction l with
    --> ⊢ ∀ (C : St J), (∀ (k : List (J × Fin 2)), k.length = [].length → ss k = ss [] → C k = 0) → act a C [] = 0
    | nil => simp [act]
    | cons p l I =>
      --> p : J × Fin 2
      --> I : ∀ (C : St J), (∀ (k : List (J × Fin 2)), k.length = l.length → ss k = ss l → C k = 0) → act a C l = 0
      --> ⊢ ∀ (C : St J), (∀ (k : List (J × Fin 2)), k.length = (p :: l).length → ss k = ss (p :: l) → C k = 0) → act a C (p :: l) = 0
      intro C h
      --> g : Gd C✝;  h : ∀ (k : List (J × Fin 2)), k.length = (p :: l).length → ss k = ss (p :: l) → C k = 0
      rw [act, I _ fun k u v => h _ (by simpa) (by simpa [ss] using v)]; /-> ⊢ ∑ q, a p.1 q * C ((q, p.2) :: l) + 0 = 0 -/ simp [fun q => h ((q,p.2)::l) rfl rfl]
  exact fun l z => by_contra fun n => z (k l C fun k u v => by_contra fun z => n (u ▸ v ▸ g.s k z))
lemma actA (h : ∀ p q, a p q = -a q p) (m) (f g : St J) : Tn m (fun l => f l * act a g l) + Tn m (fun l => g l * act a f l) = 0 := by
  induction m generalizing f g with
  --> ⊢ ((Tn 0 fun l => f l * act a g l) + Tn 0 fun l => g l * act a f l) = 0
  | zero => simp [Tn_0, act]
  | succ m I =>
    --> I : ∀ (f g : St J), ((Tn m fun l => f l * act a g l) + Tn m fun l => g l * act a f l) = 0
    --> ⊢ ((Tn (m + 1) fun l => f l * act a g l) + Tn (m + 1) fun l => g l * act a f l) = 0
    simp only [Tn_S, act, mul_add, sum_add_distrib, Tn_a]
    --> ⊢ ((Tn m fun l => ∑ x, f (x :: l) * ∑ q, a x.1 q * g ((q, x.2) :: l)) + Tn m fun l => ∑ x, f (x :: l) * act a (fun l => g (x :: l)) l) + ((Tn m fun l => ∑ x, g (x :: l) * ∑ q, a x.1 q * f ((q, x.2) :: l)) + Tn m fun l => ∑ x, g (x :: l) * act a (fun l => f (x :: l)) l) = 0
    rw [add_add_add_comm, ← Tn_a, Tn_s, Tn_s, ← sum_add_distrib]
    --> ⊢ (Tn m fun l => … + …) + ∑ x, ((Tn m fun l => f (x :: l) * act a (fun l => g (x :: l)) l) + Tn m fun l => …) = 0
    simp only [I, sum_const_zero, add_zero]
    --> ⊢ (Tn m fun l => ∑ x, f (x :: l) * ∑ q, a x.1 q * g ((q, x.2) :: l) + ∑ x, g (x :: l) * ∑ q, a x.1 q * f ((q, x.2) :: l)) = 0
    refine sum_eq_zero fun n _ => ?_
    --> n : Fin m → J × Fin 2;  x✝ : n ∈ univ  ⊢ (fun l => …) (List.ofFn n) = 0
    simp only [Fintype.sum_prod_type_right, mul_sum]; rw [← sum_add_distrib]; refine sum_eq_zero fun s _ => ?_
    --> s : Fin 2;  x✝ : s ∈ univ
    --> ⊢ ∑ x, ∑ x_1, f ((x, s) :: List.ofFn n) * (a x x_1 * g ((x_1, s) :: List.ofFn n)) + ∑ x, ∑ x_1, g ((x, s) :: List.ofFn n) * (a x x_1 * f ((x_1, s) :: List.ofFn n)) = 0
    rw [sum_comm]; simp only [← sum_add_distrib]; /-> ⊢ ∑ x, ∑ x_1, (f ((x_1, s) :: List.ofFn n) * (a x_1 x * g ((x, s) :: List.ofFn n)) + …) = 0 -/ exact sum_eq_zero fun p _ => sum_eq_zero fun q _ => by rw [h p q]; /-> p : J;  x✝¹ : p ∈ univ;  q : J;  x✝ : q ∈ univ  ⊢ f ((q, s) :: List.ofFn n) * (a q p * g ((p, s) :: List.ofFn n)) + g ((p, s) :: List.ofFn n) * (-a q p * f ((q, s) :: List.ofFn n)) = 0 -/ ring
lemma actZ (h : ∀ p q, a p q = -a q p) (m) {V α} [Fintype α] [AddCommGroup V] [Module ℝ V] (B : BF V) (s : ∀ a b, B a b = B b a) (v : α → V) (f : α → St J) : Tn m (fun l => B (∑ i, f i l • v i) (∑ i, act a (f i) l • v i)) = 0 := by
  have e (x y z : ℝ) : x*(y*z) = z*(y*x) := by ring
  bis; simp only [Tn_s, e (act _ _ _), Tn_m]
  --> ⊢ (∑ x, ∑ x_1, (B (v x_1)) (v x) * Tn m fun l => f x_1 l * act a (f x) l) = 0
  rw [← add_self_eq_zero]; nth_rw 1 [sum_comm]; simp only [← sum_add_distrib]
  --> ⊢ ∑ x, ∑ x_1, (((B (v x)) (v x_1) * Tn m fun l => f x l * act a (f x_1) l) + …) = 0
  exact sum_eq_zero fun p _ => sum_eq_zero fun q _ => by rw [s, ← mul_add, actA a h, mul_zero]
lemma actB {K : ℝ} (k : 0 ≤ K) (h : ∀ v : J → ℝ, ∑ p, (∑ q, a p q * v q)^2 ≤ K * ∑ p, v p^2) (m) (f : St J) : Tn m (fun l => act a f l^2) ≤ (2^(m+1)-2) * K * Tn m fun l => f l^2 := by
  induction m generalizing f with
  --> ⊢ (Tn 0 fun l => act a f l ^ 2) ≤ (2 ^ (0 + 1) - 2) * K * Tn 0 fun l => f l ^ 2
  | zero => simp [Tn_0, act]
  | succ m I =>
    --> I : ∀ (f : St J), (Tn m fun l => act a f l ^ 2) ≤ (2 ^ (m + 1) - 2) * K * Tn m fun l => f l ^ 2
    --> ⊢ (Tn (m + 1) fun l => act a f l ^ 2) ≤ (2 ^ (m + 1 + 1) - 2) * K * Tn (m + 1) fun l => f l ^ 2
    have b := sum_le_sum (s := univ) fun p _ => I fun l => f (p::l)
    --> b : (∑ i, Tn m fun l => act a (fun l => f (i :: l)) l ^ 2) ≤ ∑ i, (2 ^ (m + 1) - 2) * K * Tn m fun l => f (i :: l) ^ 2
    rw [← mul_sum, ← Tn_s, ← Tn_s] at b
    --> b : (Tn m fun l => ∑ a_1, act a (fun l => f (a_1 :: l)) l ^ 2) ≤ (2 ^ (m + 1) - 2) * K * Tn m fun l => ∑ a, f (a :: l) ^ 2
    have c : Tn (m+1) (fun l => act a f l^2) ≤ Tn m fun l => 2 * (K * ∑ p, f (p::l)^2 + ∑ p, act a (fun l => f (p::l)) l^2) := by
      rw [Tn_S]; refine Tn_le fun l => (sum_le_sum fun _ _ => add_sq_le).trans ?_
      --> l : List (J × Fin 2)
      --> ⊢ ∑ i, 2 * ((∑ q, a i.1 q * f ((q, i.2) :: l)) ^ 2 + act a (fun l => f (i :: l)) l ^ 2) ≤ …
      rw [← mul_sum, sum_add_distrib]; gcongr 2
      --> ⊢ ∑ x, (∑ q, a x.1 q * f ((q, x.2) :: l)) ^ 2 ≤ K * ∑ p, f (p :: l) ^ 2
      simp only [Fintype.sum_prod_type_right]; rw [mul_sum]; /-> ⊢ ∑ x, ∑ x_1, (∑ x_2, a x_1 x_2 * f ((x_2, x) :: l)) ^ 2 ≤ ∑ i, K * ∑ x, f ((x, i) :: l) ^ 2 -/ exact sum_le_sum fun s _ => h _
    simp only [Tn_m, Tn_a] at c; rw [Tn_S m fun l => f l^2]; /-> c : (Tn (m + 1) fun l => act a f l ^ 2) ≤ 2 * ((K * Tn m fun l => ∑ p, f (p :: l) ^ 2) + Tn m fun l => …)  ⊢ (Tn (m + 1) fun l => act a f l ^ 2) ≤ (2 ^ (m + 1 + 1) - 2) * K * Tn m fun l => ∑ p, f (p :: l) ^ 2 -/ linear_combination c + 2*b
variable {a} {A : N →ₗ[ℝ] N} (hA : ∀ q, A (φ q) = ∑ p, a p q • φ p)
include hA
lemma Asum (v : J → ℝ) : A (∑ p, v p • φ p) = ∑ p, (∑ q, a p q * v q) • φ p := by
  simp only [map_sum, map_smul, hA, smul_sum, sum_smul, smul_smul, mul_comm]; /-> ⊢ ∑ x, ∑ x_1, (a x_1 x * v x) • φ x_1 = ∑ x, ∑ i, (a x i * v i) • φ x -/ exact sum_comm
lemma vecA (C s l) : vec φ (act a C) s l = A (vec φ C s l) + ∑ p, act a (fun l => C ((p,s)::l)) l • φ p := by simp only [vec, Asum hA, act, add_smul, sum_add_distrib]
lemma comm (h : ∀ p q, a p q = -a q p) (C : St J) : B0 C (act a C) = 0 ∧ Hl φ (FF + cm hh A) (cm VV (A2 A)) C C = 8 * B1 φ FF C C + 2 * Hl φ hh VV C (act a C) := by
  refine ⟨add_self_eq_zero.1 (actA a h 8 C C), ?_⟩
  --> ⊢ Hl φ (FF + cm hh A) (cm VV (A2 A)) C C = 8 * B1 φ FF C C + 2 * Hl φ hh VV C (act a C)
  have e (s t l) : ten φ (act a C) s t l = A2 A (ten φ C s t l) + ∑ z : J × J, act a (fun l => C ((z.2,s)::(z.1,t)::l)) l • φ z.2 ⊗ₜ[ℝ] φ z.1 := by
    simp only [ten, vecA hA, act, map_sum, A2_t, add_smul, sum_add_distrib, TensorProduct.add_tmul, Fintype.sum_prod_type, add_assoc]
    --> ⊢ ∑ x, A (vec φ C s ((x, t) :: l)) ⊗ₜ[ℝ] φ x + (∑ x, (∑ x_1, (∑ x_2, a x x_2 * C ((x_1, s) :: (x_2, t) :: l)) • φ x_1) ⊗ₜ[ℝ] φ x + ∑ x, (∑ x_1, act a (fun l => C ((x_1, s) :: (x, t) :: l)) l • φ x_1) ⊗ₜ[ℝ] φ x) = ∑ x, A (vec φ C s ((x, t) :: l)) ⊗ₜ[ℝ] φ x + (∑ x, vec φ C s ((x, t) :: l) ⊗ₜ[ℝ] A (φ x) + ∑ x, ∑ x_1, act a (fun l => C ((x_1, s) :: (x, t) :: l)) l • φ x_1 ⊗ₜ[ℝ] φ x)
    congr 2
    --> ⊢ ∑ x, (∑ x_1, (∑ x_2, a x x_2 * C ((x_1, s) :: (x_2, t) :: l)) • φ x_1) ⊗ₜ[ℝ] φ x = ∑ x, vec φ C s ((x, t) :: l) ⊗ₜ[ℝ] A (φ x)
    · simp only [hA, vec, TensorProduct.sum_tmul, TensorProduct.tmul_sum, sum_smul, ← TensorProduct.smul_tmul', TensorProduct.tmul_smul, smul_sum, smul_smul]
      --> ⊢ ∑ x, ∑ a_1, ∑ a_2, (a x a_2 * C ((a_1, s) :: (a_2, t) :: l)) • φ a_1 ⊗ₜ[ℝ] φ x = ∑ x, ∑ x_1, ∑ x_2, (a x_1 x * C ((x_2, s) :: (x, t) :: l)) • φ x_2 ⊗ₜ[ℝ] φ x_1
      rw [sum_comm_cycle]
    --> ⊢ ∑ x, (∑ x_1, act a (fun l => C ((x_1, s) :: (x, t) :: l)) l • φ x_1) ⊗ₜ[ℝ] φ x = ∑ x, ∑ x_1, act a (fun l => C ((x_1, s) :: (x, t) :: l)) l • φ x_1 ⊗ₜ[ℝ] φ x
    · simp only [TensorProduct.sum_tmul, TensorProduct.smul_tmul']
  have u (s) := actZ a h 7 hh hs φ fun p l => C ((p,s)::l)
  --> u : ∀ (s : Fin 2), (Tn 7 fun l => (hh (∑ i, C ((i, s) :: l) • φ i)) (∑ i, act a (fun l => C ((i, s) :: l)) l • φ i)) = 0
  have v (s t) := actZ a h 6 VV VP.s (fun z : J × J => φ z.2 ⊗ₜ[ℝ] φ z.1) fun z l => C ((z.2,s)::(z.1,t)::l)
  --> v : ∀ (s t : Fin 2), (Tn 6 fun l => (VV (∑ i, C ((i.2, s) :: (i.1, t) :: l) • φ i.2 ⊗ₜ[ℝ] φ i.1)) (∑ i, act a (fun l => C ((i.2, s) :: (i.1, t) :: l)) l • φ i.2 ⊗ₜ[ℝ] φ i.1)) = 0
  simp only [Fintype.sum_prod_type, ← ten_e, ← vec.eq_1] at u v e
  --> u : ∀ (s : Fin 2), (Tn 7 fun l => (hh (vec φ C s l)) (∑ i, act a (fun l => C ((i, s) :: l)) l • φ i)) = 0
  --> v : ∀ (s t : Fin 2), (Tn 6 fun l => (VV (ten φ C s t l)) (∑ x, ∑ x_1, act a (fun l => C ((x_1, s) :: (x, t) :: l)) l • φ x_1 ⊗ₜ[ℝ] φ x)) = 0
  --> e : ∀ (s t : Fin 2) (l : List (J × Fin 2)), ten φ (act a C) s t l = (A2 A) (ten φ C s t l) + ∑ x, ∑ x_1, act a (fun l => C ((x_1, s) :: (x, t) :: l)) l • φ x_1 ⊗ₜ[ℝ] φ x
  simp only [Hl, B1, B2, e, vecA hA, LinearMap.add_apply, cm_, map_add, sum_add_distrib, Tn_a, Tn_s, u, v, hs (A _), VP.s (A2 _ _), add_zero, sum_const_zero]; ring
lemma actT (o : ON φ) {K : ℝ} (k : 0 ≤ K) (h : ∀ v, nu 2 (A v) (A v) ≤ K * SS v v) (C : St J) : B1 φ (nu 2) (act a C) (act a C) ≤ 510 * K * B1 φ (nu 2) C C := by
  have l (v) : SS v v ≤ nu 2 v v := by rw [nu_]; /-> ⊢ (SS v) v ≤ 2⁻¹ * (TT v) v + 2 / 2 * (SS v) v -/ linarith [TP.p v]
  have P : PS (nu 2) := ⟨fun a b => by rw [nu_, nu_, TP.s, SP.s], fun v => (SP.p v).trans (l v)⟩
  obtain ⟨n, f, e⟩ := P.fac φ
  --> n : ℕ;  f : Fin n → J → ℝ
  --> e : ∀ (c : J → ℝ), ((nu 2) (∑ i, c i • φ i)) (∑ i, c i • φ i) = ∑ r, (∑ i, f r i * c i) ^ 2
  simp only [B1, Tn_s, mul_sum, vecA hA]; refine sum_le_sum fun s _ => (Tn_le fun l => P.ad _ _).trans ?_
  --> s : Fin 2;  x✝ : s ∈ univ
  --> ⊢ (Tn 7 fun l => 2 * ((nu 2) (A (vec φ C s l))) (A (vec φ C s l)) + 2 * ((nu 2) (∑ p, act a (fun l => C ((p, s) :: l)) l • φ p)) (∑ p, act a (fun l => C ((p, s) :: l)) l • φ p)) ≤ 510 * K * Tn 7 fun l => ((nu 2) (vec φ C s l)) (vec φ C s l)
  have b := sum_le_sum (s := univ) fun r _ => actB a k (fun v => by simpa only [Asum hA, o.ip, sq] using (l _).trans (h (∑ p, v p • φ p))) 7 fun l => ∑ p, f r p * C ((p,s)::l)
  --> b : (∑ i, Tn 7 fun l => act a (fun l => ∑ p, f i p * C ((p, s) :: l)) l ^ 2) ≤ ∑ i, (2 ^ (7 + 1) - 2) * K * Tn 7 fun l => (∑ p, f i p * C ((p, s) :: l)) ^ 2
  simp only [← mul_sum, ← Tn_s, act_s, ← e] at b
  --> b : (Tn 7 fun l => ((nu 2) (∑ i, act a (fun l => C ((i, s) :: l)) l • φ i)) (∑ i, act a (fun l => C ((i, s) :: l)) l • φ i)) ≤ (2 ^ (7 + 1) - 2) * K * Tn 7 fun l => ((nu 2) (∑ i, C ((i, s) :: l) • φ i)) (∑ i, C ((i, s) :: l) • φ i)
  have c := Tn_le (m := 7) fun u => (h (vec φ C s u)).trans (mul_le_mul_of_nonneg_left (l _) k)
  --> c : (Tn 7 fun u => ((nu 2) (A (vec φ C s u))) (A (vec φ C s u))) ≤ Tn 7 fun u => K * ((nu 2) (vec φ C s u)) (vec φ C s u)
  simp only [Tn_a, Tn_m, vec] at b c ⊢; /-> c : (Tn 7 fun u => ((nu 2) (A (∑ p, C ((p, s) :: u) • φ p))) (A (∑ p, C ((p, s) :: u) • φ p))) ≤ K * Tn 7 fun l => ((nu 2) (∑ p, C ((p, s) :: l) • φ p)) (∑ p, C ((p, s) :: l) • φ p)  ⊢ ((2 * Tn 7 fun l => ((nu 2) (A (∑ p, C ((p, s) :: l) • φ p))) (A (∑ p, C ((p, s) :: l) • φ p))) + 2 * Tn 7 fun l => …) ≤ 510 * K * Tn 7 fun l => ((nu 2) (∑ p, C ((p, s) :: l) • φ p)) (∑ p, C ((p, s) :: l) • φ p) -/ linear_combination 2*b+2*c
omit hA
lemma bnds (o : ON φ) (C : St J) : 0 ≤ B0 C C ∧ B0 C C ≤ B1 φ (nu 2) C C ∧ Hl φ hh VV C C ≤ 44 * B1 φ (nu 2) C C ∧ 8 * B1 φ (nu 2) C C ≤ Hl φ hh VV C C + 5000 * B0 C C := by
  have a : 0 ≤ B2 φ VV C C := Tn_p fun _ => sum_nonneg fun _ _ => sum_nonneg fun _ _ => VP.p _
  have b : B2 φ VV C C ≤ B1 φ (nu 2) C C := by rw [B1e]; /-> ⊢ B2 φ VV C C ≤ Tn 6 fun l => ∑ s, ∑ t, ∑ q, ((nu 2) (vec φ C s ((q, t) :: l))) (vec φ C s ((q, t) :: l)) -/ exact Tn_le fun _ => sum_le_sum fun _ _ => sum_le_sum fun _ _ => Vnu o _ two_pos
  have c (B : BF N) (h : PS B) : 0 ≤ B1 φ B C C := Tn_p fun _ => sum_nonneg fun _ _ => h.p _
  have d : B1 φ UU C C ≤ B1 φ (nu 48) C C := Tn_le fun _ => sum_le_sum fun _ _ => by rw [← (hU _ _).2]; /-> x✝² : List (J × Fin 2);  x✝¹ : Fin 2;  x✝ : x✝¹ ∈ univ  ⊢ ∫ (x : X), (vec φ C x✝¹ x✝²).f x * (vec φ C x✝¹ x✝²).f x * ‖x‖⁻¹ ≤ ((nu 48) (vec φ C x✝¹ x✝²)) (vec φ C x✝¹ x✝²) -/ simpa using unc (z := 48) (by norm_num) _ 0
  have e := c _ SP; have f := c _ TP; have g := c _ UP
  --> e : 0 ≤ B1 φ SS C C;  f : 0 ≤ B1 φ TT C C;  g : 0 ≤ B1 φ UU C C
  simp only [← B1S o, Hl, B1, nu_, hh_, sub_eq_add_neg, ← neg_mul, sum_add_distrib, ← mul_sum, Tn_a, Tn_m] at b d e f g ⊢
  --> e : 0 ≤ Tn 7 fun l => ∑ s, (SS (vec φ C s l)) (vec φ C s l)
  --> f : 0 ≤ Tn 7 fun l => ∑ s, (TT (vec φ C s l)) (vec φ C s l)
  --> g : 0 ≤ Tn 7 fun l => ∑ s, (UU (vec φ C s l)) (vec φ C s l)
  --> b : B2 φ VV C C ≤ (2⁻¹ * Tn 7 fun l => ∑ i, (TT (vec φ C i l)) (vec φ C i l)) + 2 / 2 * Tn 7 fun l => ∑ i, (SS (vec φ C i l)) (vec φ C i l)
  --> d : (Tn 7 fun l => ∑ s, (UU (vec φ C s l)) (vec φ C s l)) ≤ (48⁻¹ * Tn 7 fun l => ∑ i, (TT (vec φ C i l)) (vec φ C i l)) + 48 / 2 * Tn 7 fun l => ∑ i, (SS (vec φ C i l)) (vec φ C i l)
  --> ⊢ (long)
  refine ⟨?_, ?_, ?_, ?_⟩ <;> linarith
end
lemma Sdef {v : N} (h : SS v v = 0) : v = 0 := Subtype.ext (Measure.eq_of_ae_eq (((integral_eq_zero_iff_of_nonneg (fun _ => mul_self_nonneg _) (hS v v).1).1 ((hS v v).2.trans h)).mono fun _ h => mul_self_eq_zero.1 h) v.n.c continuous_const)
lemma exON {P : Fin 5 → N} (o : ON P) {s : Set N} (f : s.Finite) : ∃ (Q : Type) (_ : Fintype Q) (q : Q → N), ON (Sum.elim P q) ∧ s ⊆ Submodule.span ℝ (Set.range (Sum.elim P q)) := by
  induction s, f using Set.Finite.induction_on with
  --> ⊢ ∃ Q x q, ON (Sum.elim P q) ∧ ∅ ⊆ ↑(Submodule.span ℝ (Set.range (Sum.elim P q)))
  | empty => exact ⟨Empty, inferInstance, Empty.elim, by simp [ON, o _ _], by simp⟩
  | @insert v s _ _ I =>
    --> v : N;  a✝ : v ∉ s
    --> I : ∃ Q x q, ON (Sum.elim P q) ∧ s ⊆ ↑(Submodule.span ℝ (Set.range (Sum.elim P q)))
    --> ⊢ ∃ Q x q, ON (Sum.elim P q) ∧ insert v s ⊆ ↑(Submodule.span ℝ (Set.range (Sum.elim P q)))
    obtain ⟨Q, _, q, a, b⟩ := I
    --> Q : Type;  w✝ : Fintype Q;  q : Q → N;  a : ON (Sum.elim P q)
    --> b : s ⊆ ↑(Submodule.span ℝ (Set.range (Sum.elim P q)))
    obtain ⟨m, c, d⟩ := SP.proj (Set.finite_range (Sum.elim P q)) v
    --> m : N;  c : m ∈ Submodule.span ℝ (Set.range (Sum.elim P q))
    --> d : ∀ w ∈ Submodule.span ℝ (Set.range (Sum.elim P q)), (SS (v - m)) w = 0
    rcases (SP.p (v-m)).eq_or_lt with z | z
    --> z : 0 = (SS (v - m)) (v - m)
    · exact ⟨Q, inferInstance, q, a, Set.insert_subset (sub_eq_zero.1 (Sdef z.symm) ▸ c) b⟩
    --> z : 0 < (SS (v - m)) (v - m)
    obtain ⟨w, rfl⟩ : ∃ w, v = w + m := ⟨v-m, by simp⟩
    --> ⊢ ∃ Q x q, ON (Sum.elim P q) ∧ insert (w + m) s ⊆ ↑(Submodule.span ℝ (Set.range (Sum.elim P q)))
    rw [add_sub_cancel_right] at d z
    --> d : ∀ w_1 ∈ Submodule.span ℝ (Set.range (Sum.elim P q)), (SS w) w_1 = 0;  z : 0 < (SS w) w
    have d := fun j => d _ (Submodule.subset_span ⟨j, rfl⟩)
    --> d : ∀ (j : Fin 5 ⊕ Q), (SS w) (Sum.elim P q j) = 0
    have d' := fun j => (SP.s _ _).trans (d j)
    --> d' : ∀ (j : Fin 5 ⊕ Q), (SS (Sum.elim P q j)) w = 0
    have r := Real.sqrt_pos.2 z
    --> r : 0 < √((SS w) w)
    refine ⟨Option Q, inferInstance, fun j => j.elim ((√(SS w w))⁻¹ • w) q, ?_, ?_⟩
    --> ⊢ ON (Sum.elim P fun j => j.elim ((√((SS w) w))⁻¹ • w) q)
    · simp [ON, forall_and] at a d d'
      --> a : ((∀ (a a_1 : Fin 5), (SS (P a)) (P a_1) = if a = a_1 then 1 else 0) ∧ ∀ (b : Q) (a : Fin 5), (SS (q b)) (P a) = 0) ∧ (∀ (a : Fin 5) (b : Q), (SS (P a)) (q b) = 0) ∧ ∀ (b b_1 : Q), (SS (q b)) (q b_1) = if Sum.inr b = Sum.inr b_1 then 1 else 0
      --> d : (∀ (a : Fin 5), (SS w) (P a) = 0) ∧ ∀ (b : Q), (SS w) (q b) = 0
      --> d' : (∀ (a : Fin 5), (SS (P a)) w = 0) ∧ ∀ (b : Q), (SS (q b)) w = 0
      simp [ON, Option.forall, a, d, d']; field_simp; rw [Real.sq_sqrt z.le]; /-> ⊢ (SS w) w = (SS w) w ∧ ∀ (x x_1 : Q), (if Sum.inr x = Sum.inr x_1 then 1 else 0) = if Sum.inr (some x) = Sum.inr (some x_1) then 1 else 0 -/ exact ⟨rfl, fun _ _ => by congr 1; /-> x✝¹ x✝ : Q  ⊢ (Sum.inr x✝¹ = Sum.inr x✝) = (Sum.inr (some x✝¹) = Sum.inr (some x✝)) -/ simp⟩
    --> ⊢ insert (w + m) s ⊆ ↑(Submodule.span ℝ (Set.range (Sum.elim P fun j => j.elim ((√((SS w) w))⁻¹ • w) q)))
    · have l : Submodule.span ℝ (Set.range (Sum.elim P q)) ≤ Submodule.span ℝ (Set.range (Sum.elim P fun j : Option Q => j.elim ((√(SS w w))⁻¹ • w) q)) := Submodule.span_mono (by rintro _ ⟨j, rfl⟩; /-> j : Fin 5 ⊕ Q  ⊢ Sum.elim P q j ∈ Set.range (Sum.elim P fun j => j.elim ((√((SS w) w))⁻¹ • w) q) -/ exact ⟨j.map id some, by cases j <;> rfl⟩)
      exact Set.insert_subset (add_mem ((Submodule.smul_mem_iff _ (inv_pos.2 r).ne').1 (Submodule.subset_span ⟨.inr none, rfl⟩)) (l c)) (b.trans l)
open Filter Topology in
lemma transfer {P : Fin 5 → N} (o : ON P) {s : Set N} (f : s.Finite) (a b c : ℝ)
    (h : ∀ (Q : Type) [Fintype Q] (q : Q → N), ON (Sum.elim P q) → s ⊆ Submodule.span ℝ (Set.range (Sum.elim P q)) → ∀ C, Gd C → a * B0 C C ≤ b * Hl (Sum.elim P q) hh VV C C + c * (8 * B1 (Sum.elim P q) FF C C))
    {ψ} (st : Mol.IsState ψ) : a ≤ b * Mol.energy ψ + c * mean Fo ψ := by
  obtain ⟨u, p, t1, t2, t3⟩ := dense st
  --> u : ℕ → Cf → ℝ;  p : ∀ (n : ℕ), Fi (u n) ∧ Differentiable ℝ (u n) ∧ Pauli 4 (u n)
  --> t1 : Tendsto (fun n => ∫ (x : Cf), u n x ^ 2) atTop (𝓝 1)
  --> t2 : Tendsto (fun n => mean Fo (u n)) atTop (𝓝 (mean Fo ψ))
  --> t3 : Tendsto (fun n => Mol.energy (u n)) atTop (𝓝 (Mol.energy ψ))
  rw [← mul_one a]
  --> ⊢ a * 1 ≤ b * Mol.energy ψ + c * mean Fo ψ
  refine le_of_tendsto_of_tendsto' (t1.const_mul a) ((t3.const_mul b).add (t2.const_mul c)) fun n => ?_
  --> n : ℕ  ⊢ a * ∫ (x : Cf), u n x ^ 2 ≤ b * Mol.energy (u n) + c * mean Fo (u n)
  obtain ⟨⟨t, g, k⟩, d, pa⟩ := p n
  --> t : Set N;  g : t.Finite
  --> k : ∀ (J : Type) [inst : Fintype J] (φ : J → N), t ⊆ ↑(Submodule.span ℝ (Set.range φ)) → ∃ c, ∀ (x : Cf), wave φ c x = u n x
  --> d : Differentiable ℝ (u n);  pa : Pauli 4 (u n)
  obtain ⟨Q, _, q, o, l⟩ := exON o (f.union g)
  --> Q : Type;  w✝ : Fintype Q;  q : Q → N;  o : ON (Sum.elim P q)
  --> l : s ∪ t ⊆ ↑(Submodule.span ℝ (Set.range (Sum.elim P q)))
  obtain ⟨w, e⟩ := k _ _ (Set.subset_union_right.trans l)
  --> w : (Fin 8 → Fin 5 ⊕ Q) → ℝ;  e : ∀ (x : Cf), wave (Sum.elim P q) w x = u n x
  rw [← (funext e : wave _ w = u n)] at d pa ⊢
  --> pa : Pauli 4 (wave (Sum.elim P q) w);  d : Differentiable ℝ (wave (Sum.elim P q) w)
  --> ⊢ a * ∫ (x : Cf), wave (Sum.elim P q) w x ^ 2 ≤ b * Mol.energy (wave (Sum.elim P q) w) + c * mean Fo (wave (Sum.elim P q) w)
  obtain ⟨C, g, rfl⟩ := exC (paW _ _ o pa)
  --> C : St (Fin 5 ⊕ Q);  g : Gd C;  pa : Pauli 4 (wave (Sum.elim P q) (res C))
  --> d : Differentiable ℝ (wave (Sum.elim P q) (res C))
  --> e : ∀ (x : Cf), wave (Sum.elim P q) (res C) x = u n x
  --> ⊢ a * ∫ (x : Cf), wave (Sum.elim P q) (res C) x ^ 2 ≤ b * Mol.energy (wave (Sum.elim P q) (res C)) + c * mean Fo (wave (Sum.elim P q) (res C))
  have := h Q q o (Set.subset_union_left.trans l) C g
  --> this : a * B0 C C ≤ b * Hl (Sum.elim P q) hh VV C C + c * (8 * B1 (Sum.elim P q) FF C C)
  rw [← B1S o, ← br1 o g, ← br1 o g, ← brH o g] at this
  --> this : a * (cs0 * Kf (Sum.elim P q) (res C) (k1 SS)) ≤ b * (cs0 * Kf (Sum.elim P q) (res C) kH) + c * (8 * (cs0 * Kf (Sum.elim P q) (res C) (k1 FF)))
  rw [wH _ _ d, mean, (wF _ _).2, (wN _ _).2]
  --> ⊢ a * Kf (Sum.elim P q) (res C) (k1 SS) ≤ b * Kf (Sum.elim P q) (res C) kH + c * (8 * Kf (Sum.elim P q) (res C) (k1 FF))
  exact le_of_mul_le_mul_left (by linarith) cs0p

end
section
section
variable {ι : Type} {V U : Type} [AddCommGroup V] [Module ℝ V] [AddCommGroup U] [Module ℝ U] {m : ℕ}
structure AV (m : ℕ) (f : List ι → V) : Prop where
  a : ∀ k a b l, f (k ++ a::b::l) = -f (k ++ b::a::l)
  s : ∀ l, l.length ≠ m → f l = 0
lemma AV.t {f : List ι → V} (h : AV (m+1) f) (p) : AV m fun l => f (p::l) := ⟨fun k => h.a (p::k), fun l e => h.s _ (by simpa)⟩
lemma AV.sm {f : List ι → ℝ} (h : AV m f) (v : V) : AV m fun l => f l • v := ⟨fun k a b l => by rw [h.a, neg_smul], fun l e => by simp [h.s l e]⟩
lemma AV.sum {α} [Fintype α] {f : α → List ι → V} (h : ∀ i, AV m (f i)) : AV m fun l => ∑ i, f i l := ⟨fun k a b l => by simp [(h _).a k a], fun l e => by simp [(h _).s l e]⟩
lemma AV.z {f : List ι → V} (h : AV m f) (a l) : f (a::a::l) = 0 := smul_right_injective V (two_ne_zero (α := ℝ)) (by simpa [two_smul, eq_neg_iff_add_eq_zero] using h.a [] a a l)
structure Sy (m : ℕ) (g : List ι → ℝ) : Prop where
  p : ∀ k l, k.Perm l → g k = g l
  z : ∀ a l, g (a::a::l) = 0
  s : ∀ l, l.length ≠ m → g l = 0
lemma AV.sy {f g : List ι → V} (a : AV m f) (b : AV m g) (B : BF V) : Sy m fun l => B (f l) (g l) := by
  refine ⟨fun k l h => ?_, by simp [a.z], fun l e => by simp [a.s l e]⟩
  --> k l : List ι;  h : k.Perm l  ⊢ (B (f k)) (g k) = (B (f l)) (g l)
  suffices ∀ j, B (f (j++k)) (g (j++k)) = B (f (j++l)) (g (j++l)) from this []
  induction h with
  --> ⊢ ∀ (j : List ι), (B (f (j ++ []))) (g (j ++ [])) = (B (f (j ++ []))) (g (j ++ []))
  | nil => simp
  --> x : ι;  a✝ : l₁✝.Perm l₂✝
  --> I : ∀ (j : List ι), (B (f (j ++ l₁✝))) (g (j ++ l₁✝)) = (B (f (j ++ l₂✝))) (g (j ++ l₂✝))
  --> ⊢ ∀ (j : List ι), (B (f (j ++ x :: l₁✝))) (g (j ++ x :: l₁✝)) = (B (f (j ++ x :: l₂✝))) (g (j ++ x :: l₂✝))
  | cons x _ I => exact fun j => by simpa using I (j++[x])
  --> x✝ y✝ : ι
  --> ⊢ ∀ (j : List ι), (B (f (j ++ y✝ :: x✝ :: l✝))) (g (j ++ y✝ :: x✝ :: l✝)) = (B (f (j ++ x✝ :: y✝ :: l✝))) (g (j ++ x✝ :: y✝ :: l✝))
  | swap => intro j; rw [a.a, b.a]; /-> j : List ι  ⊢ (B (-f (j ++ x✝ :: y✝ :: l✝))) (-g (j ++ x✝ :: y✝ :: l✝)) = … -/ simp
  --> a✝¹ : l₁✝.Perm l₂✝;  a✝ : l₂✝.Perm l₃✝
  --> p : ∀ (j : List ι), (B (f (j ++ l₁✝))) (g (j ++ l₁✝)) = (B (f (j ++ l₂✝))) (g (j ++ l₂✝))
  --> q : ∀ (j : List ι), (B (f (j ++ l₂✝))) (g (j ++ l₂✝)) = (B (f (j ++ l₃✝))) (g (j ++ l₃✝))
  --> ⊢ ∀ (j : List ι), (B (f (j ++ l₁✝))) (g (j ++ l₁✝)) = (B (f (j ++ l₃✝))) (g (j ++ l₃✝))
  | trans _ _ p q => exact fun j => (p j).trans (q j)
lemma Sy.sum {α} [Fintype α] {f : α → List ι → ℝ} (h : ∀ i, Sy m (f i)) : Sy m fun l => ∑ i, f i l := ⟨fun k l e => by simp [(h _).p k l e], by simp [(h _).z], fun l e => by simp [(h _).s l e]⟩
lemma Sy.t {g : List ι → ℝ} (h : Sy (m+1) g) (p) : Sy m fun l => g (p::l) := ⟨fun _ _ e => h.p _ _ (e.cons p), fun a l => (h.p _ _ (List.perm_middle (l₁ := [a,a]))).symm.trans (h.z _ _), fun l e => h.s _ (by simpa)⟩
def IL : List ι → (List ι → ℝ) → ℝ
  | [], g => g []
  | p::k, g => IL k g + IL k fun l => g (p::l)
lemma ILe (k : List ι) (g) : IL k g = (k.sublists'.map g).sum := by induction k generalizing g <;> simp [IL, *, Function.comp_def]
lemma ILa (k : List ι) (f g) : IL k (fun l => f l + g l) = IL k f + IL k g := by simp [ILe]
lemma ILm (k : List ι) (c g) : IL k (fun l => c * g l) = c * IL k g := by simp [ILe, List.sum_map_mul_left]
@[simp] lemma IL0 (k : List ι) : IL k (fun _ => 0) = 0 := by simp [ILe]
lemma ILs (k : List ι) {α} (s : Finset α) (g : α → List ι → ℝ) : IL k (fun l => ∑ i ∈ s, g i l) = ∑ i ∈ s, IL k (g i) := by classical induction s using Finset.induction <;> simp [ILa, *]
lemma ILle (k : List ι) {f g} (h : ∀ l ⊆ k, f l ≤ g l) : IL k f ≤ IL k g := by simp only [ILe]; /-> ⊢ (List.map f k.sublists').sum ≤ (List.map g k.sublists').sum -/ exact List.sum_le_sum fun l e => h l (List.mem_sublists'.1 e).subset
lemma ILap (j k : List ι) (g) : IL (j++k) g = IL j fun a => IL k fun b => g (a++b) := by induction j generalizing g <;> simp [IL, *]
lemma ILn (k : List ι) {g} (h : ∀ p l, g (p::l) = 0) : IL k g = g [] := by induction k <;> simp [IL, *]
lemma ILc (k : List ι) {g : List ι → ℝ} (h : Sy m g) : ∀ j, IL k (fun l => (k.map fun p => g (p::(j++l))).sum) = (m - j.length) * IL k fun l => g (j++l) := by
  induction k with
  --> ⊢ ∀ (j : List ι), (IL [] fun l => (List.map (fun p => g (p :: (j ++ l))) []).sum) = (↑m - ↑j.length) * IL [] fun l => g (j ++ l)
  | nil => intro j; by_cases e : j.length = m; simp [IL, e]; /-> j : List ι;  e : ¬j.length = m -/ simp [IL, h.s j e]
  | cons a k I =>
    --> a : ι
    --> I : ∀ (j : List ι), (IL k fun l => (List.map (fun p => g (p :: (j ++ l))) k).sum) = (↑m - ↑j.length) * IL k fun l => g (j ++ l)
    --> ⊢ ∀ (j : List ι), (IL (a :: k) fun l => (List.map (fun p => g (p :: (j ++ l))) (a :: k)).sum) = (↑m - ↑j.length) * IL (a :: k) fun l => g (j ++ l)
    intro j
    --> j : List ι
    have e (l) : g (a::(j++a::l)) = 0 := (h.p _ _ (List.perm_middle.cons a)).trans (h.z _ _)
    have f (l) : g (a::(j++l)) = g (j++a::l) := h.p _ _ List.perm_middle.symm
    have := I (j++[a]); simp at this
    --> this : (IL k fun l => (List.map (fun p => g (p :: (j ++ a :: l))) k).sum) = (↑m - (↑j.length + 1)) * IL k fun l => g (j ++ a :: l)
    simp only [IL, List.map_cons, List.sum_cons, ILa, e, f, this, I j, IL0]; /-> ⊢ ((IL k fun l => g (j ++ a :: l)) + (↑m - ↑j.length) * IL k fun l => g (j ++ l)) + (0 + (↑m - (↑j.length + 1)) * IL k fun l => g (j ++ a :: l)) = (↑m - ↑j.length) * ((IL k fun l => g (j ++ l)) + IL k fun l => g (j ++ a :: l)) -/ ring
lemma ILT [Fintype ι] (k : List ι) (u : ∀ f : ι → ℝ, (k.map f).sum = ∑ p, f p) {g} (h : Sy m g) : Tn m g = m.factorial * IL k g := by
  induction m generalizing g with
  --> h : Sy 0 g  ⊢ Tn 0 g = ↑(Nat.factorial 0) * IL k g
  | zero => simp [Tn_0, ILn k fun p l => h.s (p::l) (by simp)]
  | succ m I =>
    --> I : ∀ {g : List ι → ℝ}, Sy m g → Tn m g = ↑m.factorial * IL k g;  h : Sy (m + 1) g
    --> ⊢ Tn (m + 1) g = ↑(m + 1).factorial * IL k g
    have := ILc k h []; simp [u] at this
    --> this : (IL k fun l => ∑ p, g (p :: l)) = (↑m + 1) * IL k fun l => g l
    rw [Tn_S, I (Sy.sum h.t), this, Nat.factorial_succ]; push_cast; /-> ⊢ ↑m.factorial * ((↑m + 1) * IL k fun l => g l) = (↑m + 1) * ↑m.factorial * IL k g -/ ring
lemma Alt.mv {C : List ι → ℝ} (h : Alt C) (p k l) : C (p::(k++l)) = (-1)^k.length * C (k++p::l) := by
  induction k generalizing C with
  --> ⊢ C (p :: ([] ++ l)) = (-1) ^ [].length * C ([] ++ p :: l)
  | nil => simp
  --> a : ι;  I : ∀ {C : List ι → ℝ}, Alt C → C (p :: (k ++ l)) = (-1) ^ k.length * C (k ++ p :: l)
  --> ⊢ C (p :: (a :: k ++ l)) = (-1) ^ (a :: k).length * C (a :: k ++ p :: l)
  | cons a k I => rw [List.cons_append, h.s, I (h.t a)]; /-> ⊢ -((-1) ^ k.length * C (a :: (k ++ p :: l))) = (-1) ^ (a :: k).length * C (a :: k ++ p :: l) -/ simp [pow_succ]
end
def pc (S : ℕ) : ℕ := ∑ i ∈ range 10, S / 2^i % 2
def tg (p S : ℕ) : ℕ := if S / 2^p % 2 = 0 then S + 2^p else S - 2^p
def sgn (p S : ℕ) : ℝ := if S / 2^p % 2 = 0 then (-1)^pc (S / 2^p) else 0
def an (p : ℕ) (f : ℕ → ℝ) (S : ℕ) : ℝ := sgn p S * f (tg p S)
def PLs : List ℕ := [9,8,7,6,5,4,3,2,1,0]
def Ln (S : ℕ) : List ℕ := PLs.filter fun p => S / 2^p % 2 == 1
lemma Ln1 : PLs.sublists' = (List.range 1024).map Ln := by decide +kernel
lemma Ln2 : ∀ S ∈ List.range 1024, (Ln S).length = pc S ∧ ((Ln S).map fun p => 2^(p%5+5*(p/5%2))).sum = S ∧ ((Ln S).map fun p => p/5%2).sum = pc (S/32) := by decide +kernel
lemma Ln3 : ∀ S ∈ List.range 1024, ∀ p ∈ List.range 10, tg p S < 1024 ∧ tg p (tg p S) = S ∧ tg p S / 2^p % 2 + S / 2^p % 2 = 1 ∧ (S / 2^p % 2 = 0 → pc (S/2^p) ≤ (Ln S).length ∧ Ln (tg p S) = (Ln S).take (pc (S/2^p)) ++ p :: (Ln S).drop (pc (S/2^p))) := by decide +kernel
def md (a : Fin 5) (s : Fin 2) : ℕ := a + 5*s
lemma mdl (a s) : md a s < 10 := by unfold md; /-> ⊢ ↑a + 5 * ↑s < 10 -/ omega
lemma tgl {S p} (h : S < 1024) (k : p < 10) : tg p S < 1024 := (Ln3 S (by simpa) p (by simpa)).1
lemma adj {p} (k : p < 10) (F : ℕ → ℕ → ℝ) : ∑ S ∈ range 1024, F (tg p S) S = ∑ S ∈ range 1024, F S (tg p S) := by
  have a (S) (h : S ∈ range 1024) := Ln3 S (by simpa using h) p (by simpa)
  --> a : ∀ S ∈ range 1024, tg p S < 1024 ∧ tg p (tg p S) = S ∧ tg p S / 2 ^ p % 2 + S / 2 ^ p % 2 = 1 ∧ (S / 2 ^ p % 2 = 0 → pc (S / 2 ^ p) ≤ (Ln S).length ∧ Ln (tg p S) = List.take (pc (S / 2 ^ p)) (Ln S) ++ p :: List.drop (pc (S / 2 ^ p)) (Ln S))
  exact sum_nbij' (tg p) (tg p) (fun S h => mem_range.2 (a S h).1) (fun S h => mem_range.2 (a S h).1) (fun S h => (a S h).2.1) (fun S h => (a S h).2.1) fun S h => by rw [(a S h).2.1]
lemma pcS {S} (h : S < 1024) : ∑ t, ∑ c, sgn (md c t) (tg (md c t) S)^2 = pc S := by
  have k (p) (l : p < 10) : sgn p (tg p S)^2 = (S / 2^p % 2 : ℕ) := by
    have := (Ln3 S (by simpa) p (by simpa)).2.2.1
    --> this : tg p S / 2 ^ p % 2 + S / 2 ^ p % 2 = 1
    unfold sgn; split_ifs
    --> h✝ : tg p S / 2 ^ p % 2 = 0  ⊢ ((-1) ^ pc (tg p S / 2 ^ p)) ^ 2 = ↑(S / 2 ^ p % 2)
    · rw [pow_right_comm, show S/2^p%2 = 1 by omega]; /-> ⊢ ((-1) ^ 2) ^ pc (tg p S / 2 ^ p) = ↑1 -/ simp
    --> h✝ : ¬tg p S / 2 ^ p % 2 = 0  ⊢ 0 ^ 2 = ↑(S / 2 ^ p % 2)
    · rw [show S/2^p%2 = 0 by omega]; /-> ⊢ 0 ^ 2 = ↑0 -/ simp
  simp only [k _ (mdl _ _), Fin.sum_univ_two, Fin.sum_univ_five, pc, sum_range_succ]; simp [md]; /-> ⊢ ↑(S % 2) + ↑(S / 2 % 2) + ↑(S / 4 % 2) + ↑(S / 8 % 2) + ↑(S / 16 % 2) + (↑(S / 32 % 2) + ↑(S / 64 % 2) + ↑(S / 128 % 2) + ↑(S / 256 % 2) + ↑(S / 512 % 2)) = ↑(S % 2) + ↑(S / 2 % 2) + ↑(S / 4 % 2) + ↑(S / 8 % 2) + ↑(S / 16 % 2) + ↑(S / 32 % 2) + ↑(S / 64 % 2) + ↑(S / 128 % 2) + ↑(S / 256 % 2) + ↑(S / 512 % 2) -/ ring
section
variable {Q : Type} [Fintype Q]
abbrev Md (Q : Type) := (Fin 5 ⊕ Q) × Fin 2
def mo (p : ℕ) : Md Q := (.inl ⟨p%5, by omega⟩, ⟨p/5%2, by omega⟩)
def LS (S : ℕ) (T : List (Md Q)) : List (Md Q) := (Ln S).map mo ++ T
def QL (Q : Type) [Fintype Q] : List (Md Q) := (univ : Finset (Q × Fin 2)).toList.map fun z => (.inr z.1, z.2)
lemma QLs (f : Md Q → ℝ) : ((QL Q).map f).sum = ∑ t, ∑ r, f (.inr r, t) := by simp only [QL, List.map_map, sum_map_toList, Fintype.sum_prod_type_right]; /-> ⊢ ∑ y, ∑ x, (f ∘ fun z => (Sum.inr z.1, z.2)) (x, y) = ∑ t, ∑ r, f (Sum.inr r, t) -/ rfl
def IS (F : ℕ → List (Md Q) → ℝ) : ℝ := IL (QL Q) fun T => ∑ S ∈ range 1024, F S T
lemma ISa (F G : ℕ → List (Md Q) → ℝ) : IS (fun S T => F S T + G S T) = IS F + IS G := by simp only [IS, sum_add_distrib, ILa]
lemma ISm (c) (F : ℕ → List (Md Q) → ℝ) : IS (fun S T => c * F S T) = c * IS F := by simp only [IS, ← mul_sum, ILm]
lemma ISs {α} (s : Finset α) (F : α → ℕ → List (Md Q) → ℝ) : IS (fun S T => ∑ i ∈ s, F i S T) = ∑ i ∈ s, IS (F i) := by simp only [IS, ← ILs, sum_comm (t := s)]
lemma ISle {F G : ℕ → List (Md Q) → ℝ} (h : ∀ S < 1024, ∀ T ⊆ QL Q, F S T ≤ G S T) : IS F ≤ IS G := ILle _ fun T e => sum_le_sum fun S k => h S (mem_range.1 k) T e
lemma ISeq {F G : ℕ → List (Md Q) → ℝ} (h : ∀ S < 1024, ∀ T, F S T = G S T) : IS F = IS G := congrArg (IL _) (funext fun T => sum_congr rfl fun S k => h S (mem_range.1 k) T)
lemma IST {m} {g : List (Md Q) → ℝ} (h : Sy m g) : Tn m g = m.factorial * IS fun S T => g (LS S T) := by
  rw [ILT (PLs.map mo ++ QL Q) _ h, ILap, ILe, List.sublists'_map, Ln1, List.map_map, List.map_map, IS, ILs, ← List.sum_toFinset _ List.nodup_range, List.toFinset_range]; /-> ⊢ ↑m.factorial * (range 1024).sum (((fun a => IL (QL Q) fun b => g (a ++ b)) ∘ List.map mo) ∘ Ln) = ↑m.factorial * ∑ i ∈ range 1024, IL (QL Q) fun T => g (LS i T) -/ rfl
  --> ⊢ ∀ (f : Md Q → ℝ), (List.map f (List.map mo PLs ++ QL Q)).sum = ∑ p, f p
  intro f; simp [QLs, Fintype.sum_prod_type_right, Fin.sum_univ_five, PLs, mo]; /-> f : Md Q → ℝ  ⊢ (long) -/ ring
lemma ISQ {m} {g : List (Md Q) → ℝ} (w : ℕ → ℝ) (h : Sy m g) : IS (fun S T => w S * ∑ t, ∑ r, g ((.inr r,t)::LS S T)) = IS fun S T => w S * ((m - pc S) * g (LS S T)) := by
  simp only [IS, ILs _ (range 1024), ILm]; refine sum_congr rfl fun S k => congrArg _ ?_
  --> S : ℕ;  k : S ∈ range 1024
  --> ⊢ (IL (QL Q) fun l => ∑ t, ∑ r, g ((Sum.inr r, t) :: LS S l)) = (↑m - ↑(pc S)) * IL (QL Q) fun l => g (LS S l)
  simpa only [QLs, List.length_map, (Ln2 S (by simpa using k)).1, LS] using ILc (QL Q) h ((Ln S).map mo)
lemma anE {C : St (Fin 5 ⊕ Q)} (h : Alt C) {S} (k : S < 1024) (a s T) : C ((.inl a,s)::LS S T) = an (md a s) (fun S => C (LS S T)) S := by
  rw [show (Sum.inl a, s) = (mo (md a s) : Md Q) by fin_cases a <;> fin_cases s <;> rfl]
  --> ⊢ C (mo (md a s) :: LS S T) = an (md a s) (fun S => C (LS S T)) S
  have l := mdl a s; generalize md a s = p at *
  --> p : ℕ;  l : p < 10  ⊢ C (mo p :: LS S T) = an p (fun S => C (LS S T)) S
  unfold an sgn LS; split_ifs with e
  --> e : S / 2 ^ p % 2 = 0
  --> ⊢ C (mo p :: (List.map mo (Ln S) ++ T)) = (-1) ^ pc (S / 2 ^ p) * (fun S => C (List.map mo (Ln S) ++ T)) (tg p S)
  · obtain ⟨u, v⟩ := (Ln3 S (by simpa) p (by simpa)).2.2.2 e
    --> u : pc (S / 2 ^ p) ≤ (Ln S).length
    --> v : Ln (tg p S) = List.take (pc (S / 2 ^ p)) (Ln S) ++ p :: List.drop (pc (S / 2 ^ p)) (Ln S)
    dsimp only; rw [v]; conv_lhs => rw [← List.take_append_drop (pc (S/2^p)) (Ln S), List.map_append, List.append_assoc, h.mv]
    --> ⊢ (-1) ^ (List.map mo (List.take (pc (S / 2 ^ p)) (Ln S))).length * C (List.map mo (List.take (pc (S / 2 ^ p)) (Ln S)) ++ mo p :: (List.map mo (List.drop (pc (S / 2 ^ p)) (Ln S)) ++ T)) = (-1) ^ pc (S / 2 ^ p) * C (List.map mo (List.take (pc (S / 2 ^ p)) (Ln S) ++ p :: List.drop (pc (S / 2 ^ p)) (Ln S)) ++ T)
    simp [u]
  --> e : ¬S / 2 ^ p % 2 = 0
  --> ⊢ C (mo p :: (List.map mo (Ln S) ++ T)) = 0 * (fun S => C (List.map mo (Ln S) ++ T)) (tg p S)
  · obtain ⟨u, v, e⟩ := List.append_of_mem (show p ∈ Ln S from List.mem_filter.2 ⟨by simp [PLs]; omega, by simp; /-> ⊢ S / 2 ^ p % 2 = 1 -/ omega⟩)
    --> u v : List ℕ;  e : Ln S = u ++ p :: v
    rw [e, List.map_append, List.append_assoc, h.mv]; simp
    --> ⊢ C (List.map mo u ++ mo p :: mo p :: (List.map mo v ++ T)) = 0
    exact self_eq_neg.1 (h _ _ _ _)
lemma Gd.av {J} {C : St J} (g : Gd C) : AV 8 C := ⟨g.a, fun l e => by_contra fun z => e (g.s l z).1⟩
lemma sy0 {J} {C D : St J} (g : Gd C) (k : Gd D) : Sy 8 fun l => C l * D l := g.av.sy k.av (LinearMap.mul ℝ ℝ)
variable (P : Fin 5 → N) (q : Q → N)
def vP (f : ℕ → ℝ) (s : Fin 2) (S : ℕ) : N := ∑ a, an (md a s) f S • P a
def tP (f : ℕ → ℝ) (s t : Fin 2) (S : ℕ) : TN := ∑ b, ∑ a, an (md b t) (an (md a s) f) S • P a ⊗ₜ[ℝ] P b
def L3 (V : BF TN) (f : ℕ → ℝ) (s : Fin 2) (S : ℕ) (v : N) : ℝ := ∑ t, ∑ c, sgn (md c t) (tg (md c t) S) * V (v ⊗ₜ P c) (tP P f s t (tg (md c t) S))
def HP (h : BF N) (V : BF TN) (f g : ℕ → ℝ) (S : ℕ) : ℝ := ∑ s, h (vP P f s S) (vP P g s S) + 1/2 * ∑ s, ∑ t, V (tP P f s t S) (tP P g s t S)
abbrev Mx (Q : Type) := (Fin 5 ⊕ Q) → (Fin 5 ⊕ Q) → ℝ
def cQ (u : Mx Q) (r : Fin 5 ⊕ Q) : N := ∑ p, u (.inr p) r • q p
def cP (u : Mx Q) (r : Fin 5 ⊕ Q) : N := ∑ p, u (.inl p) r • P p
def tQP (u : Mx Q) : TN := ∑ c, cQ q u (.inl c) ⊗ₜ P c
def tQQ (u : Mx Q) : TN := ∑ r, cQ q u (.inr r) ⊗ₜ q r
def tPQ (u : Mx Q) : TN := ∑ r, cP P u (.inr r) ⊗ₜ q r
def tw (u : Mx Q) : TN := tQP P q u + tPQ P q u + tQQ q u
def Tr (u v : Mx Q) : Prop := ∀ p r, v p r = -u r p
lemma Tr.s {u v : Mx Q} (h : Tr u v) : Tr v u := fun p r => by rw [h, neg_neg]
macro "tex" : tactic => `(tactic| simp only [TensorProduct.sum_tmul, TensorProduct.tmul_sum, ← TensorProduct.smul_tmul', TensorProduct.tmul_smul, map_sum, map_smul, sw_t])
lemma Tr.pq {u v : Mx Q} (h : Tr u v) : tPQ P q u = -sw (tQP P q v) := by
  unfold tPQ tQP cP cQ; tex; rw [sum_comm]; /-> ⊢ ∑ y, ∑ x, u (Sum.inl y) (Sum.inr x) • P y ⊗ₜ[ℝ] q x = -∑ x, ∑ x_1, v (Sum.inr x_1) (Sum.inl x) • P x ⊗ₜ[ℝ] q x_1 -/ simp [h _ _]
lemma Tr.qq {u v : Mx Q} (h : Tr u v) : tQQ q u = -sw (tQQ q v) := by
  unfold tQQ cQ; tex; rw [sum_comm]; /-> ⊢ ∑ y, ∑ x, u (Sum.inr y) (Sum.inr x) • q y ⊗ₜ[ℝ] q x = -∑ x, ∑ x_1, v (Sum.inr x_1) (Sum.inr x) • q x ⊗ₜ[ℝ] q x_1 -/ simp [h _ _]
def uu (C : St (Fin 5 ⊕ Q)) (s t : Fin 2) (l : List (Md Q)) : Mx Q := fun p r => C ((p,s)::(r,t)::l)
def vQ (C : St (Fin 5 ⊕ Q)) (s : Fin 2) (l : List (Md Q)) : N := ∑ p, C ((.inr p,s)::l) • q p
def vR (C : St (Fin 5 ⊕ Q)) (s : Fin 2) (l : List (Md Q)) : N := ∑ p, C ((.inl p,s)::l) • P p
def am (C : St (Fin 5 ⊕ Q)) (T : List (Md Q)) (S : ℕ) : ℝ := C (LS S T)
variable {C D : St (Fin 5 ⊕ Q)} {S : ℕ}
lemma uuT (g : Gd C) (s t l) : Tr (uu C s t l) (uu C t s l) := fun _ _ => g.a.s _ _ _
lemma vRe (g : Gd C) (h : S < 1024) (s T) : vR P C s (LS S T) = vP P (am C T) s S := by simp only [vR, anE g.a h]; /-> ⊢ ∑ x, an (md x s) (fun S => C (LS S T)) S • P x = vP P (am C T) s S -/ rfl
lemma vecD (g : Gd C) (h : S < 1024) (s T) : vec (Sum.elim P q) C s (LS S T) = vP P (am C T) s S + vQ q C s (LS S T) := by rw [← vRe P g h, vec, Fintype.sum_sum_type]; /-> ⊢ ∑ a₁, C ((Sum.inl a₁, s) :: LS S T) • Sum.elim P q (Sum.inl a₁) + ∑ a₂, C ((Sum.inr a₂, s) :: LS S T) • Sum.elim P q (Sum.inr a₂) = vR P C s (LS S T) + vQ q C s (LS S T) -/ rfl
lemma tPe (g : Gd C) (h : S < 1024) (s t T) : tP P (am C T) s t S = ∑ b, ∑ a, C ((.inl a,s)::(.inl b,t)::LS S T) • P a ⊗ₜ[ℝ] P b := by
  refine sum_congr rfl fun b _ => sum_congr rfl fun a _ => ?_
  --> b : Fin 5;  x✝¹ : b ∈ univ;  a : Fin 5;  x✝ : a ∈ univ
  --> ⊢ an (md b t) (an (md a s) (am C T)) S • P a ⊗ₜ[ℝ] P b = …
  rw [anE (g.a.t _) h, an, an, an, anE g.a (tgl h (mdl _ _))]; /-> ⊢ (sgn (md b t) S * (sgn (md a s) (tg (md b t) S) * am C T (tg (md a s) (tg (md b t) S)))) • P a ⊗ₜ[ℝ] P b = (sgn (md b t) S * an (md a s) (fun S => C (LS S T)) (tg (md b t) S)) • P a ⊗ₜ[ℝ] P b -/ rfl
lemma tPw (g : Gd C) (h : S < 1024) (s t T) : tP P (am C T) s t S = -sw (tP P (am C T) t s S) := by
  simp only [tPe P g h]; tex; rw [sum_comm]; /-> ⊢ ∑ y, ∑ x, C ((Sum.inl y, s) :: (Sum.inl x, t) :: LS S T) • P y ⊗ₜ[ℝ] P x = -∑ x, ∑ x_1, C ((Sum.inl x_1, t) :: (Sum.inl x, s) :: LS S T) • P x ⊗ₜ[ℝ] P x_1 -/ simp only [← sum_neg_distrib, ← neg_smul, ← g.a.s]
lemma tenD (g : Gd C) (h : S < 1024) (s t T) : ten (Sum.elim P q) C s t (LS S T) = tP P (am C T) s t S + tw P q (uu C s t (LS S T)) := by
  simp only [tPe P g h, ten_e, tw, tQP, tPQ, tQQ, cP, cQ, uu, Fintype.sum_sum_type, sum_add_distrib, Sum.elim_inl, Sum.elim_inr]; tex; abel
lemma cQe (g : Gd C) (h : S < 1024) (s t T c) : cQ q (uu C s t (LS S T)) (.inl c) = sgn (md c t) S • vQ q C s (LS (tg (md c t) S) T) := by
  rw [vQ, smul_sum]; refine sum_congr rfl fun p _ => ?_
  --> p : Q;  x✝ : p ∈ univ
  --> ⊢ uu C s t (LS S T) (Sum.inr p) (Sum.inl c) • q p = sgn (md c t) S • C ((Sum.inr p, s) :: LS (tg (md c t) S) T) • q p
  rw [uu, anE (g.a.t _) h, an, mul_smul]
lemma HlD (φ : Fin 5 ⊕ Q → N) (g : Gd C) (k : Gd D) (h V) : Hl φ h V C D = 40320 * IS fun S T => ∑ s, h (vec φ C s (LS S T)) (vec φ D s (LS S T)) + 1/2 * ∑ s, ∑ t, V (ten φ C s t (LS S T)) (ten φ D s t (LS S T)) := by
  have a {C} (g : Gd C) (s) : AV 7 (vec φ C s) := AV.sum fun _ => (g.av.t _).sm _
  have b {C} (g : Gd C) (s t) : AV 6 (ten φ C s t) := by rw [funext (ten_e φ C s t)]; /-> ⊢ AV 6 fun x => ∑ q, ∑ p, C ((p, s) :: (q, t) :: x) • φ p ⊗ₜ[ℝ] φ q -/ exact AV.sum fun _ => AV.sum fun _ => ((g.av.t _).t _).sm _
  rw [Hl, B1, B2, IST (Sy.sum fun s => (a g s).sy (a k s) h), IST (Sy.sum fun s => Sy.sum fun t => (b g s t).sy (b k s t) V), ISa, ISm]
  --> ⊢ 8 * (↑(Nat.factorial 7) * IS fun S T => ∑ i, (h (vec φ C i (LS S T))) (vec φ D i (LS S T))) + 28 * (↑(Nat.factorial 6) * IS fun S T => ∑ i, ∑ i_1, (V (ten φ C i i_1 (LS S T))) (ten φ D i i_1 (LS S T))) = 40320 * ((IS fun S T => …) + 1 / 2 * IS fun S T => …)
  simp only [Nat.factorial]; push_cast; /-> ⊢ 8 * (5040 * …) + 28 * (720 * …) = 40320 * ((IS fun S T => ∑ i, (h (vec φ C i (LS S T))) (vec φ D i (LS S T))) + 1 / 2 * IS fun S T => ∑ i, ∑ i_1, (V (ten φ C i i_1 (LS S T))) (ten φ D i i_1 (LS S T))) -/ ring
lemma B0D (g : Gd C) (k : Gd D) : B0 C D = 40320 * IS fun S T => am C T S * am D T S := by rw [B0, IST (sy0 g k)]; /-> ⊢ (↑(Nat.factorial 8) * IS fun S T => C (LS S T) * D (LS S T)) = 40320 * IS fun S T => am C T S * am D T S -/ norm_num [Nat.factorial, am]
lemma cross (g : Gd C) (k : Gd D) (V : BF TN) (w : ∀ a b, V (sw a) (sw b) = V a b) : IS (fun S T => ∑ s, ∑ t, V (tw P q (uu C s t (LS S T))) (tP P (am D T) s t S)) =
    2 * IS (fun S T => ∑ s, L3 P V (am D T) s S (vQ q C s (LS S T))) + IS fun S T => ∑ s, ∑ t, V (tQQ q (uu C s t (LS S T))) (tP P (am D T) s t S) := by
  have : IS (fun S T => ∑ s, L3 P V (am D T) s S (vQ q C s (LS S T))) = IS fun S T => ∑ s, ∑ t, V (tQP P q (uu C s t (LS S T))) (tP P (am D T) s t S) := by
    simp only [L3, tQP, map_sum, LinearMap.sum_apply, ISs]
    --> ⊢ (∑ x, ∑ x_1, ∑ i, IS fun S T => sgn (md i x_1) (tg (md i x_1) S) * (V (vQ q C x (LS S T) ⊗ₜ[ℝ] P i)) (tP P (am D T) x x_1 (tg (md i x_1) S))) = ∑ x, ∑ x_1, ∑ i, IS fun S T => (V (cQ q (uu C x x_1 (LS S T)) (Sum.inl i) ⊗ₜ[ℝ] P i)) (tP P (am D T) x x_1 S)
    refine sum_congr rfl fun s _ => sum_congr rfl fun t _ => sum_congr rfl fun c _ => congrArg (IL _) (funext fun T => ?_)
    --> s : Fin 2;  x✝² : s ∈ univ;  t : Fin 2;  x✝¹ : t ∈ univ;  c : Fin 5;  x✝ : c ∈ univ;  T : List (Md Q)
    --> ⊢ ∑ S ∈ range 1024, (fun S T => sgn (md c t) (tg (md c t) S) * (V (vQ q C s (LS S T) ⊗ₜ[ℝ] P c)) (tP P (am D T) s t (tg (md c t) S))) S T = ∑ S ∈ range 1024, (fun S T => (V (cQ q (uu C s t (LS S T)) (Sum.inl c) ⊗ₜ[ℝ] P c)) (tP P (am D T) s t S)) S T
    refine (adj (mdl c t) fun A B => sgn (md c t) A * V (vQ q C s (LS B T) ⊗ₜ P c) (tP P (am D T) s t A)).trans (sum_congr rfl fun S h => ?_)
    --> S : ℕ;  h : S ∈ range 1024
    --> ⊢ sgn (md c t) S * (V (vQ q C s (LS (tg (md c t) S) T) ⊗ₜ[ℝ] P c)) (tP P (am D T) s t S) = …
    simp only [cQe q g (mem_range.1 h), ← TensorProduct.smul_tmul']; /-> ⊢ … = (V (sgn (md c t) S • vQ q C s (LS (tg (md c t) S) T) ⊗ₜ[ℝ] P c)) (tP P (am D T) s t S) -/ bil
  rw [this, ← ISm, ← ISa]; refine ISeq fun S h T => ?_
  --> S : ℕ;  h : S < 1024;  T : List (Md Q)
  --> ⊢ … = 2 * ∑ s, ∑ t, (V (tQP P q (uu C s t (LS S T)))) (tP P (am D T) s t S) + …
  have e (s t) : V (tPQ P q (uu C s t (LS S T))) (tP P (am D T) s t S) = V (tQP P q (uu C t s (LS S T))) (tP P (am D T) t s S) := by
    rw [(uuT g s t _).pq, tPw P k h]; /-> ⊢ (V (-sw (tQP P q (uu C t s (LS S T))))) (-sw (tP P (am D T) t s S)) = … -/ simp [w]
  unfold tw; bil; simp only [e, Fin.sum_univ_two]; ring
lemma cntP (g : Gd C) (B : BF N) : IS (fun S T => ∑ s, ∑ t, ∑ c, B (cQ q (uu C s t (LS S T)) (.inl c)) (cQ q (uu C s t (LS S T)) (.inl c))) = IS fun S T => ∑ s, pc S * B (vQ q C s (LS S T)) (vQ q C s (LS S T)) := by
  refine Eq.trans (b := IS fun S T => ∑ s, ∑ t, ∑ c, sgn (md c t) (tg (md c t) S)^2 * B (vQ q C s (LS S T)) (vQ q C s (LS S T))) ?_ (ISeq fun S h T => by simp only [← sum_mul, pcS h])
  --> ⊢ … = IS fun S T => ∑ s, ∑ t, ∑ c, sgn (md c t) (tg (md c t) S) ^ 2 * …
  simp only [ISs]
  --> ⊢ (∑ x, ∑ x_1, ∑ i, IS fun S T => (B (cQ q (uu C x x_1 (LS S T)) (Sum.inl i))) (cQ q (uu C x x_1 (LS S T)) (Sum.inl i))) = ∑ x, ∑ x_1, ∑ i, IS fun S T => sgn (md i x_1) (tg (md i x_1) S) ^ 2 * (B (vQ q C x (LS S T))) (vQ q C x (LS S T))
  refine sum_congr rfl fun s _ => sum_congr rfl fun t _ => sum_congr rfl fun c _ => congrArg (IL _) (funext fun T => Eq.symm ?_)
  --> s : Fin 2;  x✝² : s ∈ univ;  t : Fin 2;  x✝¹ : t ∈ univ;  c : Fin 5;  x✝ : c ∈ univ;  T : List (Md Q)
  --> ⊢ ∑ S ∈ range 1024, (fun S T => sgn (md c t) (tg (md c t) S) ^ 2 * (B (vQ q C s (LS S T))) (vQ q C s (LS S T))) S T = ∑ S ∈ range 1024, (fun S T => (B (cQ q (uu C s t (LS S T)) (Sum.inl c))) (cQ q (uu C s t (LS S T)) (Sum.inl c))) S T
  refine (adj (mdl c t) fun A E => sgn (md c t) A^2 * B (vQ q C s (LS E T)) (vQ q C s (LS E T))).trans (sum_congr rfl fun S h => ?_)
  --> S : ℕ;  h : S ∈ range 1024
  --> ⊢ sgn (md c t) S ^ 2 * (B (vQ q C s (LS (tg (md c t) S) T))) (vQ q C s (LS (tg (md c t) S) T)) = …
  simp only [cQe q g (mem_range.1 h)]; bil; /-> ⊢ … = sgn (md c t) S * (sgn (md c t) S * (B (vQ q C s (LS (tg (md c t) S) T))) (vQ q C s (LS (tg (md c t) S) T))) -/ ring
lemma cntQ {v : Fin 2 → List (Md Q) → N} (a : ∀ s, AV 7 (v s)) (B : ℕ → BF N) : IS (fun S T => ∑ s, ∑ t, ∑ r, B S (v s ((.inr r,t)::LS S T)) (v s ((.inr r,t)::LS S T))) = IS fun S T => ∑ s, (7 - pc S) * B S (v s (LS S T)) (v s (LS S T)) := by
  rw [ISs, ISs]; refine sum_congr rfl fun s _ => ?_
  --> s : Fin 2;  x✝ : s ∈ univ  ⊢ (IS fun S T => …) = IS fun S T => …
  simp only [IS, ILs _ (range 1024), ILm]; refine sum_congr rfl fun S k => ?_
  --> S : ℕ;  k : S ∈ range 1024
  --> ⊢ (IL (QL Q) fun l => ∑ t, ∑ r, ((B S) (v s ((Sum.inr r, t) :: LS S l))) (v s ((Sum.inr r, t) :: LS S l))) = (7 - ↑(pc S)) * IL (QL Q) fun l => ((B S) (v s (LS S l))) (v s (LS S l))
  simpa only [QLs, List.length_map, (Ln2 S (by simpa using k)).1, LS, Nat.cast_ofNat] using ILc (QL Q) ((a s).sy (a s) (B S)) ((Ln S).map mo)
def InP (D : St (Fin 5 ⊕ Q)) : Prop := ∀ r s l, D ((.inr r,s)::l) = 0
lemma InP.v (h : InP D) (s l) : vQ q D s l = 0 := by simp [vQ, h _ _ _]
lemma InP.w (h : InP D) (g : Gd D) (s t l) : tw P q (uu D s t l) = 0 := by simp [tw, (uuT g s t l).pq, tQP, tQQ, cQ, uu, h _ _ _]
lemma InP.hl (p : InP D) (g : Gd D) (h V) : Hl (Sum.elim P q) h V D D = 40320 * IS fun S T => HP P h V (am D T) (am D T) S := by
  rw [HlD _ g g]; /-> ⊢ (40320 * IS fun S T => ∑ s, (h (vec (Sum.elim P q) D s (LS S T))) (vec (Sum.elim P q) D s (LS S T)) + 1 / 2 * ∑ s, ∑ t, (V (ten (Sum.elim P q) D s t (LS S T))) (ten (Sum.elim P q) D s t (LS S T))) = … -/ exact congrArg (40320 * ·) <| ISeq fun S k T => by simp only [vecD P q g k, tenD P q g k, p.v, p.w P q g, add_zero, HP]
def RR (W M R : BF N) (u : Mx Q) : ℝ := ∑ c, W (cQ q u (.inl c)) (cQ q u (.inl c)) - ∑ r, M (cQ q u r) (cQ q u r) - ∑ r, R (cP P u (.inr r)) (cP P u (.inr r))
lemma vPa (f g s S) : vP P (f+g) s S = vP P f s S + vP P g s S := by simp [vP, an, mul_add, add_smul, sum_add_distrib]
lemma tPa (f g s t S) : tP P (f+g) s t S = tP P f s t S + tP P g s t S := by simp [tP, an, mul_add, add_smul, sum_add_distrib]
lemma ISb (F G : ℕ → List (Md Q) → ℝ) : IS (fun S T => F S T - G S T) = IS F - IS G := by rw [eq_sub_iff_add_eq, ← ISa]; /-> ⊢ (IS fun S T => F S T - G S T + G S T) = IS F -/ simp
def Ph (l : ℝ) (hc R : BF N) (Vc : BF TN) (mu : ℕ → ℝ) (G1 : (ℕ → ℝ) → Fin 2 → ℕ → ℝ) (G2 : (ℕ → ℝ) → Fin 2 → Fin 2 → ℕ → ℝ) (f g : ℕ → ℝ) (S : ℕ) : ℝ :=
  HP P hh VV f f S + 2 * HP P hh VV f g S + l * HP P hc Vc f f S - ∑ s, (7-pc S) * R (vP P f s S) (vP P f s S) - ∑ s, G1 f s S - 1/2 * ∑ s, ∑ t, G2 f s t S - mu S * (8-pc S) * f S^2
lemma fock (o : ON q) (g : Gd C) (k : Gd D) (p : InP D) (l : ℝ) (hc W M R : BF N) (Vc : BF TN) (mu : ℕ → ℝ) (G1 G2) (K1 K2 : ℕ → BF N)
    (s1 : ∀ a b, hc a b = hc b a) (s2 : ∀ a b, Vc a b = Vc b a) (s3 : ∀ a b, Vc (sw a) (sw b) = Vc a b)
    (h0 : ∀ u v, Tr u v → RR P q W M R u + RR P q W M R v ≤ VV (tw P q u) (tw P q u) + l * Vc (tw P q u) (tw P q u))
    (h1 : ∀ S < 1024, ∀ T ⊆ QL Q, ∀ s (c : Q → ℝ) v, v = ∑ r, c r • q r → 0 ≤ 2 * (hh v (vP P (am C T + am D T) s S) + L3 P VV (am C T + am D T) s S v + l * (hc v (vP P (am C T) s S) + L3 P Vc (am C T) s S v)) + K1 S v v + G1 (am C T) s S)
    (h2 : ∀ S < 1024, ∀ T ⊆ QL Q, ∀ s t u v, Tr u v → let F := fun u s t => 2 * (VV (tQQ q u) (tP P (am C T + am D T) s t S) + l * Vc (tQQ q u) (tP P (am C T) s t S)) + ∑ r, K2 S (cQ q u (.inr r)) (cQ q u (.inr r)) + G2 (am C T) s t S; 0 ≤ F u s t + F v t s)
    (h3 : ∀ S < 1024, pc S < 8 → ∀ (c : Q → ℝ) v, v = ∑ r, c r • q r → K1 S v v + (7-pc S)/2 * K2 S v v - mu S * SS v v ≤ hh v v + l * hc v v + pc S * W v v - 7 * M v v) :
    40320 * IS (fun S T => Ph P l hc R Vc mu G1 G2 (am C T) (am D T) S) ≤ Hl (Sum.elim P q) hh VV C C + 2 * Hl (Sum.elim P q) hh VV C D + l * Hl (Sum.elim P q) hc Vc C C := by
  have aq (s) : AV 7 (vQ q C s) := AV.sum fun _ => (g.av.t _).sm _
  have ar (s) : AV 7 (vR P C s) := AV.sum fun _ => (g.av.t _).sm _
  have c1 := cross P q g g VV VVw; have c2 := cross P q g k VV VVw; have c3 := cross P q g g Vc s3
  --> c1 : (IS fun S T => ∑ s, ∑ t, (VV (tw P q (uu C s t (LS S T)))) (tP P (am C T) s t S)) = (2 * IS fun S T => ∑ s, L3 P VV (am C T) s S (vQ q C s (LS S T))) + IS fun S T => ∑ s, ∑ t, (VV (tQQ q (uu C s t (LS S T)))) (tP P (am C T) s t S)
  --> c2 : (IS fun S T => ∑ s, ∑ t, (VV (tw P q (uu C s t (LS S T)))) (tP P (am D T) s t S)) = (2 * IS fun S T => ∑ s, L3 P VV (am D T) s S (vQ q C s (LS S T))) + IS fun S T => ∑ s, ∑ t, (VV (tQQ q (uu C s t (LS S T)))) (tP P (am D T) s t S)
  --> c3 : (IS fun S T => ∑ s, ∑ t, (Vc (tw P q (uu C s t (LS S T)))) (tP P (am C T) s t S)) = (2 * IS fun S T => ∑ s, L3 P Vc (am C T) s S (vQ q C s (LS S T))) + IS fun S T => ∑ s, ∑ t, (Vc (tQQ q (uu C s t (LS S T)))) (tP P (am C T) s t S)
  have c4 := cntP q g (W-M); have c5 := cntQ aq fun S => M + (1/2:ℝ) • K2 S; have c6 := cntQ ar fun _ => R
  --> c4 : (IS fun S T => ∑ s, ∑ t, ∑ c, ((W - M) (cQ q (uu C s t (LS S T)) (Sum.inl c))) (cQ q (uu C s t (LS S T)) (Sum.inl c))) = IS fun S T => ∑ s, ↑(pc S) * ((W - M) (vQ q C s (LS S T))) (vQ q C s (LS S T))
  --> c5 : (IS fun S T => ∑ s, ∑ t, ∑ r, ((M + (1 / 2) • K2 S) (vQ q C s ((Sum.inr r, t) :: LS S T))) (vQ q C s ((Sum.inr r, t) :: LS S T))) = IS fun S T => ∑ s, (7 - ↑(pc S)) * ((M + (1 / 2) • K2 S) (vQ q C s (LS S T))) (vQ q C s (LS S T))
  --> c6 : (IS fun S T => ∑ s, ∑ t, ∑ r, (R (vR P C s ((Sum.inr r, t) :: LS S T))) (vR P C s ((Sum.inr r, t) :: LS S T))) = IS fun S T => ∑ s, (7 - ↑(pc S)) * (R (vR P C s (LS S T))) (vR P C s (LS S T))
  have c7 := ISQ mu (sy0 g g)
  --> c7 : (IS fun S T => mu S * ∑ t, ∑ r, C ((Sum.inr r, t) :: LS S T) * C ((Sum.inr r, t) :: LS S T)) = IS fun S T => mu S * ((↑8 - ↑(pc S)) * (C (LS S T) * C (LS S T)))
  have c := congr($c1 + $c2 + l * $c3 + $c4 - $c5 - $c6 - $c7)
  rw [HlD _ g g, HlD _ g k, HlD _ g g]
  have key {a b c d : ℝ} (e : c = d) (h : a + 40320 * c ≤ b + 40320 * d) : a ≤ b := by linarith
  refine key c ?_
  simp only [← ISm, ← ISa, ← ISb]
  refine ISle fun S h T hT => ?_
  --> S : ℕ;  h : S < 1024;  T : List (Md Q);  hT : T ⊆ QL Q  ⊢ (long)
  clear c c1 c2 c3 c4 c5 c6 c7
  have a0 := fun s t => h0 _ _ (uuT g s t (LS S T))
  --> a0 : ∀ (s t : Fin 2), RR P q W M R (uu C s t (LS S T)) + RR P q W M R (uu C t s (LS S T)) ≤ (VV (tw P q (uu C s t (LS S T)))) (tw P q (uu C s t (LS S T))) + l * (Vc (tw P q (uu C s t (LS S T)))) (tw P q (uu C s t (LS S T)))
  --> ⊢ (long)
  have a1 := fun s => h1 S h T hT s _ (vQ q C s (LS S T)) rfl
  --> a1 : ∀ (s : Fin 2), 0 ≤ 2 * ((hh (vQ q C s (LS S T))) (vP P (am C T + am D T) s S) + L3 P VV (am C T + am D T) s S (vQ q C s (LS S T)) + l * ((hc (vQ q C s (LS S T))) (vP P (am C T) s S) + L3 P Vc (am C T) s S (vQ q C s (LS S T)))) + ((K1 S) (vQ q C s (LS S T))) (vQ q C s (LS S T)) + G1 (am C T) s S
  --> ⊢ (long)
  have a2 := fun s t => h2 S h T hT s t _ _ (uuT g s t (LS S T))
  --> a2 : ∀ (s t : Fin 2), let F := fun u s t => 2 * ((VV (tQQ q u)) (tP P (am C T + am D T) s t S) + l * (Vc (tQQ q u)) (tP P (am C T) s t S)) + ∑ r, ((K2 S) (cQ q u (Sum.inr r))) (cQ q u (Sum.inr r)) + G2 (am C T) s t S; 0 ≤ F (uu C s t (LS S T)) s t + F (uu C t s (LS S T)) t s
  --> ⊢ (long)
  have a3 (s) : let v := vQ q C s (LS S T); K1 S v v + (7-pc S)/2 * K2 S v v - mu S * SS v v ≤ hh v v + l * hc v v + pc S * W v v - 7 * M v v := by
    by_cases e : pc S < 8
    --> e : pc S < 8
    · exact h3 S h e _ _ rfl
    --> e : ¬pc S < 8
    rw [(aq s).s _ (by simp [LS, (Ln2 S (by simpa)).1]; omega)]; /-> ⊢ let v := 0; … -/ simp
  have e1 (s t r l) : vQ q C s ((r,t)::l) = cQ q (uu C s t l) r := rfl
  have e2 (s t r l) : vR P C s ((r,t)::l) = cP P (uu C s t l) r := rfl
  have e3 (s l) : SS (vQ q C s l) (vQ q C s l) = _ := o.ip _ _
  --> e3 : ∀ (s : Fin 2) (l : List (Md Q)), (SS (vQ q C s l)) (vQ q C s l) = ∑ p, C ((Sum.inr p, s) :: l) * C ((Sum.inr p, s) :: l)
  --> ⊢ (long)
  have e4 (f g s v) : L3 P VV (f+g) s S v = L3 P VV f s S v + L3 P VV g s S v := by simp only [L3, tPa, map_add, mul_add, sum_add_distrib]
  simp only [vPa, tPa, e4, e3, RR, Fintype.sum_sum_type, map_add] at a0 a1 a2 a3
  --> a1 : ∀ (s : Fin 2), 0 ≤ 2 * ((hh (vQ q C s (LS S T))) (vP P (am C T) s S) + (hh (vQ q C s (LS S T))) (vP P (am D T) s S) + (L3 P VV (am C T) s S (vQ q C s (LS S T)) + L3 P VV (am D T) s S (vQ q C s (LS S T))) + …) + … + G1 (am C T) s S
  --> a3 : ∀ (s : Fin 2), ((K1 S) (vQ q C s (LS S T))) (vQ q C s (LS S T)) + (7 - ↑(pc S)) / 2 * ((K2 S) (vQ q C s (LS S T))) (vQ q C s (LS S T)) - mu S * ∑ p, C ((Sum.inr p, s) :: LS S T) * C ((Sum.inr p, s) :: LS S T) ≤ (hh (vQ q C s (LS S T))) (vQ q C s (LS S T)) + l * (hc (vQ q C s (LS S T))) (vQ q C s (LS S T)) + ↑(pc S) * (W (vQ q C s (LS S T))) (vQ q C s (LS S T)) - 7 * (M (vQ q C s (LS S T))) (vQ q C s (LS S T))
  --> ⊢ (long)
  simp only [Ph, HP, vecD P q g h, vecD P q k h, tenD P q g h, tenD P q k h, p.v, p.w P q k, add_zero, e1, e2, vRe P g h, Fin.sum_univ_two, ← am.eq_1 C]
  bil
  simp only [sum_add_distrib, sum_sub_distrib, ← mul_sum, hs (vP P _ _ _) (vQ q _ _ _), s1 (vP P _ _ _) (vQ q _ _ _), VP.s (tP P _ _ _ _) (tw P q _), s2 (tP P _ _ _ _) (tw P q _), Nat.cast_ofNat]
  linear_combination 40320 * ((a0 0 0 + a0 0 1 + a0 1 0 + a0 1 1)/2 + a1 0 + a1 1 + a3 0 + a3 1 + (a2 0 0 + a2 1 1)/4 + a2 0 1/2)
def bt (p : Md Q) : ℕ := p.1.elim (fun a => 2^md a p.2) fun _ => 1024
def msk (l : List (Md Q)) : ℕ := (l.map bt).sum
lemma mskL (h : S < 1024) : msk (LS S ([] : List (Md Q))) = S := by
  simp only [msk, LS, List.append_nil, List.map_map]; /-> ⊢ (List.map (bt ∘ mo) (Ln S)).sum = S -/ exact (Ln2 S (by simpa)).2.1
lemma mskQ {T} (h : T ⊆ QL Q) (e : T ≠ []) : 1024 ≤ msk (LS S T) := by
  obtain ⟨p, l, rfl⟩ := List.exists_cons_of_ne_nil e
  --> p : Md Q;  l : List (Md Q);  h : p :: l ⊆ QL Q;  e : p :: l ≠ []  ⊢ 1024 ≤ msk (LS S (p :: l))
  obtain ⟨z, _, rfl⟩ := List.mem_map.1 (h List.mem_cons_self)
  --> z : Q × Fin 2;  left✝ : z ∈ univ.toList;  h : (Sum.inr z.1, z.2) :: l ⊆ QL Q
  --> e : (Sum.inr z.1, z.2) :: l ≠ []  ⊢ 1024 ≤ msk (LS S ((Sum.inr z.1, z.2) :: l))
  simp only [msk, LS, List.map_append, List.map_cons, List.sum_append, List.sum_cons, bt, Sum.elim_inr]; /-> ⊢ 1024 ≤ (List.map bt (List.map mo (Ln S))).sum + (1024 + (List.map bt l).sum) -/ omega
lemma exD (g : Gd C) (x : ℕ → ℝ) : ∃ D, Gd D ∧ InP D ∧ ∀ T ⊆ QL Q, ∀ S < 1024, am D T S = if T = [] then x S * am C T S else 0 := by
  refine ⟨fun l => (if msk l < 1024 then x (msk l) else 0) * C l, ⟨fun k a b l => ?_, fun l z => g.s l (right_ne_zero_of_mul z)⟩, fun r s l => by simp [msk, bt], fun T e S h => ?_⟩
  --> k : List ((Fin 5 ⊕ Q) × Fin 2);  a b : (Fin 5 ⊕ Q) × Fin 2;  l : List ((Fin 5 ⊕ Q) × Fin 2)
  --> ⊢ (if msk (k ++ a :: b :: l) < 1024 then x (msk (k ++ a :: b :: l)) else 0) * C (k ++ a :: b :: l) = -((if msk (k ++ b :: a :: l) < 1024 then x (msk (k ++ b :: a :: l)) else 0) * C (k ++ b :: a :: l))
  · rw [g.a k a, show msk (k++a::b::l) = msk (k++b::a::l) by simp [msk, add_left_comm], mul_neg]
  --> T : List (Md Q);  e : T ⊆ QL Q;  S : ℕ;  h : S < 1024
  --> ⊢ am (fun l => (if msk l < 1024 then x (msk l) else 0) * C l) T S = if T = [] then x S * am C T S else 0
  by_cases z : T = []
  --> z : T = []
  · simp [am, z, mskL h, h]
  --> z : ¬T = []
  · simp [am, z, (mskQ (S := S) e z).not_gt]
def sl : St (Fin 5 ⊕ Q)
  | [] => 1
  | a::l => (l.map fun b => (SignType.sign ((bt a : ℝ) - bt b) : ℝ)).prod * sl l
lemma slA : Alt (sl (Q := Q)) := fun k a b l => by
  --> ⊢ sl (k ++ a :: b :: l) = -sl (k ++ b :: a :: l)
  induction k with
  --> ⊢ sl ([] ++ a :: b :: l) = -sl ([] ++ b :: a :: l)
  | nil => simp only [List.nil_append, sl, List.map_cons, List.prod_cons]; rw [← neg_sub (bt b : ℝ), Left.sign_neg, SignType.coe_neg]; /-> ⊢ -↑(SignType.sign (↑(bt b) - ↑(bt a))) * (List.map (fun b => ↑(SignType.sign (↑(bt a) - ↑(bt b)))) l).prod * ((List.map (fun b_1 => ↑(SignType.sign (↑(bt b) - ↑(bt b_1)))) l).prod * sl l) = -(↑(SignType.sign (↑(bt b) - ↑(bt a))) * (List.map (fun b_1 => ↑(SignType.sign (↑(bt b) - ↑(bt b_1)))) l).prod * ((List.map (fun b => ↑(SignType.sign (↑(bt a) - ↑(bt b)))) l).prod * sl l)) -/ ring
  --> p : (Fin 5 ⊕ Q) × Fin 2;  I : sl (k ++ a :: b :: l) = -sl (k ++ b :: a :: l)
  --> ⊢ sl (p :: k ++ a :: b :: l) = -sl (p :: k ++ b :: a :: l)
  | cons p k I => simp only [List.cons_append, sl, I, List.map_append, List.prod_append, List.map_cons, List.prod_cons]; ring
lemma sl1 {l : List (Md Q)} (h : l.Pairwise fun a b => bt b < bt a) : sl l = 1 := by
  induction h with
  --> ⊢ sl [] = 1
  | nil => rfl
  --> a✝¹ : Md Q;  h : ∀ a' ∈ l✝, bt a' < bt a✝¹;  a✝ : List.Pairwise (fun a b => bt b < bt a) l✝
  --> I : sl l✝ = 1  ⊢ sl (a✝¹ :: l✝) = 1
  | cons h _ I => rw [sl, I, mul_one]; /-> ⊢ (List.map (fun b => ↑(SignType.sign (↑(bt a✝¹) - ↑(bt b)))) l✝).prod = 1 -/ exact List.prod_eq_one (List.forall_mem_map.2 fun b k => by rw [sign_pos (by simpa using h b k)]; /-> b : Md Q;  k : b ∈ l✝  ⊢ ↑1 = 1 -/ rfl)
lemma exT (x : ℕ → ℝ) (hx : ∀ S < 1024, x S = 0 ∨ pc S = 8 ∧ pc (S/32) = 4) : ∃ D : St (Fin 5 ⊕ Q), Gd D ∧ InP D ∧ ∀ S < 1024, am D [] S = x S := by
  obtain ⟨D, a, b, c⟩ := exD (Q := Q) (C := fun l => if l.length = 8 ∧ ss l = 4 then sl l else 0) ⟨fun k a b l => by
    --> k : List ((Fin 5 ⊕ Q) × Fin 2);  a b : (Fin 5 ⊕ Q) × Fin 2;  l : List ((Fin 5 ⊕ Q) × Fin 2)
    --> ⊢ (if (k ++ a :: b :: l).length = 8 ∧ ss (k ++ a :: b :: l) = 4 then sl (k ++ a :: b :: l) else 0) = -if (k ++ b :: a :: l).length = 8 ∧ ss (k ++ b :: a :: l) = 4 then sl (k ++ b :: a :: l) else 0
    rw [slA k a, show ss (k++a::b::l) = ss (k++b::a::l) by simp [ss, add_left_comm]]; simp [neg_ite], fun l z => (ite_ne_right_iff.1 z).1⟩ x
  --> D : St (Fin 5 ⊕ Q);  a : Gd D;  b : InP D
  --> c : ∀ T ⊆ QL Q, ∀ S < 1024, am D T S = if T = [] then x S * am (fun l => if l.length = 8 ∧ ss l = 4 then sl l else 0) T S else 0
  refine ⟨D, a, b, fun S h => ?_⟩
  --> S : ℕ;  h : S < 1024
  rw [c _ (by simp) S h, if_pos rfl]
  --> ⊢ x S * am (fun l => if l.length = 8 ∧ ss l = 4 then sl l else 0) [] S = x S
  rcases hx S h with z | z
  --> z : x S = 0
  · simp [z]
  --> z : pc S = 8 ∧ pc (S / 32) = 4
  have k := Ln2 S (by simpa)
  --> k : (Ln S).length = pc S ∧ (List.map (fun p => 2 ^ (p % 5 + 5 * (p / 5 % 2))) (Ln S)).sum = S ∧ (List.map (fun p => p / 5 % 2) (Ln S)).sum = pc (S / 32)
  rw [am, LS, List.append_nil, if_pos ⟨by simp [k.1, z], by rw [ss, List.map_map]; exact k.2.2.trans z.2⟩, sl1, mul_one]
  --> ⊢ List.Pairwise (fun a b => bt b < bt a) (List.map mo (Ln S))
  exact List.pairwise_map.2 (List.Pairwise.filter _ (by simp [PLs, bt, mo, md]))
end

end
section
lemma PS.bd {B : BF N} (h : PS B) {ι} [Fintype ι] (v : ι → N) : ∃ K, 0 ≤ K ∧ ∀ c : ι → ℝ, B (∑ i, c i • v i) (∑ i, c i • v i) ≤ K * ∑ i, c i^2 := by
  obtain ⟨n, f, e⟩ := h.fac v
  --> n : ℕ;  f : Fin n → ι → ℝ
  --> e : ∀ (c : ι → ℝ), (B (∑ i, c i • v i)) (∑ i, c i • v i) = ∑ r, (∑ i, f r i * c i) ^ 2
  exact ⟨∑ r, ∑ i, f r i^2, by positivity, fun c => by rw [e, sum_mul]; /-> c : ι → ℝ  ⊢ ∑ r, (∑ i, f r i * c i) ^ 2 ≤ ∑ i, (∑ i_1, f i i_1 ^ 2) * ∑ i, c i ^ 2 -/ exact sum_le_sum fun _ _ => sum_mul_sq_le_sq_mul_sq ..⟩
lemma nuP {z : ℝ} (h : 0 < z) : PS (nu z) := ⟨fun a b => by rw [nu_, nu_, TP.s, SP.s], fun v => by have := TP.p v; have := SP.p v; rw [nu_]; /-> this✝ : 0 ≤ (TT v) v;  this : 0 ≤ (SS v) v  ⊢ 0 ≤ z⁻¹ * (TT v) v + z / 2 * (SS v) v -/ positivity⟩
def Ro {n} (a b : Fin n → N) : N →ₗ[ℝ] N := ∑ i, (SS (a i)).smulRight (b i)
lemma Ro_ {n} (a b : Fin n → N) (v) : Ro a b v = ∑ i, SS (a i) v • b i := by simp [Ro]
lemma RoB {n} (a b : Fin n → N) : ∃ K, 0 ≤ K ∧ ∀ v, nu 2 (Ro a b v) (Ro a b v) ≤ K * SS v v := by
  obtain ⟨K, p, h⟩ := (nuP two_pos).bd b
  --> K : ℝ;  p : 0 ≤ K
  --> h : ∀ (c : Fin n → ℝ), ((nu 2) (∑ i, c i • b i)) (∑ i, c i • b i) ≤ K * ∑ i, c i ^ 2
  refine ⟨K * ∑ i, SS (a i) (a i), mul_nonneg p (sum_nonneg fun _ _ => SP.p _), fun v => ?_⟩
  --> v : N  ⊢ ((nu 2) ((Ro a b) v)) ((Ro a b) v) ≤ (K * ∑ i, (SS (a i)) (a i)) * (SS v) v
  grw [Ro_, h, mul_assoc, sum_mul]; gcongr; /-> i : Fin n;  a✝ : i ∈ univ  ⊢ (SS (a i)) v ^ 2 ≤ (SS (a i)) (a i) * (SS v) v -/ exact SP.cs _ _
def AA (P c : Fin 5 → N) := Ro P c - Ro c P
def Hc (P c : Fin 5 → N) := FF + cm hh (AA P c)
def Vc (P c : Fin 5 → N) := cm VV (A2 (AA P c))
lemma Hcs (P c a b) : Hc P c a b = Hc P c b a := by simp only [Hc, LinearMap.add_apply, cm_, Fs a, hs a, hs b]; /-> ⊢ (FF b) a + ((hh ((AA P c) a)) b + (hh ((AA P c) b)) a) = (FF b) a + ((hh ((AA P c) b)) a + (hh ((AA P c) a)) b) -/ ring
lemma Vcs (P c a b) : Vc P c a b = Vc P c b a := by simp only [Vc, cm_, VP.s a, VP.s b]; /-> ⊢ (VV ((A2 (AA P c)) a)) b + (VV ((A2 (AA P c)) b)) a = (VV ((A2 (AA P c)) b)) a + (VV ((A2 (AA P c)) a)) b -/ ring
lemma Vcw (P c a b) : Vc P c (sw a) (sw b) = Vc P c a b := by simp only [Vc, cm_, A2w, VVw]
lemma LB0 {P : Fin 5 → N} (o : ON P) : LB (-5000) := fun ψ h => by
  --> ⊢ -5000 ≤ Mol.energy ψ
  simpa using transfer o Set.finite_empty (-5000) 1 0 (fun Q _ q o _ C _ => by have := bnds o C; linarith) h
lemma anC {f g : ℕ → ℝ} (h : ∀ S < 1024, f S = g S) (a s) : ∀ S < 1024, an (md a s) f S = an (md a s) g S := fun S k => by rw [an, an, h _ (tgl k (mdl _ _))]
lemma upper {P : Fin 5 → N} (o : ON P) (x : ℕ → ℝ) (hx : ∀ S < 1024, x S = 0 ∨ pc S = 8 ∧ pc (S/32) = 4) {U E : ℝ} (p : ∑ S ∈ range 1024, HP P hh VV x x S < U * ∑ S ∈ range 1024, x S * x S) (h : LB E) : E ≤ U := by
  obtain ⟨D, a, b, c⟩ := exT (Q := Empty) x hx
  --> D : St (Fin 5 ⊕ Empty);  a : Gd D;  b : InP D;  c : ∀ S < 1024, am D [] S = x S
  have o' : ON (Sum.elim P Empty.elim) := by simp [ON, o _ _]
  have := var2 h o' a
  --> this : E * B0 D D ≤ Hl (Sum.elim P Empty.elim) hh VV D D
  rw [b.hl _ _ a, B0D a a] at this
  --> this : E * (40320 * IS fun S T => am D T S * am D T S) ≤ 40320 * IS fun S T => HP P hh VV (am D T) (am D T) S
  have e : QL Empty = [] := by simp [QL]
  simp only [IS, e, IL] at this
  --> this : E * (40320 * ∑ x ∈ range 1024, am D [] x * am D [] x) ≤ 40320 * ∑ x ∈ range 1024, HP P hh VV (am D []) (am D []) x
  rw [sum_congr rfl (g := fun S => x S * x S) fun S k => by rw [c S (mem_range.1 k)], sum_congr (f := fun S => HP P hh VV _ _ S) rfl (g := fun S => HP P hh VV x x S) fun S k => by simp only [HP, vP, tP, anC c _ _ S (mem_range.1 k), anC (anC c _ _) _ _ S (mem_range.1 k)]] at this
  --> this : E * (40320 * ∑ S ∈ range 1024, x S * x S) ≤ 40320 * ∑ S ∈ range 1024, HP P hh VV x x S
  nlinarith [sum_nonneg (s := range 1024) fun S _ => mul_self_nonneg (x S)]
def Cert (P c : Fin 5 → N) (x : ℕ → ℝ) (l b U : ℝ) : Prop := ∀ (Q : Type) [Fintype Q] (q : Q → N), ON (Sum.elim P q) → ∀ C D, Gd C → Gd D → InP D → (∀ T ⊆ QL Q, ∀ S < 1024, am D T S = x S * am C T S) →
  b * B0 C C + U * (B0 C C + 2 * B0 C D) ≤ Hl (Sum.elim P q) hh VV C C + 2 * Hl (Sum.elim P q) hh VV C D + l * Hl (Sum.elim P q) (Hc P c) (Vc P c) C C
lemma hyper {P c : Fin 5 → N} (o : ON P) {x l b U E} (h : Cert P c x l b U) (hx : ∀ S < 1024, (x S = 0 ∨ pc S = 8) ∧ 0 ≤ 1+2*x S ∧ x S ≤ 10) (lb : LB E) (le : E ≤ U) :
    ∃ K, ∀ t, 0 < t → ∀ ψ, Mol.IsState ψ → t*b ≤ t*l*mean Fo ψ + (t+2)*(Mol.energy ψ - E) + t^2*K*(Mol.energy ψ+5000) := by
  obtain ⟨K0, p0, k0⟩ := (nuP two_pos).bd P
  --> K0 : ℝ;  p0 : 0 ≤ K0
  --> k0 : ∀ (c : Fin 5 → ℝ), ((nu 2) (∑ i, c i • P i)) (∑ i, c i • P i) ≤ K0 * ∑ i, c i ^ 2
  obtain ⟨K1, p1, k1⟩ : ∃ K, 0 ≤ K ∧ ∀ v, nu 2 (AA P c v) (AA P c v) ≤ K * SS v v := by
    obtain ⟨K, p, k⟩ := RoB P c; obtain ⟨L, q, l⟩ := RoB c P
    --> h : Cert P c x l✝ b U;  K : ℝ;  p : 0 ≤ K
    --> k : ∀ (v : N), ((nu 2) ((Ro P c) v)) ((Ro P c) v) ≤ K * (SS v) v;  L : ℝ;  q : 0 ≤ L
    --> l : ∀ (v : N), ((nu 2) ((Ro c P) v)) ((Ro c P) v) ≤ L * (SS v) v
    refine ⟨2*K+2*L, by positivity, fun v => ?_⟩
    --> v : N  ⊢ ((nu 2) ((AA P c) v)) ((AA P c) v) ≤ (2 * K + 2 * L) * (SS v) v
    have := (nuP two_pos).p (Ro P c v + Ro c P v); unfold AA; bil at this ⊢; /-> this : 0 ≤ ((nu 2) ((Ro P c) v)) ((Ro P c) v) + ((nu 2) ((Ro c P) v)) ((Ro P c) v) + (((nu 2) ((Ro P c) v)) ((Ro c P) v) + ((nu 2) ((Ro c P) v)) ((Ro c P) v))  ⊢ ((nu 2) ((Ro P c) v)) ((Ro P c) v) - ((nu 2) ((Ro c P) v)) ((Ro P c) v) - (((nu 2) ((Ro P c) v)) ((Ro c P) v) - ((nu 2) ((Ro c P) v)) ((Ro c P) v)) ≤ (2 * K + 2 * L) * (SS v) v -/ linarith [k v, l v]
  obtain ⟨K, hK⟩ : ∃ K, K = (44+|E|)*(100*K0+l^2*510*K1)/8 := ⟨_, rfl⟩
  refine ⟨K, fun t tp ψ st => ?_⟩
  --> t : ℝ;  tp : 0 < t;  ψ : (Fin 8 → X) → ℝ;  st : Mol.IsState ψ
  suffices t*b+(t+2)*E-t^2*K*5000 ≤ (t+2+t^2*K) * Mol.energy ψ + t*l * mean Fo ψ by linarith
  refine transfer o (Set.finite_range c) _ _ _ (fun Q _ q o sp C g => ?_) st
  --> Q : Type;  x✝ : Fintype Q;  q : Q → N;  o : ON (Sum.elim P q)
  --> sp : Set.range c ⊆ ↑(Submodule.span ℝ (Set.range (Sum.elim P q)));  C : St (Fin 5 ⊕ Q);  g : Gd C
  --> ⊢ (t * b + (t + 2) * E - t ^ 2 * K * 5000) * B0 C C ≤ (t + 2 + t ^ 2 * K) * Hl (Sum.elim P q) hh VV C C + t * l * (8 * B1 (Sum.elim P q) FF C C)
  obtain ⟨D, k, p, e⟩ := exD g x
  --> D : St (Fin 5 ⊕ Q);  k : Gd D;  p : InP D
  --> e : ∀ T ⊆ QL Q, ∀ S < 1024, am D T S = if T = [] then x S * am C T S else 0
  replace e : ∀ T ⊆ QL Q, ∀ S < 1024, am D T S = x S * am C T S := fun T u S v => by
    --> T : List (Md Q);  u : T ⊆ QL Q;  S : ℕ;  v : S < 1024  ⊢ am D T S = x S * am C T S
    rw [e T u S v]; split_ifs with z; /-> z : T = []  ⊢ x S * am C T S = x S * am C T S -/ rfl
    --> z : ¬T = []  ⊢ 0 = x S * am C T S
    rcases (hx S v).1 with w | w
    --> w : x S = 0
    · simp [w]
    --> w : pc S = 8
    rw [am, g.av.s _ (by simpa [LS, (Ln2 S (by simpa)).1, w]), mul_zero]
  have h := h Q q o C D g k p e
  --> h : b * B0 C C + U * (B0 C C + 2 * B0 C D) ≤ Hl (Sum.elim P q) hh VV C C + 2 * Hl (Sum.elim P q) hh VV C D + l * Hl (Sum.elim P q) (Hc P c) (Vc P c) C C
  have hA (j) := (o.ex (v := AA P c (Sum.elim P q j)) (by
    --> j : Fin 5 ⊕ Q  ⊢ (AA P c) (Sum.elim P q j) ∈ Submodule.span ℝ (Set.range (Sum.elim P q))
    simp only [AA, LinearMap.sub_apply, Ro_]
    --> ⊢ ∑ i, (SS (P i)) (Sum.elim P q j) • c i - ∑ i, (SS (c i)) (Sum.elim P q j) • P i ∈ …
    exact sub_mem (sum_mem fun i _ => Submodule.smul_mem _ _ (sp ⟨i, rfl⟩)) (sum_mem fun i _ => Submodule.smul_mem _ _ (Submodule.subset_span ⟨.inl i, rfl⟩)))).symm
  --> hA : ∀ (j : Fin 5 ⊕ Q), (AA P c) (Sum.elim P q j) = ∑ p, (SS (Sum.elim P q p)) ((AA P c) (Sum.elim P q j)) • Sum.elim P q p
  have as (u v) : SS u (AA P c v) = -SS v (AA P c u) := by simp [AA, Ro_, SP.s u, SP.s v, mul_comm]
  have cm := comm hA (fun _ _ => as _ _) C
  --> cm : B0 C (act (fun p q_1 => (SS (Sum.elim P q p)) ((AA P c) (Sum.elim P q q_1))) C) = 0 ∧ Hl (Sum.elim P q) (FF + Z.cm hh (AA P c)) (Z.cm VV (A2 (AA P c))) C C = 8 * B1 (Sum.elim P q) FF C C + 2 * Hl (Sum.elim P q) hh VV C (act (fun p q_1 => (SS (Sum.elim P q p)) ((AA P c) (Sum.elim P q q_1))) C)
  have b1 := actT hA o p1 k1 C
  --> b1 : B1 (Sum.elim P q) (nu 2) (act (fun p q_1 => (SS (Sum.elim P q p)) ((AA P c) (Sum.elim P q q_1))) C) (act (fun p q_1 => (SS (Sum.elim P q p)) ((AA P c) (Sum.elim P q q_1))) C) ≤ 510 * K1 * B1 (Sum.elim P q) (nu 2) C C
  have g1 := actG (fun p j => SS (Sum.elim P q p) (AA P c (Sum.elim P q j))) g
  --> g1 : Gd (act (fun p j => (SS (Sum.elim P q p)) ((AA P c) (Sum.elim P q j))) C)
  generalize act _ C = A at cm b1 g1
  --> A : St (Fin 5 ⊕ Q)
  --> cm : B0 C A = 0 ∧ … = 8 * B1 (Sum.elim P q) FF C C + 2 * Hl (Sum.elim P q) hh VV C A
  --> b1 : B1 (Sum.elim P q) (nu 2) A A ≤ 510 * K1 * B1 (Sum.elim P q) (nu 2) C C;  g1 : Gd A
  have n0 : 0 ≤ B0 C C + 2 * B0 C D := by
    have := ISle (Q := Q) (F := fun S T => -2*(am C T S * am D T S)) (G := fun S T => am C T S * am C T S) fun S v T u => by rw [e T u S v]; /-> S : ℕ;  v : S < 1024;  T : List (Md Q);  u : T ⊆ QL Q  ⊢ -2 * (am C T S * (x S * am C T S)) ≤ am C T S * am C T S -/ nlinarith [mul_nonneg (hx S v).2.1 (sq_nonneg (am C T S))]
    --> this : (IS fun S T => -2 * (am C T S * am D T S)) ≤ IS fun S T => am C T S * am C T S
    rw [ISm] at this; rw [B0D g g, B0D g k]; /-> this : (-2 * IS fun S T => am C T S * am D T S) ≤ IS fun S T => am C T S * am C T S  ⊢ 0 ≤ (40320 * IS fun S T => am C T S * am C T S) + 2 * (40320 * IS fun S T => am C T S * am D T S) -/ linarith
  have n1 : B0 D D ≤ 100 * B0 C C := by
    have := ISle (Q := Q) (F := fun S T => am D T S * am D T S) (G := fun S T => 100 * (am C T S * am C T S)) fun S v T u => by rw [e T u S v]; /-> S : ℕ;  v : S < 1024;  T : List (Md Q);  u : T ⊆ QL Q  ⊢ x S * am C T S * (x S * am C T S) ≤ 100 * (am C T S * am C T S) -/ linarith [mul_le_mul_of_nonneg_right (show x S^2 ≤ 100 by have := (hx S v).2; nlinarith) (sq_nonneg (am C T S))]
    --> this : (IS fun S T => am D T S * am D T S) ≤ IS fun S T => 100 * (am C T S * am C T S)
    rw [ISm] at this; rw [B0D g g, B0D k k]; /-> this : (IS fun S T => am D T S * am D T S) ≤ 100 * IS fun S T => am C T S * am C T S  ⊢ (40320 * IS fun S T => am D T S * am D T S) ≤ 100 * (40320 * IS fun S T => am C T S * am C T S) -/ linarith
  have b0 : B1 (Sum.elim P q) (nu 2) D D ≤ K0 * B0 D D := by
    rw [← B1S o, B1, B1, ← Tn_m]; refine Tn_le fun u => ?_
    --> u : List ((Fin 5 ⊕ Q) × Fin 2)
    --> ⊢ ∑ s, ((nu 2) (vec (Sum.elim P q) D s u)) (vec (Sum.elim P q) D s u) ≤ K0 * ∑ s, (SS (vec (Sum.elim P q) D s u)) (vec (Sum.elim P q) D s u)
    rw [mul_sum]; refine sum_le_sum fun s _ => ?_
    --> s : Fin 2;  x✝ : s ∈ univ
    --> ⊢ ((nu 2) (vec (Sum.elim P q) D s u)) (vec (Sum.elim P q) D s u) ≤ K0 * (SS (vec (Sum.elim P q) D s u)) (vec (Sum.elim P q) D s u)
    rw [vec, o.ip]; /-> ⊢ ((nu 2) (∑ p, D ((p, s) :: u) • Sum.elim P q p)) (∑ p, D ((p, s) :: u) • Sum.elim P q p) ≤ K0 * ∑ p, D ((p, s) :: u) * D ((p, s) :: u) -/ simpa only [Fintype.sum_sum_type, p _ _ _, zero_smul, mul_zero, sum_const_zero, add_zero, Sum.elim_inl, sq] using k0 fun a => D ((.inl a,s)::u)
  grw [n1, (bnds o C).2.1] at b0
  --> b0 : B1 (Sum.elim P q) (nu 2) D D ≤ K0 * (100 * B1 (Sum.elim P q) (nu 2) C C)
  have Z (D) : Hl (Sum.elim P q) hh VV D D - E * B0 D D ≤ (44+|E|) * B1 (Sum.elim P q) (nu 2) D D := by
    obtain ⟨a, b, c, _⟩ := bnds o D
    --> h✝ : Cert P c✝ x l b✝ U;  k1 : ∀ (v : N), ((nu 2) ((AA P c✝) v)) ((AA P c✝) v) ≤ K1 * (SS v) v
    --> sp : Set.range c✝ ⊆ ↑(Submodule.span ℝ (Set.range (Sum.elim P q)))
    --> h : b✝ * B0 C C + U * (B0 C C + 2 * B0 C D✝) ≤ … + l * Hl (Sum.elim P q) (Hc P c✝) (Vc P c✝) C C
    --> hA : ∀ (j : Fin 5 ⊕ Q), (AA P c✝) (Sum.elim P q j) = ∑ p, (SS (Sum.elim P q p)) ((AA P c✝) (Sum.elim P q j)) • Sum.elim P q p
    --> as : ∀ (u v : N), (SS u) ((AA P c✝) v) = -(SS v) ((AA P c✝) u)
    --> cm : B0 C A = 0 ∧ Hl (Sum.elim P q) (FF + Z.cm hh (AA P c✝)) (Z.cm VV (A2 (AA P c✝))) C C = …
    --> a : 0 ≤ B0 D D;  b : B0 D D ≤ B1 (Sum.elim P q) (nu 2) D D
    --> c : Hl (Sum.elim P q) hh VV D D ≤ 44 * B1 (Sum.elim P q) (nu 2) D D
    --> right✝ : 8 * B1 (Sum.elim P q) (nu 2) D D ≤ Hl (Sum.elim P q) hh VV D D + 5000 * B0 D D
    linear_combination c + |E| * b + B0 D D * neg_le_abs E
  have v1 := var3 lb o g k (-t); have v2 := var3 lb o g g1 (-t*l)
  --> v1 : 0 ≤ Hl (Sum.elim P q) hh VV C C - E * B0 C C + 2 * -t * (Hl (Sum.elim P q) hh VV C D - E * B0 C D) + (-t) ^ 2 * (Hl (Sum.elim P q) hh VV D D - E * B0 D D)
  --> v2 : 0 ≤ Hl (Sum.elim P q) hh VV C C - E * B0 C C + 2 * (-t * l) * (Hl (Sum.elim P q) hh VV C A - E * B0 C A) + (-t * l) ^ 2 * (Hl (Sum.elim P q) hh VV A A - E * B0 A A)
  have z1 := Z D; have z2 := Z A; grw [b0] at z1; grw [b1] at z2
  --> z1 : Hl (Sum.elim P q) hh VV D D - E * B0 D D ≤ (44 + |E|) * (K0 * (100 * B1 (Sum.elim P q) (nu 2) C C))
  --> z2 : Hl (Sum.elim P q) hh VV A A - E * B0 A A ≤ (44 + |E|) * (510 * K1 * B1 (Sum.elim P q) (nu 2) C C)
  rw [Hc, Vc, cm.2] at h; rw [cm.1] at v2
  --> h : … ≤ … + l * (8 * B1 (Sum.elim P q) FF C C + 2 * Hl (Sum.elim P q) hh VV C A)
  --> cm : B0 C A = 0 ∧ Hl (Sum.elim P q) (FF + _root_.Z.cm hh (AA P c)) (_root_.Z.cm VV (A2 (AA P c))) C C = …
  --> v2 : 0 ≤ … + 2 * (-t * l) * (Hl (Sum.elim P q) hh VV C A - E * 0) + …
  have Kp : 0 ≤ K := by rw [hK]; /-> ⊢ 0 ≤ (44 + |E|) * (100 * K0 + l ^ 2 * 510 * K1) / 8 -/ positivity
  have := mul_le_mul_of_nonneg_left (bnds o C).2.2.2 Kp
  --> this : K * (8 * B1 (Sum.elim P q) (nu 2) C C) ≤ K * (Hl (Sum.elim P q) hh VV C C + 5000 * B0 C C)
  subst hK
  --> Kp : 0 ≤ (44 + |E|) * (100 * K0 + l ^ 2 * 510 * K1) / 8
  --> this : (44 + |E|) * (100 * K0 + l ^ 2 * 510 * K1) / 8 * (8 * B1 (Sum.elim P q) (nu 2) C C) ≤ (44 + |E|) * (100 * K0 + l ^ 2 * 510 * K1) / 8 * …
  --> ⊢ (t * b + (t + 2) * E - t ^ 2 * ((44 + |E|) * (100 * K0 + l ^ 2 * 510 * K1) / 8) * 5000) * B0 C C ≤ (t + 2 + t ^ 2 * ((44 + |E|) * (100 * K0 + l ^ 2 * 510 * K1) / 8)) * Hl (Sum.elim P q) hh VV C C + …
  linear_combination t*h + t*mul_le_mul_of_nonneg_right le n0 + v1 + v2 + t^2*(z1+l^2*z2+this)
open Filter Topology in
lemma near {P c : Fin 5 → N} (o : ON P) {x l b U} (h : Cert P c x l b U) (hx : ∀ S < 1024, (x S = 0 ∨ pc S = 8) ∧ 0 ≤ 1+2*x S ∧ x S ≤ 10) (up : ∀ E, LB E → E ≤ U) {a} (ha : a < b) :
    ∃ e > 0, ∀ ψ, Mol.IsState ψ → Mol.energy ψ ≤ Mol.groundEnergy + e → a ≤ l * mean Fo ψ := by
  have lb : LB Mol.groundEnergy := fun ψ s => csInf_le ⟨_, Set.forall_mem_image.2 (LB0 o)⟩ ⟨ψ, s, rfl⟩
  obtain ⟨K, k⟩ := hyper o h hx lb (up _ lb)
  --> K : ℝ
  --> k : ∀ (t : ℝ), 0 < t → ∀ (ψ : (Fin 8 → X) → ℝ), Mol.IsState ψ → t * b ≤ t * l * mean Fo ψ + (t + 2) * (Mol.energy ψ - Mol.groundEnergy) + t ^ 2 * K * (Mol.energy ψ + 5000)
  generalize Mol.groundEnergy = E at *
  --> E : ℝ;  lb : LB E
  --> k : ∀ (t : ℝ), 0 < t → ∀ (ψ : (Fin 8 → X) → ℝ), Mol.IsState ψ → t * b ≤ t * l * mean Fo ψ + (t + 2) * (Mol.energy ψ - E) + t ^ 2 * K * (Mol.energy ψ + 5000)
  --> ⊢ ∃ e > 0, ∀ (ψ : (Fin 8 → X) → ℝ), Mol.IsState ψ → Mol.energy ψ ≤ E + e → a ≤ l * mean Fo ψ
  obtain ⟨t, p, q⟩ := ((by fun_prop : ContinuousAt (fun t => a + (t+2)*t + t * |K| * (E+t^2+5000)) 0).eventually_lt continuousAt_const (g := fun _ => b) (by simpa)).exists_gt
  --> t : ℝ;  p : 0 < t;  q : a + (t + 2) * t + t * |K| * (E + t ^ 2 + 5000) < b
  refine ⟨t^2, by positivity, fun ψ s e => le_of_mul_le_mul_left ?_ p⟩
  --> ψ : (Fin 8 → X) → ℝ;  s : Mol.IsState ψ;  e : Mol.energy ψ ≤ E + t ^ 2  ⊢ t * a ≤ t * (l * mean Fo ψ)
  have z : 0 ≤ Mol.energy ψ + 5000 := by linarith [LB0 o ψ s]
  have := k t p ψ s
  --> this : t * b ≤ t * l * mean Fo ψ + (t + 2) * (Mol.energy ψ - E) + t ^ 2 * K * (Mol.energy ψ + 5000)
  grw [le_abs_self K, e] at this
  --> this : t * b ≤ t * l * mean Fo ψ + (t + 2) * (E + t ^ 2 - E) + t ^ 2 * |K| * (E + t ^ 2 + 5000)
  linear_combination this + t*q.le
lemma final {U a b d l m : ℝ} (up : ∀ E, LB E → E ≤ U) (lp : 0 < l) (mp : m < 0) (bd : b < d)
    (h : ∃ e > 0, ∀ ψ, Mol.IsState ψ → Mol.energy ψ ≤ Mol.groundEnergy + e → l*a ≤ l * mean Fo ψ)
    (k : ∃ e > 0, ∀ ψ, Mol.IsState ψ → Mol.energy ψ ≤ Mol.groundEnergy + e → m*b ≤ m * mean Fo ψ) : Claim a ∧ ¬Claim d := by
  simp only [mul_le_mul_iff_right₀ lp, mul_le_mul_left_of_neg mp] at h k
  --> h : ∃ e > 0, ∀ (ψ : (Fin 8 → X) → ℝ), Mol.IsState ψ → Mol.energy ψ ≤ Mol.groundEnergy + e → a ≤ mean Fo ψ
  --> k : ∃ e > 0, ∀ (ψ : (Fin 8 → X) → ℝ), Mol.IsState ψ → Mol.energy ψ ≤ Mol.groundEnergy + e → mean Fo ψ ≤ b
  obtain ⟨ψ, s⟩ : ∃ ψ, Mol.IsState ψ := by_contra fun z => by linarith [up (U+1) fun ψ s => (z ⟨ψ, s⟩).elim]
  obtain ⟨e, p, k⟩ := k
  --> e : ℝ;  p : e > 0
  --> k : ∀ (ψ : (Fin 8 → X) → ℝ), Mol.IsState ψ → Mol.energy ψ ≤ Mol.groundEnergy + e → mean Fo ψ ≤ b
  have B : b ∈ upperBounds {a | ∃ e > 0, ∀ ψ, Mol.IsState ψ → Mol.energy ψ ≤ Mol.groundEnergy + e → a ≤ mean Fo ψ} := by
    rintro a ⟨f, q, r⟩
    --> h : ∃ e > 0, ∀ (ψ : (Fin 8 → X) → ℝ), Mol.IsState ψ → Mol.energy ψ ≤ Mol.groundEnergy + e → a✝ ≤ mean Fo ψ
    --> f : ℝ;  q : f > 0
    --> r : ∀ (ψ : (Fin 8 → X) → ℝ), Mol.IsState ψ → Mol.energy ψ ≤ Mol.groundEnergy + f → a ≤ mean Fo ψ
    --> ⊢ a ≤ b
    obtain ⟨_, ⟨ψ, s, rfl⟩, u⟩ := Real.lt_sInf_add_pos (s := Mol.energy '' {ψ | Mol.IsState ψ}) ⟨_, ψ, s, rfl⟩ (lt_min p q)
    --> s✝ : Mol.IsState ψ✝;  s : ψ ∈ {ψ | Mol.IsState ψ}
    --> u : Mol.energy ψ < sInf (Mol.energy '' {ψ | Mol.IsState ψ}) + min e f
    exact (r ψ s (u.le.trans (add_le_add le_rfl (min_le_right _ _)))).trans (k ψ s (u.le.trans (add_le_add le_rfl (min_le_left _ _))))
  exact ⟨le_csSup ⟨b, B⟩ h, ((csSup_le ⟨a, h⟩ B).trans_lt bd).not_ge⟩
def RF : BF N := ip.compl₁₂ io (mr ∘ₗ io)
lemma RF_ (a b) : RF a b = ip (io a) (mr (io b)) := rfl
def T2 (B C : BF N) : BF TN := LinearMap.BilinForm.tmul B C
@[simp] lemma T2_t (B C : BF N) (p q a b : N) : T2 B C (p ⊗ₜ q) (a ⊗ₜ b) = B p a * C q b := mul_comm (C q b) _
lemma hT2 (w : X × X → ℝ) (B : BF TN) (h : ∀ p q a b, HI v2 (fun z => (tp (io p) (io q)).f z * (tp (io a) (io b)).f z * w z) (B (p ⊗ₜ q) (a ⊗ₜ b))) (u v) : HI v2 (fun z => (TW u).f z * (TW v).f z * w z) (B u v) := by
  induction u using TensorProduct.induction_on with
  --> ⊢ HI v2 (fun z => (TW 0).f z * (TW v).f z * w z) ((B 0) v)
  | zero => exact ⟨by simp, by simp⟩
  --> x✝ y✝ : TensorProduct ℝ N N;  a : HI v2 (fun z => (TW x✝).f z * (TW v).f z * w z) ((B x✝) v)
  --> b : HI v2 (fun z => (TW y✝).f z * (TW v).f z * w z) ((B y✝) v)
  --> ⊢ HI v2 (fun z => (TW (x✝ + y✝)).f z * (TW v).f z * w z) ((B (x✝ + y✝)) v)
  | add _ _ a b => simpa [add_mul] using a.add b
  --> x✝ y✝ : N  ⊢ HI v2 (fun z => (TW (x✝ ⊗ₜ[ℝ] y✝)).f z * (TW v).f z * w z) ((B (x✝ ⊗ₜ[ℝ] y✝)) v)
  | tmul => induction v using TensorProduct.induction_on with
    --> ⊢ HI v2 (fun z => (TW (x✝ ⊗ₜ[ℝ] y✝)).f z * (TW 0).f z * w z) ((B (x✝ ⊗ₜ[ℝ] y✝)) 0)
    | zero => exact ⟨by simp, by simp⟩
    --> x✝ y✝ : TensorProduct ℝ N N
    --> a : HI v2 (fun z => (TW (x✝¹ ⊗ₜ[ℝ] y✝¹)).f z * (TW x✝).f z * w z) ((B (x✝¹ ⊗ₜ[ℝ] y✝¹)) x✝)
    --> b : HI v2 (fun z => (TW (x✝¹ ⊗ₜ[ℝ] y✝¹)).f z * (TW y✝).f z * w z) ((B (x✝¹ ⊗ₜ[ℝ] y✝¹)) y✝)
    --> ⊢ HI v2 (fun z => (TW (x✝¹ ⊗ₜ[ℝ] y✝¹)).f z * (TW (x✝ + y✝)).f z * w z) ((B (x✝¹ ⊗ₜ[ℝ] y✝¹)) (x✝ + y✝))
    | add _ _ a b => simpa [add_mul, mul_add] using a.add b
    --> ⊢ HI v2 (fun z => (TW (x✝¹ ⊗ₜ[ℝ] y✝¹)).f z * (TW (x✝ ⊗ₜ[ℝ] y✝)).f z * w z) ((B (x✝¹ ⊗ₜ[ℝ] y✝¹)) (x✝ ⊗ₜ[ℝ] y✝))
    | tmul => exact h ..
lemma baz (u v : TN) : 2 * T2 SS SS v u - (T2 RF SS + T2 SS RF) v v ≤ VV u u := by
  refine (((hT2 1 _ (fun p q a b => by simpa [SS_] using hiw (tp (io p) (io q)) (tp (io a) (io b))) v u).mul 2).sub (hT2 (fun z => ‖z.1‖+‖z.2‖) _ (fun p q a b => ?_) v v)).le (hVV u u) (off2.mono fun z e => ?_)
  --> p q a b : N
  --> ⊢ HI v2 (fun z => ((tp (io p)) (io q)).f z * ((tp (io a)) (io b)).f z * (‖z.1‖ + ‖z.2‖)) (((T2 RF SS + T2 SS RF) (p ⊗ₜ[ℝ] q)) (a ⊗ₜ[ℝ] b))
  · exact ((((hip (io p) (mr (io a))).prod (hip (io q) (io b))).add ((hip (io p) (io a)).prod (hip (io q) (mr (io b))))).val (by simp [RF_, SS_])).cg fun z => by simp [mr]; /-> z : X × X  ⊢ (io p).f z.1 * (‖z.1‖ * (io a).f z.1) * ((io q).f z.2 * (io b).f z.2) + (io p).f z.1 * (io a).f z.1 * ((io q).f z.2 * (‖z.2‖ * (io b).f z.2)) = (io p).f z.1 * (io q).f z.2 * ((io a).f z.1 * (io b).f z.2) * (‖z.1‖ + ‖z.2‖) -/ ring
  --> z : X × X;  e : z.1 ≠ 0 ∧ z.2 ≠ 0 ∧ z.1 ≠ z.2
  --> ⊢ 2 * ((TW v).f z * (TW u).f z * 1 z) - (TW v).f z * (TW v).f z * (‖z.1‖ + ‖z.2‖) ≤ (TW u).f z * (TW u).f z * ‖z.1 - z.2‖⁻¹
  have p := norm_pos_iff.2 (sub_ne_zero.2 e.2.2)
  --> p : 0 < ‖z.1 - z.2‖
  have := mul_self_nonneg ((TW v).f z)
  --> this : 0 ≤ (TW v).f z * (TW v).f z
  grw [← norm_sub_le]; simp only [Pi.one_apply]; field_simp; /-> ⊢ (TW v).f z * ‖z.1 - z.2‖ * (2 * (TW u).f z - (TW v).f z * ‖z.1 - z.2‖) ≤ (TW u).f z ^ 2 -/ linarith [sq_nonneg ((TW u).f z - (TW v).f z * ‖z.1-z.2‖)]
lemma ON.r {Q} [Fintype Q] {P : Fin 5 → N} {q : Q → N} (o : ON (Sum.elim P q)) : ON q ∧ ON P ∧ ∀ a (c : Q → ℝ), SS (P a) (∑ r, c r • q r) = 0 :=
  ⟨fun a b => (o (.inr a) (.inr b)).trans (by congr 1; simp), fun a b => (o (.inl a) (.inl b)).trans (by congr 1; simp), fun a c => by have := fun r => o (.inl a) (.inr r); simp at this; /-> this : ∀ (r : Q), (SS (P a)) (q r) = 0  ⊢ (SS (P a)) (∑ r, c r • q r) = 0 -/ simp [this]⟩
lemma qqI {Q : Type} [Fintype Q] {P c : Fin 5 → N} {q : Q → N} (o : ON (Sum.elim P q)) {n} (g : Fin n → N) (oc : ∀ a b, SS (P a) (c b) = 0) (og : ∀ a b, SS (P a) (g b) = 0)
    (hg : ∀ v : Fin 5 → N, (T2 RF SS + T2 SS RF) (∑ a, Ro g g (v a) ⊗ₜ P a) (∑ a, Ro g g (v a) ⊗ₜ P a) ≤ ∑ a, SS (Ro g g (v a)) (v a))
    (l : ℝ) {t s y z : ℝ} (pt : 0 < t) (ps : 0 < s) (st : s + t = 1) (py : 0 < y) (pz : 0 < z) (u v : Mx Q) (h : Tr u v) :
    let R := RR P q (s • SS ∘ₗ Ro g g) ((2*l^2/t) • (nu y).compl₁₂ (Ro c P) (Ro c P)) ((2*l^2/s) • (nu z).compl₁₂ (Ro P c) (Ro P c))
    R u + R v ≤ VV (tw P q u) (tw P q u) + l * Vc P c (tw P q u) (tw P q u) := by
  obtain ⟨oq, oP, oo⟩ := o.r
  --> oq : ON q;  oP : ON P;  oo : ∀ (a : Fin 5) (c : Q → ℝ), (SS (P a)) (∑ r, c r • q r) = 0
  have ww : ∀ {u v}, Tr u v → tw P q u = -sw (tw P q v) := fun {u v} h => by
    --> h✝ : Tr u✝ v✝  ⊢ tw P q u = -sw (tw P q v)
    have e (x) : sw (sw x) = x := TensorProduct.comm_comm ℝ N N x
    rw [tw, tw, h.pq, h.s.pq, h.qq]; bil; rw [e]; /-> ⊢ tQP P q u + -sw (tQP P q v) + -sw (tQQ q v) = -(sw (tQP P q v) + -tQP P q u + sw (tQQ q v)) -/ abel
  have aw (A : N →ₗ[ℝ] N) : A2 A (tw P q u) = A.rTensor N (tw P q u) + -sw (A.rTensor N (tw P q v)) := by
    have : A.lTensor N ∘ₗ sw = sw ∘ₗ A.rTensor N := by ext; /-> x✝¹ x✝ : N  ⊢ ((TensorProduct.AlgebraTensorModule.curry (LinearMap.lTensor N A ∘ₗ sw)) x✝¹) x✝ = ((TensorProduct.AlgebraTensorModule.curry (sw ∘ₗ LinearMap.rTensor N A)) x✝¹) x✝ -/ rfl
    rw [A2, LinearMap.add_apply]; congr 1; rw [ww h, map_neg]; /-> ⊢ -(LinearMap.lTensor N A) (sw (tw P q v)) = -sw ((LinearMap.rTensor N A) (tw P q v)) -/ exact congrArg _ (LinearMap.congr_fun this _)
  have z1 (a u r) : SS (P a) (cQ q u r) = 0 := oo _ _
  have z2 (a v) : SS (P a) (Ro g g v) = 0 := by simp [Ro_, og]
  have z3 (a v) : SS (Ro g g v) (P a) = 0 := by rw [SP.s, z2]
  have z4 (a v) : SS (P a) (Ro P c v) = 0 := by simp [Ro_, oc]
  have z5 (a r) : SS (P a) (q r) = 0 := by simpa using o (.inl a) (.inr r)
  have r1 (u) : (Ro P c).rTensor N (tw P q u) = ∑ r, Ro P c (cP P u (.inr r)) ⊗ₜ q r := by
    have e (r) : Ro P c (cQ q u r) = 0 := by simp [Ro_, z1]
    simp [tw, tQP, tPQ, tQQ, e]
  have r2 (u) : (Ro c P).rTensor N (tw P q u) = ∑ r, Ro c P (cQ q u r) ⊗ₜ Sum.elim P q r := by
    have e (r) : Ro c P (cP P u r) = 0 := by rw [Ro_]; /-> ⊢ ∑ i, (SS (c i)) (cP P u r) • P i = 0 -/ simp [cP, SP.s (c _), oc]
    simp [tw, tQP, tPQ, tQQ, e]
  have nb (A : N →ₗ[ℝ] N) := VP.ad (A.rTensor N (tw P q u)) (-sw (A.rTensor N (tw P q v)))
  --> nb : ∀ (A : N →ₗ[ℝ] N), (VV ((LinearMap.rTensor N A) (tw P q u) + -sw ((LinearMap.rTensor N A) (tw P q v)))) ((LinearMap.rTensor N A) (tw P q u) + -sw ((LinearMap.rTensor N A) (tw P q v))) ≤ 2 * (VV ((LinearMap.rTensor N A) (tw P q u))) ((LinearMap.rTensor N A) (tw P q u)) + 2 * (VV (-sw ((LinearMap.rTensor N A) (tw P q v)))) (-sw ((LinearMap.rTensor N A) (tw P q v)))
  simp only [← aw] at nb; simp only [map_neg, LinearMap.neg_apply, neg_neg, VVw] at nb
  --> nb : ∀ (A : N →ₗ[ℝ] N), (VV ((A2 A) (tw P q u))) ((A2 A) (tw P q u)) ≤ … + 2 * (VV …) …
  have n1 := nb (Ro P c); have n2 := nb (Ro c P)
  --> n1 : (VV ((A2 (Ro P c)) (tw P q u))) ((A2 (Ro P c)) (tw P q u)) ≤ 2 * (VV ((LinearMap.rTensor N (Ro P c)) (tw P q u))) ((LinearMap.rTensor N (Ro P c)) (tw P q u)) + 2 * (VV ((LinearMap.rTensor N (Ro P c)) (tw P q v))) ((LinearMap.rTensor N (Ro P c)) (tw P q v))
  --> n2 : (VV ((A2 (Ro c P)) (tw P q u))) ((A2 (Ro c P)) (tw P q u)) ≤ 2 * (VV ((LinearMap.rTensor N (Ro c P)) (tw P q u))) ((LinearMap.rTensor N (Ro c P)) (tw P q u)) + 2 * (VV ((LinearMap.rTensor N (Ro c P)) (tw P q v))) ((LinearMap.rTensor N (Ro c P)) (tw P q v))
  simp only [r1, r2] at n1 n2
  --> n1 : … ≤ 2 * (VV (∑ r, (Ro P c) (cP P u (Sum.inr r)) ⊗ₜ[ℝ] q r)) (∑ r, (Ro P c) (cP P u (Sum.inr r)) ⊗ₜ[ℝ] q r) + 2 * (VV (∑ r, (Ro P c) (cP P v (Sum.inr r)) ⊗ₜ[ℝ] q r)) (∑ r, (Ro P c) (cP P v (Sum.inr r)) ⊗ₜ[ℝ] q r)
  --> n2 : … ≤ 2 * (VV (∑ r, (Ro c P) (cQ q u r) ⊗ₜ[ℝ] Sum.elim P q r)) (∑ r, (Ro c P) (cQ q u r) ⊗ₜ[ℝ] Sum.elim P q r) + 2 * (VV (∑ r, (Ro c P) (cQ q v r) ⊗ₜ[ℝ] Sum.elim P q r)) (∑ r, (Ro c P) (cQ q v r) ⊗ₜ[ℝ] Sum.elim P q r)
  grw [Vnu oq _ pz, Vnu oq _ pz] at n1; grw [Vnu o _ py, Vnu o _ py] at n2
  --> n1 : … ≤ 2 * ∑ r, ((nu z) ((Ro P c) (cP P u (Sum.inr r)))) ((Ro P c) (cP P u (Sum.inr r))) + 2 * ∑ r, ((nu z) ((Ro P c) (cP P v (Sum.inr r)))) ((Ro P c) (cP P v (Sum.inr r)))
  --> n2 : … ≤ 2 * ∑ r, ((nu y) ((Ro c P) (cQ q u r))) ((Ro c P) (cQ q u r)) + 2 * ∑ r, ((nu y) ((Ro c P) (cQ q v r))) ((Ro c P) (cQ q v r))
  obtain ⟨Z, hZ⟩ : ∃ Z : Mx Q → TN, ∀ u, Z u = ∑ a, Ro g g (cQ q u (.inl a)) ⊗ₜ P a := ⟨_, fun _ => rfl⟩
  have w2 (B C a b) : T2 B C (sw a) (sw b) = T2 C B a b := by
    have : (T2 B C).compl₁₂ sw sw = T2 C B := by ext; /-> x✝² x✝¹ x✝ y✝ : N  ⊢ ((TensorProduct.AlgebraTensorModule.curry (((TensorProduct.AlgebraTensorModule.curry (LinearMap.compl₁₂ (T2 B C) sw sw)) x✝²) x✝¹)) x✝) y✝ = ((TensorProduct.AlgebraTensorModule.curry (((TensorProduct.AlgebraTensorModule.curry (T2 C B)) x✝²) x✝¹)) x✝) y✝ -/ simp [mul_comm]
    exact LinearMap.congr_fun₂ this a b
  have e1 (u) : T2 SS SS (Z u) (tw P q u) = ∑ a, SS (Ro g g (cQ q u (.inl a))) (cQ q u (.inl a)) := by simp [hZ, tw, tQP, tPQ, tQQ, z5, oP _ _]
  have e2 : T2 SS SS (sw (Z v)) (tw P q u) = -T2 SS SS (Z v) (tw P q v) := by rw [ww h, map_neg, w2]
  have e3 : T2 SS SS (Z u - sw (Z v)) (A2 (Ro P c) (tw P q u)) = 0 := by rw [aw, r1, r1]; /-> ⊢ ((T2 SS SS) (Z u - sw (Z v))) (∑ r, (Ro P c) (cP P u (Sum.inr r)) ⊗ₜ[ℝ] q r + -sw (∑ r, (Ro P c) (cP P v (Sum.inr r)) ⊗ₜ[ℝ] q r)) = 0 -/ simp [hZ, z4, z5]
  have e4 : (T2 RF SS + T2 SS RF) (Z u - sw (Z v)) (Z u - sw (Z v)) = (T2 RF SS + T2 SS RF) (Z u) (Z u) + (T2 RF SS + T2 SS RF) (Z v) (Z v) := by
    have : (T2 RF SS + T2 SS RF) (Z u) (sw (Z v)) = 0 ∧ (T2 RF SS + T2 SS RF) (sw (Z v)) (Z u) = 0 := by simp [hZ, z2, z3]
    bil at this ⊢; rw [w2, w2]; linarith
  have b := baz (tw P q u + (l/s) • A2 (Ro P c) (tw P q u)) (Z u - sw (Z v))
  --> b : 2 * ((T2 SS SS) (Z u - sw (Z v))) (tw P q u + (l / s) • (A2 (Ro P c)) (tw P q u)) - ((T2 RF SS + T2 SS RF) (Z u - sw (Z v))) (Z u - sw (Z v)) ≤ (VV (tw P q u + (l / s) • (A2 (Ro P c)) (tw P q u))) (tw P q u + (l / s) • (A2 (Ro P c)) (tw P q u))
  rw [e4, map_add, map_smul, e3, smul_zero, add_zero, map_sub, LinearMap.sub_apply, e2, e1, e1, hZ, hZ] at b
  --> b : 2 * (∑ a, (SS ((Ro g g) (cQ q u (Sum.inl a)))) (cQ q u (Sum.inl a)) - -∑ a, (SS ((Ro g g) (cQ q v (Sum.inl a)))) (cQ q v (Sum.inl a))) - (((T2 RF SS + T2 SS RF) (∑ a, (Ro g g) (cQ q u (Sum.inl a)) ⊗ₜ[ℝ] P a)) (∑ a, (Ro g g) (cQ q u (Sum.inl a)) ⊗ₜ[ℝ] P a) + ((T2 RF SS + T2 SS RF) (∑ a, (Ro g g) (cQ q v (Sum.inl a)) ⊗ₜ[ℝ] P a)) (∑ a, (Ro g g) (cQ q v (Sum.inl a)) ⊗ₜ[ℝ] P a)) ≤ …
  grw [hg, hg] at b
  --> b : … - (∑ a, (SS ((Ro g g) (cQ q u (Sum.inl a)))) (cQ q u (Sum.inl a)) + ∑ a, (SS ((Ro g g) (cQ q v (Sum.inl a)))) (cQ q v (Sum.inl a))) ≤ …
  have d := VP.p (tw P q u - (l/t) • A2 (Ro c P) (tw P q u))
  --> d : 0 ≤ (VV (tw P q u - (l / t) • (A2 (Ro c P)) (tw P q u))) (tw P q u - (l / t) • (A2 (Ro c P)) (tw P q u))
  have e5 : A2 (AA P c) = A2 (Ro P c) - A2 (Ro c P) := by simp only [A2, AA, LinearMap.rTensor_sub, LinearMap.lTensor_sub]; /-> ⊢ LinearMap.rTensor N (Ro P c) - LinearMap.rTensor N (Ro c P) + (LinearMap.lTensor N (Ro P c) - LinearMap.lTensor N (Ro c P)) = LinearMap.rTensor N (Ro P c) + LinearMap.lTensor N (Ro P c) - (LinearMap.rTensor N (Ro c P) + LinearMap.lTensor N (Ro c P)) -/ abel
  simp only [RR, Vc, cm_, e5]; bil at b d ⊢
  --> b : … ≤ (VV (tw P q u)) (tw P q u) + l / s * (VV ((A2 (Ro P c)) (tw P q u))) (tw P q u) + l / s * ((VV (tw P q u)) ((A2 (Ro P c)) (tw P q u)) + l / s * (VV ((A2 (Ro P c)) (tw P q u))) ((A2 (Ro P c)) (tw P q u)))
  --> d : 0 ≤ (VV (tw P q u)) (tw P q u) - l / t * (VV ((A2 (Ro c P)) (tw P q u))) (tw P q u) - l / t * ((VV (tw P q u)) ((A2 (Ro c P)) (tw P q u)) - l / t * (VV ((A2 (Ro c P)) (tw P q u))) ((A2 (Ro c P)) (tw P q u)))
  --> ⊢ (long)
  simp only [← mul_sum, LinearMap.compl₁₂_apply, LinearMap.comp_apply]
  have k := add_le_add (add_le_add (mul_le_mul_of_nonneg_left b ps.le) (mul_le_mul_of_nonneg_left d pt.le)) (add_le_add (mul_le_mul_of_nonneg_left n1 (by positivity : 0 ≤ l^2/s)) (mul_le_mul_of_nonneg_left n2 (by positivity : 0 ≤ l^2/t)))
  linear_combination (norm := skip) k + VV (tw P q u) (tw P q u) * st
  apply le_of_eq; field_simp; ring

end
section
section
variable {V : Type} [AddCommGroup V] [Module ℝ V] {B : BF V} {ι : Type}
def tl (B : BF V) (s : Finset ι) (e : ι → V) : BF V := B - ∑ c ∈ s, (B.flip (e c)).smulRight (B.flip (e c))
lemma tl_ (s : Finset ι) (e a b) : tl B s e a b = B a b - ∑ c ∈ s, B a (e c) * B b (e c) := by simp [tl]
lemma tlq (s : Finset ι) (e a) : tl B s e a a = B a a - ∑ c ∈ s, B a (e c)^2 := by simp only [tl_, sq]
def QF (n : ℕ) (M : ℕ → ℕ → ℝ) (x : ℕ → ℝ) : ℝ := ∑ i ∈ range n, ∑ j ∈ range n, x i * M i j * x j
lemma QFa (n M K x) : QF n (fun i j => M i j + K i j) x = QF n M x + QF n K x := by simp only [QF, ← sum_add_distrib]; sr
lemma QFb (n M K x) : QF n (fun i j => M i j - K i j) x = QF n M x - QF n K x := by simp only [QF, ← sum_sub_distrib]; sr
lemma QFm (n c M x) : QF n (fun i j => c * M i j) x = c * QF n M x := by simp only [QF, mul_sum]; sr
lemma QFv (n c M x) : QF n (fun i j => M i j / c) x = QF n M x / c := by simp only [QF, sum_div]; sr
lemma QFs (n) (s : Finset ι) (M : ι → ℕ → ℕ → ℝ) (x) : QF n (fun i j => ∑ c ∈ s, M c i j) x = ∑ c ∈ s, QF n (M c) x := by simp only [QF, mul_sum, sum_mul]; /-> ⊢ ∑ x_1 ∈ range n, ∑ x_2 ∈ range n, ∑ i ∈ s, x x_1 * M i x_1 x_2 * x x_2 = ∑ c ∈ s, ∑ i ∈ range n, ∑ j ∈ range n, x i * M c i j * x j -/ exact sum_comm_cycle
lemma QFr (n) (f x : ℕ → ℝ) : QF n (fun i j => f i * f j) x = (∑ i ∈ range n, x i * f i)^2 := by rw [QF, sq, sum_mul_sum]; sr
lemma QFd (n) (f x : ℕ → ℝ) : QF n (fun i j => if i = j then f i else 0) x = ∑ i ∈ range n, f i * x i^2 := sum_congr rfl fun i h => by simp [mem_range.1 h]; ring
lemma QFB (n) (B : BF V) (a b : ℕ → V) (x) : QF n (fun i j => B (a i) (b j)) x = B (∑ i ∈ range n, x i • a i) (∑ i ∈ range n, x i • b i) := by rw [QF, sum_comm]; bis; /-> ⊢ ∑ y ∈ range n, ∑ x_1 ∈ range n, x x_1 * (B (a x_1)) (b y) * x y = ∑ x_1 ∈ range n, ∑ i ∈ range n, x x_1 * (x i * (B (a i)) (b x_1)) -/ sr
lemma QFc {n M K} (h : ∀ i < n, ∀ j < n, M i j = K i j) (x) : QF n M x = QF n K x := sum_congr rfl fun i a => sum_congr rfl fun j b => by rw [h i (mem_range.1 a) j (mem_range.1 b)]
def Be (B : BF V) (s : Finset ι) (e : ι → V) : Prop := ∀ x : ι → ℝ, B (∑ i ∈ s, x i • e i) (∑ i ∈ s, x i • e i) ≤ ∑ i ∈ s, x i^2
lemma PS.tl (h : PS B) {s : Finset ι} {e} (b : Be B s e) : PS (tl B s e) := ⟨fun a b => by simp only [tl_, h.s a b, mul_comm], fun a => by
  --> ⊢ 0 ≤ ((Z.tl B s e) a) a
  have := h.am a (∑ i ∈ s, B a (e i) • e i) 1
  --> this : 2 * 1 * (B a) (∑ i ∈ s, (B a) (e i) • e i) ≤ 1 ^ 2 * (B a) a + (B (∑ i ∈ s, (B a) (e i) • e i)) (∑ i ∈ s, (B a) (e i) • e i)
  grw [b _] at this; simp [← sq] at this; rw [tlq]; /-> this : 2 * ∑ x ∈ s, (B a) (e x) ^ 2 ≤ (B a) a + ∑ x ∈ s, (B a) (e x) ^ 2  ⊢ 0 ≤ (B a) a - ∑ c ∈ s, (B a) (e c) ^ 2 -/ linarith⟩
lemma PS.schur (h : PS B) (s : Finset ι) (v : ι → V) {M : ι → ι → ℝ} (p : ∀ x : ι → ℝ, 0 ≤ ∑ i ∈ s, ∑ j ∈ s, x i * M i j * x j) : 0 ≤ ∑ i ∈ s, ∑ j ∈ s, M i j * B (v j) (v i) := by
  classical
  obtain ⟨n, f, e⟩ := (Matrix.posSemidef_iff_eq_sum_vecMulVec (M := .of fun i j : s => B (v j) (v i))).1 (.of_dotProduct_mulVec_nonneg (by ext; exact h.s _ _) fun c => (h.p (∑ i : s, c i • v i)).trans_eq (by
    --> c : ↥s → ℝ
    --> ⊢ (B (∑ i, c i • v ↑i)) (∑ i, c i • v ↑i) = star c ⬝ᵥ (Matrix.of fun i j => (B (v ↑j)) (v ↑i)).mulVec c
    bis; /-> ⊢ ∑ x, ∑ i, c x * (c i * (B (v ↑i)) (v ↑x)) = star c ⬝ᵥ (Matrix.of fun i j => (B (v ↑j)) (v ↑i)).mulVec c -/ simp [dotProduct, Matrix.mulVec, mul_sum, mul_comm]))
  --> n : ℕ;  f : Fin n → ↥s → ℝ
  --> e : (Matrix.of fun i j => (B (v ↑j)) (v ↑i)) = ∑ i, Matrix.vecMulVec (f i) (star (f i))
  have e := fun i j => congrFun₂ e i j
  --> e : ∀ (i j : ↥s), Matrix.of (fun i j => (B (v ↑j)) (v ↑i)) i j = (∑ i, Matrix.vecMulVec (f i) (star (f i))) i j
  simp only [Matrix.sum_apply, Matrix.vecMulVec_apply, Matrix.of_apply, star_trivial] at e
  --> e : ∀ (i j : ↥s), (B (v ↑j)) (v ↑i) = ∑ c, f c i * f c j
  refine (sum_nonneg (s := univ) fun r _ => p fun i => if h : i ∈ s then f r ⟨i,h⟩ else 0).trans_eq ?_
  --> ⊢ (∑ i, ∑ i_1 ∈ s, ∑ j ∈ s, (if h : i_1 ∈ s then f i ⟨i_1, h⟩ else 0) * M i_1 j * if h : j ∈ s then f i ⟨j, h⟩ else 0) = …
  rw [← sum_comm_cycle]; refine sum_congr rfl fun i a => sum_congr rfl fun j b => ?_
  --> i : ι;  a : i ∈ s;  j : ι;  b : j ∈ s
  --> ⊢ (∑ z, (if h : i ∈ s then f z ⟨i, h⟩ else 0) * M i j * if h : j ∈ s then f z ⟨j, h⟩ else 0) = M i j * (B (v j)) (v i)
  simp only [dif_pos a, dif_pos b, e ⟨i,a⟩ ⟨j,b⟩, mul_sum]; /-> ⊢ ∑ x, f x ⟨i, a⟩ * M i j * f x ⟨j, b⟩ = ∑ i_1, M i j * (f i_1 ⟨i, a⟩ * f i_1 ⟨j, b⟩) -/ sr
lemma PS.sm (h : PS B) (n : ℕ) (x : ℕ → ℝ) (v : ℕ → V) : B (∑ i ∈ range n, x i • v i) (∑ i ∈ range n, x i • v i) ≤ ∑ i ∈ range n, n * B (v i) (v i) * x i^2 := by
  have := sum_le_sum (s := range n) fun i _ => sum_le_sum (s := range n) fun j _ => h.am (x j • v j) (x i • v i) 1
  --> this : ∑ i ∈ range n, ∑ i_1 ∈ range n, 2 * 1 * (B (x i_1 • v i_1)) (x i • v i) ≤ ∑ i ∈ range n, ∑ i_1 ∈ range n, (1 ^ 2 * (B (x i_1 • v i_1)) (x i_1 • v i_1) + (B (x i • v i)) (x i • v i))
  simp only [sum_add_distrib, ← mul_sum, sum_const, card_range, nsmul_eq_mul, ← LinearMap.sum_apply, ← map_sum] at this
  --> this : 2 * 1 * (B (∑ x_1 ∈ range n, x x_1 • v x_1)) (∑ x_1 ∈ range n, x x_1 • v x_1) ≤ 1 ^ 2 * (↑n * ∑ i ∈ range n, (B (x i • v i)) (x i • v i)) + ↑n * ∑ i ∈ range n, (B (x i • v i)) (x i • v i)
  refine le_trans (b := n * ∑ i ∈ range n, B (x i • v i) (x i • v i)) (by linarith) (le_of_eq ?_)
  --> ⊢ ↑n * ∑ i ∈ range n, (B (x i • v i)) (x i • v i) = ∑ i ∈ range n, ↑n * (B (v i)) (v i) * x i ^ 2
  bis; /-> ⊢ ∑ i ∈ range n, ↑n * (x i * (x i * (B (v i)) (v i))) = ∑ i ∈ range n, ↑n * (B (v i)) (v i) * x i ^ 2 -/ sr
lemma yo (a b : ℝ) {t : ℝ} (p : 0 < t) : 2*(a*b) ≤ t*a^2 + b^2/t := by field_simp; linarith [sq_nonneg (a*t-b)]
end
lemma beP {n e} (h : ∀ x, 0 ≤ QF n (fun i j => (if i = j then 1 else 0) - ip (e i) (e j)) x) : Be ip (range n) e := fun x => by simpa only [QFb, QFd, QFB, one_mul, sub_nonneg] using h x
def tW (m n : ℕ) (f e : ℕ → H) := tl iw (range n ×ˢ range m) fun z => tp (f z.2) (e z.1)
lemma tWP {m n f e} (a : Be ip (range m) f) (b : Be ip (range n) e) : PS (tW m n f e) := iwP.tl fun x => by
  --> ⊢ (iw (∑ i ∈ range n ×ˢ range m, x i • (tp (f i.2)) (e i.1))) (∑ i ∈ range n ×ˢ range m, x i • (tp (f i.2)) (e i.1)) ≤ ∑ i ∈ range n ×ˢ range m, x i ^ 2
  have := ipP.schur (range n) (fun d => ∑ c ∈ range m, x (d,c) • f c) (M := fun i j => (if i = j then 1 else 0) - ip (e i) (e j)) fun x => by
    --> x : ℕ → ℝ
    change 0 ≤ QF n _ x; /-> ⊢ 0 ≤ QF n (fun i j => (if i = j then 1 else 0) - (ip (e i)) (e j)) x -/ simpa only [QFb, QFd, QFB, one_mul, sub_nonneg] using b x
  --> this : 0 ≤ ∑ i ∈ range n, ∑ j ∈ range n, ((if i = j then 1 else 0) - (ip (e i)) (e j)) * (ip (∑ c ∈ range m, x (j, c) • f c)) (∑ c ∈ range m, x (i, c) • f c)
  have k (d) : ∑ c ∈ range m, x (d,c) • tp (f c) (e d) = tp (∑ c ∈ range m, x (d,c) • f c) (e d) := by simp
  simp only [sum_product, k]
  --> ⊢ (iw (∑ x_1 ∈ range n, (tp (∑ c ∈ range m, x (x_1, c) • f c)) (e x_1))) (∑ x_1 ∈ range n, (tp (∑ c ∈ range m, x (x_1, c) • f c)) (e x_1)) ≤ ∑ x_1 ∈ range n, ∑ y ∈ range m, x (x_1, y) ^ 2
  simp only [sub_mul, sum_sub_distrib, sub_nonneg, ite_mul, one_mul, zero_mul, sum_ite_eq] at this
  --> this : ∑ x_1 ∈ range n, ∑ x_2 ∈ range n, (ip (e x_1)) (e x_2) * (ip (∑ c ∈ range m, x (x_2, c) • f c)) (∑ c ∈ range m, x (x_1, c) • f c) ≤ ∑ x_1 ∈ range n, if x_1 ∈ range n then (ip (∑ c ∈ range m, x (x_1, c) • f c)) (∑ c ∈ range m, x (x_1, c) • f c) else 0
  refine le_trans (le_of_eq ?_) (this.trans (sum_le_sum fun d h => by rw [if_pos h]; /-> d : ℕ;  h : d ∈ range n  ⊢ (ip (∑ c ∈ range m, x (d, c) • f c)) (∑ c ∈ range m, x (d, c) • f c) ≤ ∑ y ∈ range m, x (d, y) ^ 2 -/ exact a _))
  --> ⊢ … = ∑ x_1 ∈ range n, ∑ x_2 ∈ range n, (ip (e x_1)) (e x_2) * (ip (∑ c ∈ range m, x (x_2, c) • f c)) (∑ c ∈ range m, x (x_1, c) • f c)
  rw [map_sum]; refine sum_congr rfl fun i _ => ?_
  --> i : ℕ;  x✝ : i ∈ range n
  --> ⊢ … ((tp (∑ c ∈ range m, x (i, c) • f c)) (e i)) = ∑ x_1 ∈ range n, (ip (e i)) (e x_1) * (ip (∑ c ∈ range m, x (x_1, c) • f c)) (∑ c ∈ range m, x (i, c) • f c)
  rw [map_sum iw, LinearMap.sum_apply]; /-> ⊢ ∑ d ∈ range n, (iw ((tp (∑ c ∈ range m, x (d, c) • f c)) (e d))) … = … -/ simp only [iw_tp, ipP.s (e i), mul_comm]
lemma tW_ (m n f e a b) : tW m n f e a b = iw a b - ∑ d ∈ range n, ∑ c ∈ range m, iw a (tp (f c) (e d)) * iw b (tp (f c) (e d)) := by rw [tW, tl_, sum_product]
structure Ba where
  (n m : ℕ)
  (e f : ℕ → H)
  (k ep nv : ℝ)
  (la : ℕ → ℝ)
  (L : BF N)
  (Dm : Fin 3 → ℕ → ℕ → ℝ)
  be : Be ip (range n) e
  bf : Be ip (range m) f
  lp : PS L
  kp : 0 < k
  np : 0 ≤ nv
  key : ∀ (v : N) (G : Fin 3 → ℕ → ℝ), 2 * ∑ i, ∑ z ∈ range m, ip (dd i v) (f z) * G i z + ∑ c ∈ range n, la c * ip (io v) (e c)^2 ≤
    2 * ∑ c ∈ range n, ip (io v) (e c) * ∑ i, ∑ z ∈ range m, Dm i z c * G i z + k * ∑ i, ∑ z ∈ range m, ip (dd i v) (f z)^2 + L v v + (ep-nv) * ∑ c ∈ range n, ip (io v) (e c)^2 + 1e-8 * ∑ i, ∑ z ∈ range m, G i z^2
namespace Ba
variable (b : Ba)
def t := tl ip (range b.n) b.e
lemma tp_ : PS b.t := ipP.tl b.be
def K (s : ℝ) : BF N := (2*b.k) • TT + (b.ep+s-b.nv) • SS + b.L + b.nv • b.t.compl₁₂ io io
lemma K_ (s v) : b.K s v v = 2*b.k * TT v v + (b.ep+s-b.nv) * SS v v + b.L v v + b.nv * b.t (io v) (io v) := rfl
lemma tS (v) : SS v v = ∑ c ∈ range b.n, ip (io v) (b.e c)^2 + b.t (io v) (io v) := by rw [t, tlq, SS_]; /-> ⊢ (ip (io v)) (io v) = … + ((ip (io v)) (io v) - ∑ c ∈ range b.n, (ip (io v)) (b.e c) ^ 2) -/ ring
lemma low (s v) : ∑ c ∈ range b.n, (b.la c + s) * ip (io v) (b.e c)^2 + (b.ep+s) * b.t (io v) (io v) ≤ b.K s v v := by
  have a := b.key v 0; simp at a
  --> a : ∑ c ∈ range b.n, b.la c * (ip (io v)) (b.e c) ^ 2 ≤ b.k * ∑ i, ∑ z ∈ range b.m, (ip ((dd i) v)) (b.f z) ^ 2 + (b.L v) v + (b.ep - b.nv) * ∑ c ∈ range b.n, (ip (io v)) (b.e c) ^ 2
  have := sum_nonneg (s := univ) fun i _ => (ipP.tl b.bf).p (dd i v)
  --> this : 0 ≤ ∑ i, ((tl ip (range b.m) b.f) ((dd i) v)) ((dd i) v)
  simp only [tlq, sum_sub_distrib] at this
  --> this : 0 ≤ ∑ x, (ip ((dd x) v)) ((dd x) v) - ∑ x, ∑ c ∈ range b.m, (ip ((dd x) v)) (b.f c) ^ 2
  simp only [K_, TT_, b.tS, add_mul, sum_add_distrib, ← mul_sum]; /-> ⊢ ∑ x ∈ range b.n, b.la x * (ip (io v)) (b.e x) ^ 2 + s * ∑ i ∈ range b.n, (ip (io v)) (b.e i) ^ 2 + (b.ep * (b.t (io v)) (io v) + s * (b.t (io v)) (io v)) ≤ 2 * b.k * (1 / 2 * ∑ i, (ip ((dd i) v)) ((dd i) v)) + (b.ep + s - b.nv) * (∑ i ∈ range b.n, (ip (io v)) (b.e i) ^ 2 + (b.t (io v)) (io v)) + (b.L v) v + b.nv * (b.t (io v)) (io v) -/ linarith [mul_nonneg b.kp.le this]
lemma sing {s} (p : 0 < b.ep+s) (q : ∀ c < b.n, 0 < b.la c + s) (v : N) (g : H) : 2 * ip (io v) g ≤ b.K s v v + ∑ c ∈ range b.n, ip g (b.e c)^2/(b.la c+s) + b.t g g/(b.ep+s) := by
  have a := b.tp_.yo (io v) g p
  --> a : 2 * (b.t (io v)) g ≤ (b.ep + s) * (b.t (io v)) (io v) + (b.t g) g / (b.ep + s)
  have c := sum_le_sum (s := range b.n) fun c h => yo (ip (io v) (b.e c)) (ip g (b.e c)) (q c (mem_range.1 h))
  --> c : ∑ i ∈ range b.n, 2 * ((ip (io v)) (b.e i) * (ip g) (b.e i)) ≤ ∑ i ∈ range b.n, ((b.la i + s) * (ip (io v)) (b.e i) ^ 2 + (ip g) (b.e i) ^ 2 / (b.la i + s))
  rw [sum_add_distrib, ← mul_sum] at c
  --> c : 2 * ∑ i ∈ range b.n, (ip (io v)) (b.e i) * (ip g) (b.e i) ≤ ∑ x ∈ range b.n, (b.la x + s) * (ip (io v)) (b.e x) ^ 2 + ∑ x ∈ range b.n, (ip g) (b.e x) ^ 2 / (b.la x + s)
  have : b.t (io v) g = _ := tl_ ..
  --> this : (b.t (io v)) g = (ip (io v)) g - ∑ c ∈ range b.n, (ip (io v)) (b.e c) * (ip g) (b.e c)
  linarith [b.low s v]
def XX (G : Fin 3 → W) (S : W) (d c : ℕ) : ℝ := ∑ i, ∑ z ∈ range b.m, b.Dm i z c * iw (G i) (tp (b.f z) (b.e d)) + iw S (tp (b.e c) (b.e d))
def GG (s : ℝ) (G : Fin 3 → W) (S : W) : ℝ := (∑ i, iw (G i) (G i)) / b.k + (1e-8 - 1/b.k) * ∑ i, ∑ d ∈ range b.n, ∑ z ∈ range b.m, iw (G i) (tp (b.f z) (b.e d))^2 + tW b.n b.n b.e b.e S S / (b.ep+s-b.nv/2) + ∑ d ∈ range b.n, ∑ c ∈ range b.n, b.XX G S d c^2 / ((b.la c+b.la d)/2+s)
variable {Q : Type} [Fintype Q] {q : Q → N}
def vd (q u : Q → N) (d : ℕ) : N := ∑ r, ip (io (q r)) (b.e d) • u r
lemma con (o : ON q) {B : BF N} (h : PS B) (u : Q → N) : ∑ d ∈ range b.n, B (b.vd q u d) (b.vd q u d) ≤ ∑ r, B (u r) (u r) := by
  classical
  have := h.schur univ u (M := fun i j => b.t (io (q j)) (io (q i))) fun x => (b.tp_.p (∑ i, x i • io (q i))).trans_eq (by bis; /-> x : Q → ℝ  ⊢ ∑ x_1, ∑ i, x x_1 * (x i * (b.t (io (q i))) (io (q x_1))) = ∑ i, ∑ j, x i * (b.t (io (q j))) (io (q i)) * x j -/ sr)
  --> this : 0 ≤ ∑ i, ∑ j, (b.t (io (q j))) (io (q i)) * (B (u j)) (u i)
  simp only [t, tl_, ← SS_, o _ _, sub_mul, sum_sub_distrib, sub_nonneg, ite_mul, one_mul, zero_mul, sum_ite_eq', mem_univ, if_true, sum_mul] at this
  --> this : ∑ x, ∑ x_1, ∑ i ∈ range b.n, (ip (io (q x_1))) (b.e i) * (ip (io (q x))) (b.e i) * (B (u x_1)) (u x) ≤ ∑ x, (B (u x)) (u x)
  refine le_trans (le_of_eq ?_) this
  --> ⊢ … = ∑ x, ∑ x_1, ∑ i ∈ range b.n, (ip (io (q x_1))) (b.e i) * (ip (io (q x))) (b.e i) * (B (u x_1)) (u x)
  unfold vd; bis; rw [← sum_comm_cycle]; /-> ⊢ ∑ x, ∑ y, ∑ z ∈ range b.n, (ip (io (q x))) (b.e z) * ((ip (io (q y))) (b.e z) * (B (u y)) (u x)) = … -/ sr
def el (p r : N) (G : Fin 3 → W) (S : W) : ℝ := ∑ i, iw (tp (dd i p) (io r)) (G i) + iw (tp (io p) (io r)) S
lemma half (o : ON q) {s} (p : 0 < b.ep+s-b.nv/2) (pl : ∀ c < b.n, 0 < b.la c + s) (u : Q → N) (G S) :
    2 * ∑ r, el (u r) (q r) G S ≤ ∑ r, b.K s (u r) (u r) + b.GG s G S + b.nv/2 * (∑ r, SS (u r) (u r) - ∑ d ∈ range b.n, SS (b.vd q u d) (b.vd q u d) - ∑ r, b.t (io (u r)) (io (u r)))
      + ∑ d ∈ range b.n, ∑ c ∈ range b.n, (b.la d - b.la c)/2 * ip (io (b.vd q u d)) (b.e c)^2 := by
  classical
  have e1 (A : N →ₗ[ℝ] H) (f d) : iw (∑ r, tp (A (u r)) (io (q r))) (tp f (b.e d)) = ip (A (b.vd q u d)) f := by simp [vd, mul_comm]
  have e2 (A : N →ₗ[ℝ] H) : iw (∑ r, tp (A (u r)) (io (q r))) (∑ r, tp (A (u r)) (io (q r))) = ∑ r, ip (A (u r)) (A (u r)) := by simp [← SS_, o _ _]
  have a := fun i => (tWP b.bf b.be).yo (∑ r, tp (dd i (u r)) (io (q r))) (G i) b.kp
  --> a : ∀ (i : Fin 3), 2 * ((tW b.m b.n b.f b.e) (∑ r, (tp ((dd i) (u r))) (io (q r)))) (G i) ≤ b.k * ((tW b.m b.n b.f b.e) (∑ r, (tp ((dd i) (u r))) (io (q r)))) (∑ r, (tp ((dd i) (u r))) (io (q r))) + ((tW b.m b.n b.f b.e) (G i)) (G i) / b.k
  have c := (tWP b.be b.be).yo (∑ r, tp (io (u r)) (io (q r))) S p
  --> c : 2 * ((tW b.n b.n b.e b.e) (∑ r, (tp (io (u r))) (io (q r)))) S ≤ (b.ep + s - b.nv / 2) * ((tW b.n b.n b.e b.e) (∑ r, (tp (io (u r))) (io (q r)))) (∑ r, (tp (io (u r))) (io (q r))) + ((tW b.n b.n b.e b.e) S) S / (b.ep + s - b.nv / 2)
  have k := sum_le_sum (s := range b.n) fun d _ => b.key (b.vd q u d) fun i z => iw (G i) (tp (b.f z) (b.e d))
  have l := b.con o b.lp u
  --> l : ∑ d ∈ range b.n, (b.L (b.vd q u d)) (b.vd q u d) ≤ ∑ r, (b.L (u r)) (u r)
  have m := mul_le_mul_of_nonneg_left (b.con o (B := b.t.compl₁₂ io io) ⟨fun _ _ => b.tp_.s _ _, fun _ => b.tp_.p _⟩ u) b.np
  --> m : b.nv * ∑ d ∈ range b.n, ((LinearMap.compl₁₂ b.t io io) (b.vd q u d)) (b.vd q u d) ≤ b.nv * ∑ r, ((LinearMap.compl₁₂ b.t io io) (u r)) (u r)
  have x := sum_le_sum (s := range b.n) fun d hd => sum_le_sum (s := range b.n) fun c hc => show 2 * (ip (io (b.vd q u d)) (b.e c) * ∑ i, ∑ z ∈ range b.m, b.Dm i z c * iw (G i) (tp (b.f z) (b.e d))) + 2 * (ip (io (b.vd q u d)) (b.e c) * iw S (tp (b.e c) (b.e d))) ≤
      b.la c * ip (io (b.vd q u d)) (b.e c)^2 + s * ip (io (b.vd q u d)) (b.e c)^2 + (b.la d - b.la c)/2 * ip (io (b.vd q u d)) (b.e c)^2 + b.XX G S d c^2 / ((b.la c+b.la d)/2+s) by
    have := yo (ip (io (b.vd q u d)) (b.e c)) (b.XX G S d c) (t := (b.la c+b.la d)/2+s) (by linarith [pl c (mem_range.1 hc), pl d (mem_range.1 hd)])
    --> this : 2 * ((ip (io (b.vd q u d))) (b.e c) * b.XX G S d c) ≤ ((b.la c + b.la d) / 2 + s) * (ip (io (b.vd q u d))) (b.e c) ^ 2 + b.XX G S d c ^ 2 / ((b.la c + b.la d) / 2 + s)
    nth_rw 1 [XX] at this; /-> this : 2 * ((ip (io (b.vd q u d))) (b.e c) * (∑ i, ∑ z ∈ range b.m, b.Dm i z c * (iw (G i)) ((tp (b.f z)) (b.e d)) + (iw S) ((tp (b.e c)) (b.e d)))) ≤ … -/ linarith
  simp only [tW_, e1, e2, ← sq] at a c
  --> a : ∀ (i : Fin 3), 2 * ((iw …) (G i) - ∑ x ∈ range b.n, ∑ x_1 ∈ range b.m, (ip ((dd i) (b.vd q u x))) (b.f x_1) * (iw (G i)) ((tp (b.f x_1)) (b.e x))) ≤ b.k * (∑ r, (ip ((dd i) (u r))) ((dd i) (u r)) - ∑ x ∈ range b.n, ∑ x_1 ∈ range b.m, (ip ((dd i) (b.vd q u x))) (b.f x_1) ^ 2) + ((iw (G i)) (G i) - ∑ x ∈ range b.n, ∑ x_1 ∈ range b.m, (iw (G i)) ((tp (b.f x_1)) (b.e x)) ^ 2) / b.k
  --> c : 2 * ((iw (∑ r, (tp (io (u r))) (io (q r)))) S - ∑ x ∈ range b.n, ∑ x_1 ∈ range b.n, (ip (io (b.vd q u x))) (b.e x_1) * (iw S) ((tp (b.e x_1)) (b.e x))) ≤ (b.ep + s - b.nv / 2) * (∑ r, (ip (io (u r))) (io (u r)) - ∑ x ∈ range b.n, ∑ x_1 ∈ range b.n, (ip (io (b.vd q u x))) (b.e x_1) ^ 2) + ((iw S) S - ∑ x ∈ range b.n, ∑ x_1 ∈ range b.n, (iw S) ((tp (b.e x_1)) (b.e x)) ^ 2) / (b.ep + s - b.nv / 2)
  simp only [b.tS (b.vd q u _)]
  --> ⊢ 2 * ∑ r, el (u r) (q r) G S ≤ … + b.nv / 2 * (∑ r, (SS (u r)) (u r) - ∑ x ∈ range b.n, (∑ c ∈ range b.n, (ip (io (b.vd q u x))) (b.e c) ^ 2 + (b.t (io (b.vd q u x))) (io (b.vd q u x))) - ∑ r, (b.t (io (u r))) (io (u r))) + …
  simp only [GG, tW_, K_, TT_, SS_, el, sum_add_distrib, ← mul_sum, Fin.sum_univ_three, map_sum, LinearMap.sum_apply, LinearMap.compl₁₂_apply, ← sq] at a c k m x ⊢
  --> m : b.nv * ∑ d ∈ range b.n, (b.t (io (b.vd q u d))) (io (b.vd q u d)) ≤ b.nv * ∑ r, (b.t (io (u r))) (io (u r))
  --> a : ∀ (i : Fin 3), 2 * (∑ d, (iw ((tp ((dd i) (u d))) (io (q d)))) (G i) - …) ≤ …
  --> c : 2 * (∑ d, (iw ((tp (io (u d))) (io (q d)))) S - …) ≤ …  ⊢ (long)
  linear_combination a 0 + a 1 + a 2 + c + k + l + m/2 + x
lemma doub (o : ON q) {s} (p : 0 < b.ep+s-b.nv/2) (pl : ∀ c < b.n, 0 < b.la c + s) {u v : Mx Q} (h : Tr u v) (G S G' S') :
    2 * ∑ r, el (cQ q u (.inr r)) (q r) G S + 2 * ∑ r, el (cQ q v (.inr r)) (q r) G' S' ≤ ∑ r, b.K s (cQ q u (.inr r)) (cQ q u (.inr r)) + ∑ r, b.K s (cQ q v (.inr r)) (cQ q v (.inr r)) + b.GG s G S + b.GG s G' S' := by
  have e {u v : Mx Q} (h : Tr u v) (d) : b.vd q (fun r => cQ q u (.inr r)) d = -∑ r, ip (io (cQ q v (.inr r))) (b.e d) • q r := by
    unfold vd cQ; bis; simp only [smul_sum, sum_smul]; rw [sum_comm]; /-> ⊢ ∑ y, ∑ x, (ip (io (q x))) (b.e d) • u (Sum.inr y) (Sum.inr x) • q y = -∑ x, ∑ i, (v (Sum.inr i) (Sum.inr x) * (ip (io (q i))) (b.e d)) • q x -/ simp [h _ _, smul_smul, mul_comm]
  have f {u v : Mx Q} (h : Tr u v) : ∑ d ∈ range b.n, SS (b.vd q (fun r => cQ q u (.inr r)) d) (b.vd q (fun r => cQ q u (.inr r)) d) = ∑ r, SS (cQ q v (.inr r)) (cQ q v (.inr r)) - ∑ r, b.t (io (cQ q v (.inr r))) (io (cQ q v (.inr r))) := by
    simp only [e h, map_neg, LinearMap.neg_apply, neg_neg, o.ip]; rw [sum_comm]; /-> ⊢ ∑ y, ∑ x ∈ range b.n, (ip (io (cQ q v (Sum.inr y)))) (b.e x) * (ip (io (cQ q v (Sum.inr y)))) (b.e x) = … -/ simp [b.tS, sum_add_distrib, sq]
  have g (c d) : ip (io (b.vd q (fun r => cQ q u (.inr r)) d)) (b.e c) = -ip (io (b.vd q (fun r => cQ q v (.inr r)) c)) (b.e d) := by rw [e h]; /-> ⊢ (ip (io (-∑ r, (ip (io (cQ q v (Sum.inr r)))) (b.e d) • q r))) (b.e c) = … -/ simp [vd, mul_comm]
  have x := b.half o p pl (fun r => cQ q u (.inr r)) G S; have y := b.half o p pl (fun r => cQ q v (.inr r)) G' S'
  have z : ∑ d ∈ range b.n, ∑ c ∈ range b.n, (b.la d - b.la c)/2 * ip (io (b.vd q (fun r => cQ q u (.inr r)) d)) (b.e c)^2 = -∑ d ∈ range b.n, ∑ c ∈ range b.n, (b.la d - b.la c)/2 * ip (io (b.vd q (fun r => cQ q v (.inr r)) d)) (b.e c)^2 := by
    rw [sum_comm]; simp only [g, ← sum_neg_distrib]; /-> ⊢ ∑ x ∈ range b.n, ∑ x_1 ∈ range b.n, (b.la x_1 - b.la x) / 2 * (-(ip (io (b.vd q (fun r => cQ q v (Sum.inr r)) x))) (b.e x_1)) ^ 2 = ∑ x ∈ range b.n, ∑ x_1 ∈ range b.n, -((b.la x - b.la x_1) / 2 * (ip (io (b.vd q (fun r => cQ q v (Sum.inr r)) x))) (b.e x_1) ^ 2) -/ sr
  rw [f h] at x; rw [f h.s] at y; linarith
lemma fam (v f : H) (w y : ℝ) {s : ℝ} (p : 0 < s) : (w - s*|w|) * (∑ c ∈ range b.n, ip v (b.e c) * ip f (b.e c) - y)^2 - |w| * (1+1/s) * b.t f f * b.t v v ≤ w * (ip v f - y)^2 := by
  have e : ip v f - y = (∑ c ∈ range b.n, ip v (b.e c) * ip f (b.e c) - y) + b.t v f := by rw [t, tl_]; /-> ⊢ (ip v) f - y = … + ((ip v) f - ∑ c ∈ range b.n, (ip v) (b.e c) * (ip f) (b.e c)) -/ ring
  rw [e, mul_assoc _ (b.t f f), mul_comm (b.t f f)]; grw [← b.tp_.cs]
  --> ⊢ … - |w| * (1 + 1 / s) * (b.t v) f ^ 2 ≤ w * (∑ c ∈ range b.n, (ip v) (b.e c) * (ip f) (b.e c) - y + (b.t v) f) ^ 2
  generalize (∑ c ∈ range b.n, _) - y = x; generalize b.t v f = z
  --> x z : ℝ  ⊢ (w - s * |w|) * x ^ 2 - |w| * (1 + 1 / s) * z ^ 2 ≤ w * (x + z) ^ 2
  rcases le_total 0 w with h | h
  --> h : 0 ≤ w
  · rw [abs_of_nonneg h]; /-> ⊢ (w - s * w) * x ^ 2 - w * (1 + 1 / s) * z ^ 2 ≤ w * (x + z) ^ 2 -/ linear_combination w * (yo x (-z) p + 2 * sq_nonneg z)
  --> h : w ≤ 0
  · rw [abs_of_nonpos h]; /-> ⊢ (w - s * -w) * x ^ 2 - -w * (1 + 1 / s) * z ^ 2 ≤ w * (x + z) ^ 2 -/ linear_combination mul_le_mul_of_nonpos_left (yo x z p) h
end Ba

end
section
macro "scg" : tactic => `(tactic| with_reducible_and_instances apply sum_congr rfl)
lemma nSM (a b c) : Numerics.SM a b c = SM (a,b,c) := by
  unfold Numerics.SM
  --> ⊢ 4 * Real.pi / Numerics.big * Numerics.SI a b c = SM (a, b, c)
  fun_induction Numerics.SI a b c with
  --> h : 0 < a;  I : 4 * Real.pi / Numerics.big * Numerics.SI (a - 1 - 1) b c = SM (a - 1 - 1, b, c)
  --> ⊢ 4 * Real.pi / Numerics.big * (↑(a - 1) * Numerics.SI (a - 1 - 1) b c / ↑(a + b + c + 1)) = SM (a, b, c)
  | case1 a b c h I => obtain ⟨a, rfl⟩ := Nat.exists_eq_add_of_le' h; simp only [Nat.add_sub_cancel, Nat.succ_eq_add_one, zero_add] at I ⊢; rw [SMa, ← I]; push_cast; /-> h : 0 < a + Nat.succ 0;  I : 4 * Real.pi / Numerics.big * Numerics.SI (a - 1) b c = SM (a - 1, b, c)  ⊢ 4 * Real.pi / Numerics.big * (↑a * Numerics.SI (a - 1) b c / (↑a + 1 + ↑b + ↑c + 1)) = ↑a * (4 * Real.pi / Numerics.big * Numerics.SI (a - 1) b c) / (↑a + ↑b + ↑c + 2) -/ ring
  --> z : ¬0 < a;  h : 0 < b
  --> I : 4 * Real.pi / Numerics.big * Numerics.SI a (b - 1 - 1) c = SM (a, b - 1 - 1, c)
  --> ⊢ 4 * Real.pi / Numerics.big * (↑(b - 1) * Numerics.SI a (b - 1 - 1) c / ↑(b + c + 1)) = SM (a, b, c)
  | case2 a b c z h I => obtain rfl : a = 0 := by omega
                         --> ⊢ 4 * Real.pi / Numerics.big * (↑(b - 1) * Numerics.SI 0 (b - 1 - 1) c / ↑(b + c + 1)) = SM (0, b, c)
                         obtain ⟨b, rfl⟩ := Nat.exists_eq_add_of_le' h; simp only [Nat.add_sub_cancel, Nat.succ_eq_add_one, zero_add] at I ⊢; rw [SMb, ← I]; push_cast; /-> h : 0 < b + Nat.succ 0;  I : 4 * Real.pi / Numerics.big * Numerics.SI 0 (b - 1) c = SM (0, b - 1, c)  ⊢ 4 * Real.pi / Numerics.big * (↑b * Numerics.SI 0 (b - 1) c / (↑b + 1 + ↑c + 1)) = ↑b * (4 * Real.pi / Numerics.big * Numerics.SI 0 (b - 1) c) / (0 + ↑b + ↑c + 2) -/ ring
  --> z : ¬0 < a;  y : ¬0 < b;  h : 0 < c
  --> I : 4 * Real.pi / Numerics.big * Numerics.SI a b (c - 1 - 1) = SM (a, b, c - 1 - 1)
  --> ⊢ 4 * Real.pi / Numerics.big * (↑(c - 1) * Numerics.SI a b (c - 1 - 1) / ↑(c + 1)) = SM (a, b, c)
  | case3 a b c z y h I => obtain ⟨rfl, rfl⟩ : a = 0 ∧ b = 0 := by omega
                           --> ⊢ 4 * Real.pi / Numerics.big * (↑(c - 1) * Numerics.SI 0 0 (c - 1 - 1) / ↑(c + 1)) = SM (0, 0, c)
                           obtain ⟨c, rfl⟩ := Nat.exists_eq_add_of_le' h; simp only [Nat.add_sub_cancel, Nat.succ_eq_add_one, zero_add] at I ⊢; rw [SMc, ← I]; push_cast; /-> h : 0 < c + Nat.succ 0;  I : 4 * Real.pi / Numerics.big * Numerics.SI 0 0 (c - 1) = SM (0, 0, c - 1)  ⊢ 4 * Real.pi / Numerics.big * (↑c * Numerics.SI 0 0 (c - 1) / (↑c + 1 + 1)) = ↑c * (4 * Real.pi / Numerics.big * Numerics.SI 0 0 (c - 1)) / (0 + 0 + ↑c + 2) -/ ring
  --> h✝² : ¬0 < a;  h✝¹ : ¬0 < b;  h✝ : ¬0 < c  ⊢ 4 * Real.pi / Numerics.big * Numerics.big = SM (a, b, c)
  | case4 a b c => obtain ⟨rfl, rfl, rfl⟩ : a = 0 ∧ b = 0 ∧ c = 0 := by omega
                   --> ⊢ 4 * Real.pi / Numerics.big * Numerics.big = SM (0, 0, 0)
                   erw [SM0]; /-> ⊢ 4 * Real.pi / Numerics.big * Numerics.big = 4 * Real.pi -/ simp [Numerics.big]
lemma nMA (a b c d e f l) : Numerics.MA a b c d e f l = MA l (a,b,c) (d,e,f) := by simp only [Numerics.MA, nSM]; /-> ⊢ ∑ x ∈ range (l + 1), ∑ x_1 ∈ range (x + 1), ∑ x_2 ∈ range (x_1 + 1), Numerics.zc l x x_1 x_2 * SM (a + x_2, b + (x_1 - x_2), c + (x - x_1)) * SM (d + x_2, e + (x_1 - x_2), f + (x - x_1)) = MA l (a, b, c) (d, e, f) -/ rfl
lemma nMB (a b c d e f l k) : Numerics.MB l k a b c d e f = ZS l (a,b,c) fun C => MA k (a,b,c) ((d,e,f)+C) := by simp only [Numerics.MB, nSM, nMA]; /-> ⊢ ∑ x ∈ range (l + 1), ∑ x_1 ∈ range (x + 1), ∑ x_2 ∈ range (x_1 + 1), Numerics.zc l x x_1 x_2 * SM (a + x_2, b + (x_1 - x_2), c + (x - x_1)) * MA k (a, b, c) (d + x_2, e + (x_1 - x_2), f + (x - x_1)) = … -/ rfl
lemma nCS (s n) : Numerics.CS s n 0 = CS (15*(s+1)) n 0 ∧ Numerics.CS s n 1 = CS (15*(s+1)) n 1 := by
  induction n with
  --> ⊢ Numerics.CS s 0 0 = CS (15 * (↑s + 1)) 0 0 ∧ Numerics.CS s 0 1 = CS (15 * (↑s + 1)) 0 1
  | zero => rw [(CSr _ _).1, (CSr _ 0).2]; unfold Numerics.CS; simp
  --> I : Numerics.CS s n 0 = CS (15 * (↑s + 1)) n 0 ∧ Numerics.CS s n 1 = CS (15 * (↑s + 1)) n 1
  --> ⊢ Numerics.CS s (n + 1) 0 = CS (15 * (↑s + 1)) (n + 1) 0 ∧ Numerics.CS s (n + 1) 1 = CS (15 * (↑s + 1)) (n + 1) 1
  | succ n I => rw [(CSr _ (n+1)).1, (CSr _ (n+1)).2]; unfold Numerics.CS; simp [I]; /-> ⊢ (32 * ((↑n + 1) * CS (15 * (↑s + 1)) n 0) + -(15 * (↑s + 1) * ((↑n + 1) * CS (15 * (↑s + 1)) n 1))) / (1024 + (15 * (↑s + 1)) ^ 2) = (32 * ((↑n + 1) * CS (15 * (↑s + 1)) n 0) - 15 * (↑s + 1) * ((↑n + 1) * CS (15 * (↑s + 1)) n 1)) / (1024 + (15 * (↑s + 1)) ^ 2) -/ ring
lemma nRI {s} (h : s ≤ 2) (n) : HI vp (fun r => r^n * Real.exp (-32*r) * Real.sin (15*r)^s) (Numerics.RI s n) := by
  have e := hiExp n (z := 32) (by norm_num)
  --> e : HI (volume.restrict (Set.Ioi 0)) (fun r => r ^ n * Real.exp (-32 * r)) (↑n.factorial / 32 ^ (n + 1))
  interval_cases s
  --> h : 0 ≤ 2  ⊢ HI vp (fun r => r ^ n * Real.exp (-32 * r) * Real.sin (15 * r) ^ 0) (Numerics.RI 0 n)
  · exact e.cg (by simp)
  --> h : 1 ≤ 2  ⊢ HI vp (fun r => r ^ n * Real.exp (-32 * r) * Real.sin (15 * r) ^ 1) (Numerics.RI 1 n)
  · exact ((hCS 15 n 1).cg (by simp)).val (by simp [Numerics.RI, nCS])
  --> h : 2 ≤ 2  ⊢ HI vp (fun r => r ^ n * Real.exp (-32 * r) * Real.sin (15 * r) ^ 2) (Numerics.RI 2 n)
  · exact (((e.sub (hCS (15*2) n 0)).mul (1/2)).cg fun r => by rw [Real.sin_sq, Real.cos_sq, if_pos rfl]; ring_nf).val (by norm_num [Numerics.RI, Numerics.R0, nCS]; /-> ⊢ 1 / 2 * (↑n.factorial / 32 ^ (n + 1) - CS 30 n 0) = (↑n.factorial / 32 ^ (n + 1) - CS 30 n 0) / 2 -/ ring)
lemma nSL (l n m) : Numerics.SL l n m = SL l n m 32 := rfl
lemma nST : Numerics.ST = ST := rfl
def PA (p : ℕ) : Mo := (Numerics.pa p 0, Numerics.pa p 1, Numerics.pa p 2)
def OM (j t : ℕ) (A : Mo) : Mo := (Numerics.om j t 0 A.1, Numerics.om j t 1 A.2.1, Numerics.om j t 2 A.2.2)
def Pp (p : ℕ) : H := pr 16 (PA p) (Numerics.pk p)
def op (j p : ℕ) : H := ∑ t ∈ range (Numerics.«on» j), Numerics.oc j t p • Si (Numerics.dl t 6) (pr 16 (OM j t (PA p)) (Numerics.ok j t (Numerics.pk p)))
def fn (j f : ℕ) : H := ∑ t ∈ range (Numerics.nt f), Numerics.co f t • op j (Numerics.ix f t)
def fN (f : ℕ) : N := ∑ t ∈ range (Numerics.nt f), Numerics.co f t • pn 16 (PA (Numerics.ix f t)) (Numerics.pk (Numerics.ix f t))
lemma nPP (j p k q u) : Numerics.PP j p k q u = ip (op j p) (MU u (op k q)) := by
  have e (t r A B a b) : ip (Si (Numerics.dl t 6) (pr 16 A a)) (MU u (Si (Numerics.dl r 6) (pr 16 B b))) = SM (A+(B+mA u)) * Numerics.RI (Numerics.dl t 6+Numerics.dl r 6) (a+(b+mK u)) :=
    (hip _ _).eq (sepH _ (nRI (by unfold Numerics.dl; split_ifs <;> omega) _)) (off fun x e => by
      --> t r : ℕ;  A B : Mo;  a b : ℕ;  x : X;  e : x ≠ 0
      --> ⊢ ((Si (Numerics.dl t 6)) (pr 16 A a)).f x * ((MU u) ((Si (Numerics.dl r 6)) (pr 16 B b))).f x = hat (A + (B + mA u)) x * (‖x‖ ^ (a + (b + mK u)) * Real.exp (-32 * ‖x‖) * Real.sin (15 * ‖x‖) ^ (Numerics.dl t 6 + Numerics.dl r 6) / ‖x‖ ^ 2)
      have := pp A (B+mA u) a (b+mK u) e
      --> this : (pr 16 A a).f x * (pr 16 (B + mA u) (b + mK u)).f x = hat (A + (B + mA u)) x * (‖x‖ ^ (a + (b + mK u)) * Real.exp (-32 * ‖x‖) / ‖x‖ ^ 2)
      rw [← MUp] at this; simp only [Si, MU_f, mulH_f] at this ⊢
      --> this : (pr 16 A a).f x * (mf u x * (pr 16 B b).f x) = …
      --> ⊢ Real.sin (15 * ‖x‖) ^ Numerics.dl t 6 * (pr 16 A a).f x * (mf u x * (Real.sin (15 * ‖x‖) ^ Numerics.dl r 6 * (pr 16 B b).f x)) = …
      linear_combination Real.sin (15*‖x‖)^(Numerics.dl t 6+Numerics.dl r 6) * this)
  rw [op, map_sum ip, LinearMap.sum_apply]; refine sum_congr rfl fun t _ => ?_
  --> t : ℕ;  x✝ : t ∈ range (Numerics.on j)  ⊢ (long)
  rw [map_smul ip, LinearMap.smul_apply]; refine congrArg _ ?_
  unfold op; bis; simp only [e, nSM]; rfl
lemma nEl (j f k g u) : Numerics.El j f k g u = ip (fn j f) (MU u (fn k g)) := by
  simp only [Numerics.El, nPP, fn]; bis; rw [sum_comm]; /-> ⊢ ∑ y ∈ range (Numerics.nt g), ∑ x ∈ range (Numerics.nt f), Numerics.co f x * (Numerics.co g y * (ip (op j (Numerics.ix f x))) ((MU u) (op k (Numerics.ix g y)))) = ∑ x ∈ range (Numerics.nt g), ∑ i ∈ range (Numerics.nt f), Numerics.co g x * (Numerics.co f i * (ip (op j (Numerics.ix f i))) ((MU u) (op k (Numerics.ix g x)))) -/ sr
lemma nE0 (j f k g) : Numerics.El j f k g 0 = ip (fn j f) (fn k g) := by rw [nEl, MU0]
lemma op0 (p) : op 0 p = Pp p := by simp [op, Numerics.«on», Numerics.oc, Numerics.dl, OM, Numerics.om, Numerics.ok, Pp]
lemma opd (i : Fin 3) (p) : op (i+1) p = dpr 16 i (PA p) (Numerics.pk p) := by
  fin_cases i <;> simp [op, Numerics.«on», Numerics.oc, Numerics.dl, OM, Numerics.om, Numerics.ok, sum_range_succ, dpr, PA, em, gt, dg, Numerics.pd]
lemma opB {j} (h : 4 ≤ j) {p} (o : Ok (PA p) (Numerics.pk p)) : op j p = Numerics.q0 j • lpr 16 (PA p) (Numerics.pk p) + Numerics.q1 j • pr 16 (PA p) (Numerics.pk p-1) + Numerics.q2 j • Pp p + Numerics.q3 j • sc (Pp p) := by
  have e : sc (Pp p) = (1/15:ℝ) • Si 1 (pr 16 (PA p) (Numerics.pk p-1)) := H.ex fun x e => by
    --> x : X;  e : x ≠ 0  ⊢ (sc (Pp p)).f x = ((1 / 15) • (Si 1) (pr 16 (PA p) (Numerics.pk p - 1))).f x
    obtain ⟨k, z⟩ := o.p
    --> k : ℕ;  z : Numerics.pk p = k + 1
    have := norm_ne_zero_iff.2 e
    --> this : ‖x‖ ≠ 0
    simp [sc, Si, Pp, z, pr_f _ _ _ e, Real.sinc, e]; field_simp; /-> ⊢ Real.sin (15 * ‖x‖) * hat (PA p) x * ‖x‖ ^ (k + 1) = ‖x‖ * Real.sin (15 * ‖x‖) * hat (PA p) x * ‖x‖ ^ k -/ ring
  rw [e]; have a : j ≠ 0 := by omega
  --> ⊢ op j p = … + Numerics.q3 j • (1 / 15) • (Si 1) (pr 16 (PA p) (Numerics.pk p - 1))
  by_cases z : j = 4
  --> z : j = 4
  · simp [z, op, Numerics.«on», Numerics.oc, Numerics.dl, OM, Numerics.om, Numerics.ok, sum_range_succ, lpr, PA, em, gt, dg, Numerics.pd, Fin.sum_univ_three, Pp, Numerics.q3]; module
  --> z : ¬j = 4
  · simp [z, a, h.not_gt, op, Numerics.«on», Numerics.oc, Numerics.dl, OM, Numerics.om, Numerics.ok, sum_range_succ, lpr, PA, em, gt, dg, Numerics.pd, Fin.sum_univ_three, Pp]; module
def OF (f : ℕ) : Prop := ∀ t < Numerics.nt f, Ok (PA (Numerics.ix f t)) (Numerics.pk (Numerics.ix f t))
lemma OF.e0 {f} (h : OF f) : io (fN f) = fn 0 f := by unfold fN; bis; /-> ⊢ ∑ x ∈ range (Numerics.nt f), Numerics.co f x • io (pn 16 (PA (Numerics.ix f x)) (Numerics.pk (Numerics.ix f x))) = fn 0 f -/ exact sum_congr rfl fun t k => by rw [io_pn _ (h t (mem_range.1 k)), op0, Pp]
lemma OF.ed {f} (h : OF f) (i : Fin 3) : dd i (fN f) = fn (i+1) f := by unfold fN; bis; /-> ⊢ ∑ x ∈ range (Numerics.nt f), Numerics.co f x • (dd i) (pn 16 (PA (Numerics.ix f x)) (Numerics.pk (Numerics.ix f x))) = fn (↑i + 1) f -/ exact sum_congr rfl fun t k => by rw [dd_pn _ (h t (mem_range.1 k)), opd]
lemma OF.lap {f} (h : OF f) : Lap (fN f) (fn 4 f) := Lap.sum _ _ fun t k => by simpa [opB le_rfl (h t (mem_range.1 k)), Numerics.q0, Numerics.q1, Numerics.q2, Numerics.q3] using lap_pn 16 (h t (mem_range.1 k))
def Bo (j : ℕ) : BF N := (-2*Numerics.q0 j) • TT + Numerics.q1 j • UU + Numerics.q2 j • SS + Numerics.q3 j • FF
lemma Bo_ (j a b) : Bo j a b = -2*Numerics.q0 j * TT a b + Numerics.q1 j * UU a b + Numerics.q2 j * SS a b + Numerics.q3 j * FF a b := rfl
lemma OF.b {f} (h : OF f) {j} (l : 4 ≤ j) (v) : ip (io v) (fn j f) = Bo j v (fN f) := by
  unfold fn fN; bis; refine sum_congr rfl fun t k => ?_
  --> t : ℕ;  k : t ∈ range (Numerics.nt f)
  --> ⊢ Numerics.co f t * (ip (io v)) (op j (Numerics.ix f t)) = Numerics.co f t * ((Bo j) v) (pn 16 (PA (Numerics.ix f t)) (Numerics.pk (Numerics.ix f t)))
  have o := h t (mem_range.1 k)
  --> o : Ok (PA (Numerics.ix f t)) (Numerics.pk (Numerics.ix f t))
  rw [opB l o, Bo_, (lap_pn 16 o).T, UU_, SS_, FF_, io_pn _ o, ir_pn _ o, Pp]; bil; ring
lemma Bo5 (a b) : Bo 5 a b = hh a b := by simp [Bo_, hh_, Numerics.q0, Numerics.q1, Numerics.q2, Numerics.q3]; /-> ⊢ -(2 * (-1 / 2) * (TT a) b) + -(24 * (UU a) b) = (TT a) b - 24 * (UU a) b -/ ring
lemma Bo6 (a b) : Bo 6 a b = FF a b := by simp [Bo_, Numerics.q0, Numerics.q1, Numerics.q2, Numerics.q3]
lemma Bo9 (a b) : Bo 9 a b = TT a b := by simp [Bo_, Numerics.q0, Numerics.q1, Numerics.q2, Numerics.q3]; /-> ⊢ -(2 * (-1 / 2) * (TT a) b) = (TT a) b -/ ring
def ee (c : ℕ) := fn 0 (Numerics.iE c)
def ff (c : ℕ) := fn 0 (Numerics.iF c)
def PO (a : Fin 5) := fN a
def CO (a : Fin 5) := fN (a+5)
def GO (a : Fin Numerics.nG) := fN (10+a)
def xo (v : N) (c : ℕ) := ip (io v) (ee c)
lemma nEz (f g) : ip (fn 0 f) (fn 0 g) = Numerics.scl f * Numerics.scl g * (4*Real.pi/Numerics.big * Numerics.Ez f g) := by
  simp only [fn, op0, Pp, Numerics.Ez]; bis; rw [sum_comm]
  simp only [ip_pr, PA, Prod.mk_add_mk, ← nSM, Numerics.SM, Numerics.co, Numerics.R0, show (16+16:ℝ) = 32 by norm_num]; sr
def LF : BF N := ∑ i ∈ range Numerics.nE, ∑ j ∈ range Numerics.nE, Numerics.LL i j • (ip.flip (ee i) ∘ₗ io).smulRight (ip.flip (ee j) ∘ₗ io) + Numerics.eta • SS
lemma LF_ (u v) : LF u v = ∑ i ∈ range Numerics.nE, ∑ j ∈ range Numerics.nE, xo u i * Numerics.LL i j * xo v j + Numerics.eta * SS u v := by simp [LF, xo]; /-> ⊢ ∑ c ∈ range Numerics.nE, ∑ c_1 ∈ range Numerics.nE, Numerics.LL c c_1 * ((ip (io u)) (ee c) * (ip (io v)) (ee c_1)) = ∑ i ∈ range Numerics.nE, ∑ j ∈ range Numerics.nE, (ip (io u)) (ee i) * Numerics.LL i j * (ip (io v)) (ee j) -/ sr
lemma psd_ {n M} (h : Numerics.psd n M) (x) : 0 ≤ QF n M x := h x
lemma s3 (f : ℕ → ℝ) : ∑ i ∈ range 3, f i = ∑ i : Fin 3, f i := sum_range f
lemma s5 (f : ℕ → ℝ) : ∑ i ∈ range 5, f i = ∑ i : Fin 5, f i := sum_range f
lemma s2 (f : ℕ → ℝ) : ∑ i ∈ range 2, f i = ∑ i : Fin 2, f i := sum_range f
lemma flat {M} [AddCommMonoid M] (m n : ℕ) (f : ℕ → ℕ → M) : ∑ k ∈ range (m*n), f (k/n) (k%n) = ∑ a : Fin m, ∑ b : Fin n, f a b := by
  rw [sum_range, ← Fintype.sum_prod_type', ← finProdFinEquiv.symm.sum_comp]; /-> ⊢ ∑ i, f (↑i / n) (↑i % n) = ∑ i, f ↑(finProdFinEquiv.symm i).1 ↑(finProdFinEquiv.symm i).2 -/ rfl
section
variable (F : Facts)
include F
lemma par : 0 < Numerics.kk ∧ Numerics.kk < 0.5 ∧ 0 ≤ Numerics.nv ∧ 0 ≤ Numerics.eta ∧ 0 < Numerics.tt ∧ Numerics.tt < 1 ∧ 0 < Numerics.yy ∧ 0 < Numerics.zz ∧ 0 < Numerics.cc ∧ 0 < Numerics.e1 := by simpa only [and_assoc] using (F.2.2.2.2.2.2.2.2.2.2.2.2.1)
lemma oF {f} (h : f < 10+Numerics.nG := by omega) : OF f := (F.1) f h
lemma orth {f g} (a : f < 5) (b : g < 10+Numerics.nG) : SS (fN f) (fN g) = if f = g then 1 else 0 := by
  rw [SS_, (oF F).e0, (oF F).e0, nEz]
  --> ⊢ Numerics.scl f * Numerics.scl g * (4 * Real.pi / Numerics.big * Numerics.Ez f g) = if f = g then 1 else 0
  obtain ⟨p, q⟩ := (F.2.2.2.2.2.1) f a
  --> p : 0 < Numerics.Ez f f;  q : ∀ g < 10 + Numerics.nG, f = g ∨ Numerics.Ez f g = 0
  split_ifs with e
  --> e : f = g  ⊢ Numerics.scl f * Numerics.scl g * (4 * Real.pi / Numerics.big * Numerics.Ez f g) = 1
  · subst e; rw [Numerics.scl, if_pos a]
    --> b : f < 10 + Numerics.nG
    --> ⊢ 1 / √(4 * Real.pi / Numerics.big * Numerics.Ez f f) * (1 / √(4 * Real.pi / Numerics.big * Numerics.Ez f f)) * (4 * Real.pi / Numerics.big * Numerics.Ez f f) = 1
    have : 0 < 4*Real.pi/Numerics.big * Numerics.Ez f f := by unfold Numerics.big; /-> ⊢ 0 < 4 * Real.pi / 34459425 * Numerics.Ez f f -/ positivity
    rw [div_mul_div_comm, Real.mul_self_sqrt this.le, one_mul, one_div_mul_cancel this.ne']
  --> e : ¬f = g  ⊢ Numerics.scl f * Numerics.scl g * (4 * Real.pi / Numerics.big * Numerics.Ez f g) = 0
  · simp [(q g b).resolve_left e]
lemma onP : ON PO := fun a b => (orth F a.2 (by omega)).trans (by simp [Fin.ext_iff])
lemma oPC (a b) : SS (PO a) (CO b) = 0 := (orth F a.2 (by omega)).trans (if_neg (by omega))
lemma oPG (a b) : SS (PO a) (GO b) = 0 := (orth F a.2 (by omega)).trans (if_neg (by omega))
lemma beE : Be ip (range Numerics.nE) ee := beP (by simp only [ee, ← nE0]; /-> ⊢ ∀ (x : ℕ → ℝ), 0 ≤ QF Numerics.nE (fun i j => (if i = j then 1 else 0) - Numerics.El 0 (Numerics.iE i) 0 (Numerics.iE j) 0) x -/ exact (F.2.2.2.2.2.2.1))
lemma beF : Be ip (range Numerics.nF) ff := beP (by simp only [ff, ← nE0]; /-> ⊢ ∀ (x : ℕ → ℝ), 0 ≤ QF Numerics.nF (fun i j => (if i = j then 1 else 0) - Numerics.El 0 (Numerics.iF i) 0 (Numerics.iF j) 0) x -/ exact (F.2.2.2.2.2.2.2.1))
lemma defect (v : N) : 2e8 * ∑ i : Fin 3, ∑ z ∈ range Numerics.nF, (ip (dd i v) (ff z) - ∑ c ∈ range Numerics.nE, xo v c * Numerics.Dm i c z)^2 ≤ Numerics.eta * SS v v := by
  refine le_trans ?_ (mul_le_mul_of_nonneg_right (F.2.2.2.2.2.2.2.2.2.1) (SP.p v))
  --> ⊢ … ≤ (200000000 * ∑ i ∈ range 3, ∑ z ∈ range Numerics.nF, (Numerics.El (i + 1) (Numerics.iF z) (i + 1) (Numerics.iF z) 0 + 2 * ∑ c ∈ range Numerics.nE, Numerics.Dm i c z * Numerics.DE i z c + ∑ c ∈ range Numerics.nE, Numerics.Dm i c z ^ 2)) * (SS v) v
  rw [mul_assoc, s3, sum_mul]; refine mul_le_mul (by norm_num) (sum_le_sum fun i _ => ?_) (by positivity) (by norm_num); rw [sum_mul]; refine sum_le_sum fun z hz => ?_
  --> i : Fin 3;  x✝ : i ∈ univ;  z : ℕ;  hz : z ∈ range Numerics.nF
  --> ⊢ … ≤ (Numerics.El (↑i + 1) (Numerics.iF z) (↑i + 1) (Numerics.iF z) 0 + 2 * ∑ c ∈ range Numerics.nE, Numerics.Dm (↑i) c z * Numerics.DE (↑i) z c + ∑ c ∈ range Numerics.nE, Numerics.Dm (↑i) c z ^ 2) * (SS v) v
  have a : ip (dd i v) (ff z) = -ip (io v) (fn (i+1) (Numerics.iF z)) := by
    unfold ff fn; bis; rw [← sum_neg_distrib]; /-> ⊢ ∑ x ∈ range (Numerics.nt (Numerics.iF z)), Numerics.co (Numerics.iF z) x * (ip ((dd i) v)) (op 0 (Numerics.ix (Numerics.iF z) x)) = ∑ x ∈ range (Numerics.nt (Numerics.iF z)), -(Numerics.co (Numerics.iF z) x * (ip (io v)) (op (↑i + 1) (Numerics.ix (Numerics.iF z) x))) -/ exact sum_congr rfl fun t k => by rw [op0, opd, Pp, ibpP _ _ _ ((F.2.2.1) z (mem_range.1 hz) t (mem_range.1 k))]; /-> t : ℕ;  k : t ∈ range (Numerics.nt (Numerics.iF z))  ⊢ Numerics.co (Numerics.iF z) t * -(ip (io v)) (dpr 16 (↑i) (PA (Numerics.ix (Numerics.iF z) t)) (Numerics.pk (Numerics.ix (Numerics.iF z) t))) = -(Numerics.co (Numerics.iF z) t * (ip (io v)) (dpr 16 (↑i) (PA (Numerics.ix (Numerics.iF z) t)) (Numerics.pk (Numerics.ix (Numerics.iF z) t)))) -/ ring
  have b := ipP.cs (fn (i+1) (Numerics.iF z) + ∑ c ∈ range Numerics.nE, Numerics.Dm i c z • ee c) (io v)
  --> b : (ip (fn (↑i + 1) (Numerics.iF z) + ∑ c ∈ range Numerics.nE, Numerics.Dm (↑i) c z • ee c)) (io v) ^ 2 ≤ (ip (fn (↑i + 1) (Numerics.iF z) + ∑ c ∈ range Numerics.nE, Numerics.Dm (↑i) c z • ee c)) (fn (↑i + 1) (Numerics.iF z) + ∑ c ∈ range Numerics.nE, Numerics.Dm (↑i) c z • ee c) * (ip (io v)) (io v)
  refine le_trans (le_of_eq ?_) (b.trans (mul_le_mul_of_nonneg_right ?_ (SP.p v)))
  --> ⊢ … = (ip (fn (↑i + 1) (Numerics.iF z) + ∑ c ∈ range Numerics.nE, Numerics.Dm (↑i) c z • ee c)) (io v) ^ 2
  · rw [a, ipP.s _ (io v), map_add]; bis; simp only [xo, mul_comm (Numerics.Dm _ _ _)]; /-> ⊢ (-(ip (io v)) (fn (↑i + 1) (Numerics.iF z)) - ∑ c ∈ range Numerics.nE, (ip (io v)) (ee c) * Numerics.Dm (↑i) c z) ^ 2 = ((ip (io v)) (fn (↑i + 1) (Numerics.iF z)) + ∑ x ∈ range Numerics.nE, (ip (io v)) (ee x) * Numerics.Dm (↑i) x z) ^ 2 -/ ring
  --> ⊢ (ip (fn (↑i + 1) (Numerics.iF z) + ∑ c ∈ range Numerics.nE, Numerics.Dm (↑i) c z • ee c)) (fn (↑i + 1) (Numerics.iF z) + ∑ c ∈ range Numerics.nE, Numerics.Dm (↑i) c z • ee c) ≤ … + …
  have e (c) : Numerics.DE i z c = ip (fn (i+1) (Numerics.iF z)) (ee c) := nE0 ..
  bil; grw [beE F _]; rw [ipP.s (∑ _ ∈ _, _), nE0]; simp only [e, map_sum, map_smul, smul_eq_mul]; linarith
def ba : Ba where
  n := Numerics.nE
  m := Numerics.nF
  e := ee
  f := ff
  k := Numerics.kk
  ep := Numerics.ep
  nv := Numerics.nv
  la := Numerics.la
  L := LF
  Dm i z c := Numerics.Dm i c z
  be := beE F
  bf := beF F
  lp := ⟨fun a b => by rw [LF_, LF_, sum_comm, SP.s]; congr 1; unfold Numerics.LL; sr, fun a => by rw [LF_]; exact add_nonneg ((F.2.2.2.2.2.2.2.2.2.2.1) _) (mul_nonneg (par F).2.2.2.1 (SP.p _))⟩
  kp := (par F).1
  np := (par F).2.2.1
  key v G := by
    have a := psd_ (F.2.2.2.2.2.2.2.2.2.2.2.1) (xo v)
    --> a : 0 ≤ QF Numerics.nE (fun a b => Numerics.LL a b + 0.999 * Numerics.kk * ∑ i ∈ range 3, ∑ z ∈ range Numerics.nF, Numerics.Dm i a z * Numerics.Dm i b z + if a = b then Numerics.ep - Numerics.nv - Numerics.la a else 0) (xo v)
    --> ⊢ (long)
    simp only [QFa, QFm, QFs, QFr, QFd] at a
    --> a : 0 ≤ QF Numerics.nE Numerics.LL (xo v) + 0.999 * Numerics.kk * ∑ x ∈ range 3, ∑ x_1 ∈ range Numerics.nF, (∑ i ∈ range Numerics.nE, xo v i * Numerics.Dm x i x_1) ^ 2 + ∑ i ∈ range Numerics.nE, (Numerics.ep - Numerics.nv - Numerics.la i) * xo v i ^ 2
    --> ⊢ (long)
    have k (o y g : ℝ) : 2*(o*g) + 0.999*Numerics.kk*y^2 ≤ 2*(y*g) + Numerics.kk*o^2 + 1e-8*g^2 + 2e8*(o-y)^2 := by
      linear_combination 1e-8*sq_nonneg (g-1e8*(o-y)) + 0.001*mul_nonneg (par F).1.le (sq_nonneg (y+1000*(o-y))) + 999*(o-y)^2*(par F).2.1.le + (1e8-499.5)*sq_nonneg (o-y)
    have b := sum_le_sum (s := univ) fun (i : Fin 3) _ => sum_le_sum (s := range Numerics.nF) fun z _ => k (ip (dd i v) (ff z)) (∑ c ∈ range Numerics.nE, xo v c * Numerics.Dm i c z) (G i z)
    have e : ∑ c ∈ range Numerics.nE, xo v c * ∑ i : Fin 3, ∑ z ∈ range Numerics.nF, Numerics.Dm i c z * G i z = ∑ i : Fin 3, ∑ z ∈ range Numerics.nF, (∑ c ∈ range Numerics.nE, xo v c * Numerics.Dm i c z) * G i z := by simp only [mul_sum, sum_mul, mul_assoc]; /-> ⊢ ∑ x ∈ range Numerics.nE, ∑ x_1, ∑ i ∈ range Numerics.nF, xo v x * (Numerics.Dm (↑x_1) x i * G x_1 i) = ∑ x, ∑ x_1 ∈ range Numerics.nF, ∑ x_2 ∈ range Numerics.nE, xo v x_2 * (Numerics.Dm (↑x) x_2 x_1 * G x x_1) -/ exact sum_comm_cycle.symm
    simp only [← xo.eq_1, e, LF_]
    simp only [sub_mul, sum_sub_distrib, sum_add_distrib, ← mul_sum, s3, QF] at a b
    --> ⊢ (long)
    linarith [defect F v]
lemma bt_ (a b) : (ba F).t a b = ip a b - ∑ c ∈ range Numerics.nE, ip a (ee c) * ip b (ee c) := tl_ ..
lemma btq (a) : (ba F).t a a = ip a a - ∑ c ∈ range Numerics.nE, ip a (ee c)^2 := tlq ..
lemma goer {s} (h : s < 2) (v : N) : QF Numerics.nE (Numerics.M1 s) (xo v) - (Numerics.e1 + 2*Numerics.Ls s*Numerics.Se s) * (ba F).t (io v) (io v) ≤ hh v v + Numerics.lam s * FF v v - 2*Numerics.kk * TT v v + Numerics.m0 s * SS v v := by
  obtain ⟨bp, lz, pd⟩ := by simpa only [and_assoc] using (F.2.2.2.2.2.2.2.2.2.2.2.2.2.2.2.1) s h
  --> bp : 0 < Numerics.be s;  lz : 24 + |Numerics.lam s| / 15 ≤ Numerics.Ls s
  --> pd : Numerics.psd Numerics.nS fun i j => Numerics.SG s i j 1 - if i = j then 1 else 0
  have : Fact (0 < Numerics.be s) := ⟨bp⟩
  let u := fun i => Numerics.sw i • sm (Numerics.be s) (Numerics.sa i 0, Numerics.sa i 1, Numerics.sa i 2) (Numerics.sj i)
  have u0 (i) : io (u i) = Numerics.sw i • pr (Numerics.be s) (Numerics.sa i 0, Numerics.sa i 1, Numerics.sa i 2) (Numerics.sk i+1) := by rw [map_smul, sm, io_pn _ (okS _ _)]; /-> ⊢ Numerics.sw i • pr (Numerics.be s) … (dg (Numerics.sa i 0, Numerics.sa i 1, Numerics.sa i 2) + Numerics.sj i + 1) = Numerics.sw i • pr (Numerics.be s) (Numerics.sa i 0, Numerics.sa i 1, Numerics.sa i 2) (Numerics.sk i + 1) -/ rfl
  have u1 (i) : ir (u i) = Numerics.sw i • pr (Numerics.be s) (Numerics.sa i 0, Numerics.sa i 1, Numerics.sa i 2) (Numerics.sk i) := by rw [map_smul, sm, ir_pn _ (okS _ _)]; /-> ⊢ Numerics.sw i • pr (Numerics.be s) … (dg (Numerics.sa i 0, Numerics.sa i 1, Numerics.sa i 2) + Numerics.sj i + 1 - 1) = Numerics.sw i • pr (Numerics.be s) (Numerics.sa i 0, Numerics.sa i 1, Numerics.sa i 2) (Numerics.sk i) -/ rfl
  have g1 (i j) : Numerics.SG s i j 1 = UU (u i) (u j) := by rw [UU_, u0, u1]; bil; rw [ip_pr, Numerics.SG, nSM]; simp only [Prod.mk_add_mk]; ring
  have g0 (i) : Numerics.SG s i i 0 = ip (ir (u i)) (ir (u i)) := by rw [u1]; bil; rw [ip_pr, Numerics.SG, nSM]; simp only [Prod.mk_add_mk, add_zero]; ring
  have gf (i f) : Numerics.SF s i f = ip (ir (u i)) (fn 0 f) := by rw [u1, fn, Numerics.SF]; bis; simp only [op0, Pp, ip_pr, nSM, PA, Prod.mk_add_mk]; sr
  have f13 := (F.2.2.2.2.2.2.2.2.2.2.2.2.2.1); have f14 := (F.2.2.2.2.2.2.2.2.2.2.2.2.2.2.1)
  --> f13 : ∀ i < Numerics.nS, Numerics.sk i < Numerics.sD ∧ Numerics.sj i < 2 ∧ 0 < Numerics.sw i
  --> f14 : ∀ a < Numerics.sD, ∀ b < Numerics.sD, ∀ c < Numerics.sD, ∀ j < 2, Numerics.sD ≤ a + b + c + j ∨ Numerics.si a b c j < Numerics.nS ∧ Numerics.sa (Numerics.si a b c j) 0 = a ∧ Numerics.sa (Numerics.si a b c j) 1 = b ∧ Numerics.sa (Numerics.si a b c j) 2 = c ∧ Numerics.sj (Numerics.si a b c j) = j
  have st := sturm (Numerics.be s) Numerics.sD Numerics.nS u (fun ⟨a,b,c⟩ j p q => by
    --> x✝ : Mo;  j : ℕ;  q : j < 2;  a b c : ℕ;  p : dg (a, b, c) + j < Numerics.sD
    --> ⊢ ∃ i < Numerics.nS, ∃ c_1, c_1 • u i = sm (Numerics.be s) (a, b, c) j
    simp only [dg] at p
    --> p : a + b + c + j < Numerics.sD
    obtain ⟨l, x, y, z, w⟩ := (f14 a (by omega) b (by omega) c (by omega) j q).resolve_left (by omega)
    --> l : Numerics.si a b c j < Numerics.nS;  x : Numerics.sa (Numerics.si a b c j) 0 = a
    --> y : Numerics.sa (Numerics.si a b c j) 1 = b;  z : Numerics.sa (Numerics.si a b c j) 2 = c
    --> w : Numerics.sj (Numerics.si a b c j) = j
    exact ⟨_, l, _, by rw [inv_smul_smul₀ (f13 _ l).2.2.ne', x, y, z, w]⟩) (fun i l => Submodule.smul_mem _ _ (smM _ (f13 i l).1 (f13 i l).2.1.le))
    fun c => by simpa only [QFb, g1, QFB, QFd, one_mul, sub_nonneg] using psd_ pd c
  --> st : ∀ (v : N), Numerics.be s * (↑Numerics.sD + 1) * ((UU v) v - ∑ i ∈ range Numerics.nS, (UU v) (u i) ^ 2) ≤ ((KK (Numerics.be s)) v) v
  clear_value u
  have Be (a b) : Bo (s+7) a b = hh a b + Numerics.lam s * FF a b - 2*Numerics.kk * TT a b + Numerics.m0 s * SS a b := by interval_cases s <;> simp [Bo_, hh_, Numerics.q0, Numerics.q1, Numerics.q2, Numerics.q3] <;> ring
  have P (v) : 0 ≤ Bo (s+7) v v + Numerics.Ls s * ∑ i ∈ range Numerics.nS, UU v (u i)^2 := by
    have a := mul_le_mul_of_nonneg_left (st v) (show 0 ≤ 1-2*Numerics.kk by linarith [(par F).2.1])
    --> a : (1 - 2 * Numerics.kk) * (Numerics.be s * (↑Numerics.sD + 1) * ((UU v) v - ∑ i ∈ range Numerics.nS, (UU v) (u i) ^ 2)) ≤ (1 - 2 * Numerics.kk) * ((KK (Numerics.be s)) v) v
    have b := mul_le_mul_of_nonneg_right lz (UP.p v)
    --> b : (24 + |Numerics.lam s| / 15) * (UU v) v ≤ Numerics.Ls s * (UU v) v
    unfold KK at a; bil at a; simp only [Be, hh_, Numerics.m0, Numerics.Ls] at b ⊢; /-> a : … ≤ (1 - 2 * Numerics.kk) * ((TT v) v + Numerics.be s ^ 2 / 2 * (SS v) v);  b : … ≤ (1 - 2 * Numerics.kk) * (Numerics.be s * (↑Numerics.sD + 1)) * (UU v) v  ⊢ 0 ≤ (TT v) v - 24 * (UU v) v + Numerics.lam s * (FF v) v - 2 * Numerics.kk * (TT v) v + (1 - 2 * Numerics.kk) * Numerics.be s ^ 2 / 2 * (SS v) v + (1 - 2 * Numerics.kk) * (Numerics.be s * (↑Numerics.sD + 1)) * … -/ linarith [FU (Numerics.lam s) v]
  have ow (c) (k : c ∈ range Numerics.nE) : OF (Numerics.iW s c) := (F.2.1) s h c (mem_range.1 k)
  obtain ⟨w, w0, wb⟩ : ∃ w, io w = ∑ c ∈ range Numerics.nE, xo v c • fn 0 (Numerics.iW s c) ∧ ∀ a, Bo (s+7) a w = ip (io a) (∑ c ∈ range Numerics.nE, xo v c • fn (s+7) (Numerics.iW s c)) :=
    ⟨∑ c ∈ range Numerics.nE, xo v c • fN (Numerics.iW s c), by bis; exact sum_congr rfl fun c k => by rw [(ow c k).e0], fun a => by bis; /-> a : N  ⊢ ∑ x ∈ range Numerics.nE, xo v x * ((Bo (s + 7)) a) (fN (Numerics.iW s x)) = ∑ x ∈ range Numerics.nE, xo v x * (ip (io a)) (fn (s + 7) (Numerics.iW s x)) -/ exact sum_congr rfl fun c k => by rw [(ow c k).b (by omega)]⟩
  have e1 (i j) : Numerics.EB s i j = ip (ee i) (fn (s+7) (Numerics.iW s j)) := nE0 ..
  have e2 (i j) : Numerics.WB s i j = ip (fn 0 (Numerics.iW s i)) (fn (s+7) (Numerics.iW s j)) := nE0 ..
  have e3 (i j) : Numerics.BB s i j = ip (fn (s+7) (Numerics.iW s i)) (fn (s+7) (Numerics.iW s j)) := nE0 ..
  have e4 (i j) : Numerics.BB s i j - ∑ c ∈ range Numerics.nE, Numerics.EB s c i * Numerics.EB s c j = (ba F).t (fn (s+7) (Numerics.iW s i)) (fn (s+7) (Numerics.iW s j)) := by simp only [bt_, e1, e3, ipP.s (ee _)]
  unfold Numerics.M1; simp only [e4]; simp only [QFb, QFm, QFv, QFs, QFr, e1, e2, QFB, ← w0]
  generalize (∑ c ∈ range Numerics.nE, xo v c • fn (s+7) (Numerics.iW s c)) = g at wb ⊢
  --> g : H;  wb : ∀ (a : N), ((Bo (s + 7)) a) w = (ip (io a)) g
  --> ⊢ 2 * (ip (∑ i ∈ range Numerics.nE, xo v i • ee i)) g - (ip (io w)) g - ((ba F).t g) g / Numerics.e1 - 2 * Numerics.Ls s * ∑ x ∈ range Numerics.nS, (∑ i ∈ range Numerics.nE, xo v i * Numerics.SR s i x) ^ 2 - … ≤ …
  have a : ∑ i ∈ range Numerics.nS, UU (v-w) (u i)^2 ≤ 2 * (∑ r ∈ range Numerics.nS, (∑ i ∈ range Numerics.nE, xo v i * Numerics.SR s i r)^2 + (ba F).t (io v) (io v) * Numerics.Se s) := by
    rw [Numerics.Se, mul_sum, ← sum_add_distrib, mul_sum]; refine sum_le_sum fun r _ => ?_
    --> r : ℕ;  x✝ : r ∈ range Numerics.nS
    --> ⊢ (UU (v - w)) (u r) ^ 2 ≤ 2 * (… + ((ba F).t (io v)) (io v) * (Numerics.SG s r r 0 - ∑ c ∈ range Numerics.nE, Numerics.SF s r (Numerics.iE c) ^ 2))
    simp only [g0, gf, ← ee.eq_1, ← btq F]; grw [← (ba F).tp_.cs, ← add_sq_le]; refine le_of_eq (congrArg (·^2) ?_)
    --> ⊢ (UU (v - w)) (u r) = ∑ i ∈ range Numerics.nE, xo v i * Numerics.SR s i r + ((ba F).t (io v)) (ir (u r))
    simp [UU_, w0, bt_, Numerics.SR, gf, mul_sub, xo, ee, ipP.s (ir _)]
  have b := P (v-w)
  --> b : 0 ≤ ((Bo (s + 7)) (v - w)) (v - w) + Numerics.Ls s * ∑ i ∈ range Numerics.nS, (UU (v - w)) (u i) ^ 2
  have lp : 0 ≤ Numerics.Ls s := le_trans (by positivity) lz
  grw [a] at b; bil at b
  --> b : 0 ≤ ((Bo (s + 7)) v) v - ((Bo (s + 7)) w) v - (((Bo (s + 7)) v) w - ((Bo (s + 7)) w) w) + Numerics.Ls s * (2 * (∑ r ∈ range Numerics.nS, (∑ i ∈ range Numerics.nE, xo v i * Numerics.SR s i r) ^ 2 + ((ba F).t (io v)) (io v) * Numerics.Se s))
  rw [show Bo (s+7) w v = Bo (s+7) v w by rw [Be, Be, hs, Fs, TP.s, SP.s], wb, wb, Be] at b
  --> b : 0 ≤ (hh v) v + Numerics.lam s * (FF v) v - 2 * Numerics.kk * (TT v) v + Numerics.m0 s * (SS v) v - (ip (io v)) g - ((ip (io v)) g - (ip (io w)) g) + …
  have c := (ba F).tp_.yo (-io v) g (par F).2.2.2.2.2.2.2.2.2; bil at c; rw [bt_ F (io v) g] at c
  --> c : 2 * -((ip (io v)) g - ∑ c ∈ range Numerics.nE, (ip (io v)) (ee c) * (ip g) (ee c)) ≤ Numerics.e1 * - -((ba F).t (io v)) (io v) + ((ba F).t g) g / Numerics.e1
  bis; simp only [← mul_sum, ipP.s (ee _), ← xo.eq_1] at c ⊢; /-> c : 2 * -((ip (io v)) g - ∑ x ∈ range Numerics.nE, xo v x * (ip g) (ee x)) ≤ …  ⊢ 2 * ∑ i ∈ range Numerics.nE, xo v i * (ip g) (ee i) - (ip (io w)) g - ((ba F).t g) g / Numerics.e1 - 2 * Numerics.Ls s * ∑ i ∈ range Numerics.nS, (∑ i_1 ∈ range Numerics.nE, xo v i_1 * Numerics.SR s i_1 i) ^ 2 - … ≤ … -/ linarith
lemma nB {j f g} (l : 4 ≤ j) (a : f < 10) (b : g < 10) : Numerics.El 0 f j g 0 = Bo j (fN f) (fN g) := by rw [nE0, ← (oF F).e0, (oF F).b l]
lemma nnu (z) {f g} (a : f < 10) (b : g < 10) : Numerics.El 0 f 9 g 0 / z + z/2 * Numerics.El 0 f 0 g 0 = nu z (fN f) (fN g) := by rw [nB F (by omega) a b, Bo9, nE0, nu_, SS_, (oF F).e0, (oF F).e0]; /-> ⊢ (TT (fN f)) (fN g) / z + z / 2 * (ip (fn 0 f)) (fn 0 g) = z⁻¹ * (TT (fN f)) (fN g) + z / 2 * (ip (fn 0 f)) (fn 0 g) -/ ring
omit F in
lemma AAq {v} (o : ∀ a, SS (PO a) v = 0) : AA PO CO v = -∑ a, SS v (CO a) • PO a := by simp [AA, Ro_, o, SP.s v]
lemma AAp (a) : AA PO CO (PO a) = CO a := by simp [AA, Ro_, onP F _ _, SP.s (CO _), oPC F]
lemma oneB {s m} (h : s < 2) (hm : m < 8) (v : N) (o : ∀ a, SS (PO a) v = 0) : Numerics.cm s m * (ba F).K 0 v v - Numerics.mu s m * SS v v ≤ hh v v + Numerics.lam s * Hc PO CO v v + m * ((1-Numerics.tt) * SS (Ro GO GO v) v) - 7 * (2*Numerics.lam s^2/Numerics.tt * nu Numerics.yy (Ro CO PO v) (Ro CO PO v)) := by
  obtain ⟨_, _, _, _, tp, _, _, _, cp, _⟩ := par F
  --> left✝⁶ : 0 < Numerics.kk;  left✝⁵ : Numerics.kk < 0.5;  left✝⁴ : 0 ≤ Numerics.nv
  --> left✝³ : 0 ≤ Numerics.eta;  tp : 0 < Numerics.tt;  left✝² : Numerics.tt < 1;  left✝¹ : 0 < Numerics.yy
  --> left✝ : 0 < Numerics.zz;  cp : 0 < Numerics.cc;  right✝ : 0 < Numerics.e1
  have a := psd_ ((F.2.2.2.2.2.2.2.2.2.2.2.2.2.2.2.2.2.2.2.1) s h m hm) (xo v)
  --> a : 0 ≤ QF Numerics.nE (fun i j => Numerics.M1 s i j + ∑ r ∈ range (15 + Numerics.nG), Numerics.xv s m r * (Numerics.XO r i * Numerics.XO r j) - Numerics.LL i j + if i = j then Numerics.mu s m - Numerics.m0 s - Numerics.ep + Numerics.nv - Numerics.eta + (1 - Numerics.cm s m) * Numerics.la i else 0) (xo v)
  simp only [QFa, QFb, QFs, QFm, QFr, QFd] at a
  --> a : 0 ≤ QF Numerics.nE (Numerics.M1 s) (xo v) + ∑ x ∈ range (15 + Numerics.nG), Numerics.xv s m x * (∑ i ∈ range Numerics.nE, xo v i * Numerics.XO x i) ^ 2 - QF Numerics.nE Numerics.LL (xo v) + ∑ i ∈ range Numerics.nE, (… + …) * xo v i ^ 2
  simp only [add_mul, sum_add_distrib, mul_assoc, ← mul_sum] at a
  --> a : 0 ≤ … + ((… - Numerics.eta) * ∑ i ∈ range Numerics.nE, xo v i ^ 2 + (1 - Numerics.cm s m) * ∑ i ∈ range Numerics.nE, Numerics.la i * xo v i ^ 2)
  obtain ⟨c1, c2⟩ := (F.2.2.2.2.2.2.2.2.2.2.2.2.2.2.2.2.2.2.1) s h m hm
  --> c1 : Numerics.cm s m ≤ 1
  --> c2 : Numerics.e1 + 2 * Numerics.Ls s * Numerics.Se s + ∑ r ∈ range (15 + Numerics.nG), |Numerics.xw s m r| * (1 + 1 / 1e-4) * Numerics.XT r + Numerics.m0 s + Numerics.eta + Numerics.cm s m * Numerics.ep ≤ Numerics.mu s m
  simp only [Numerics.XO, Numerics.XT] at a c2
  --> a : 0 ≤ … + ∑ x ∈ range (15 + Numerics.nG), Numerics.xv s m x * (∑ i ∈ range Numerics.nE, xo v i * Numerics.OE (Numerics.xj x) (Numerics.xf x) i) ^ 2 - QF Numerics.nE Numerics.LL (xo v) + …
  --> c2 : … + ∑ r ∈ range (15 + Numerics.nG), … * Numerics.OT (Numerics.xj r) (Numerics.xf r) + Numerics.m0 s + Numerics.eta + Numerics.cm s m * Numerics.ep ≤ Numerics.mu s m
  have b := sum_le_sum (s := range (15+Numerics.nG)) fun r _ => show Numerics.xv s m r * (∑ c ∈ range Numerics.nE, xo v c * Numerics.OE (Numerics.xj r) (Numerics.xf r) c)^2 - |Numerics.xw s m r| * (1+1/1e-4) * Numerics.OT (Numerics.xj r) (Numerics.xf r) * (ba F).t (io v) (io v) ≤ Numerics.xw s m r * ip (io v) (fn (Numerics.xj r) (Numerics.xf r))^2 by
    have := (ba F).fam (io v) (fn (Numerics.xj r) (Numerics.xf r)) (Numerics.xw s m r) 0 (s := 1e-4) (by norm_num)
    --> this : (Numerics.xw s m r - 1e-4 * |Numerics.xw s m r|) * (∑ c ∈ range (ba F).n, (ip (io v)) ((ba F).e c) * (ip (fn (Numerics.xj r) (Numerics.xf r))) ((ba F).e c) - 0) ^ 2 - |Numerics.xw s m r| * (1 + 1 / 1e-4) * ((ba F).t (fn (Numerics.xj r) (Numerics.xf r))) (fn (Numerics.xj r) (Numerics.xf r)) * ((ba F).t (io v)) (io v) ≤ Numerics.xw s m r * ((ip (io v)) (fn (Numerics.xj r) (Numerics.xf r)) - 0) ^ 2
    rw [sub_zero, sub_zero, btq F (fn _ _)] at this; simp only [Numerics.OT, Numerics.OE, nE0]; exact this
  --> b : ∑ i ∈ range (15 + Numerics.nG), (Numerics.xv s m i * (∑ c ∈ range Numerics.nE, xo v c * Numerics.OE (Numerics.xj i) (Numerics.xf i) c) ^ 2 - |Numerics.xw s m i| * (1 + 1 / 1e-4) * Numerics.OT (Numerics.xj i) (Numerics.xf i) * ((ba F).t (io v)) (io v)) ≤ ∑ i ∈ range (15 + Numerics.nG), Numerics.xw s m i * (ip (io v)) (fn (Numerics.xj i) (Numerics.xf i)) ^ 2
  rw [sum_sub_distrib, ← sum_mul] at b
  --> b : ∑ x ∈ range (15 + Numerics.nG), Numerics.xv s m x * (∑ c ∈ range Numerics.nE, xo v c * Numerics.OE (Numerics.xj x) (Numerics.xf x) c) ^ 2 - (∑ i ∈ range (15 + Numerics.nG), …) * ((ba F).t (io v)) (io v) ≤ …
  have e : ∑ r ∈ range (15+Numerics.nG), Numerics.xw s m r * ip (io v) (fn (Numerics.xj r) (Numerics.xf r))^2 = ∑ a : Fin 5, (-Numerics.cc * hh v (PO a)^2 - (7*(2*Numerics.lam s^2/Numerics.tt)*Numerics.nd a + Numerics.lam s^2/Numerics.cc) * SS v (CO a)^2) + m * ((1-Numerics.tt) * SS (Ro GO GO v) v) := by
    have p (f) (k : f < 10+Numerics.nG) : ip (io v) (fn 0 f) = SS v (fN f) := by rw [SS_, (oF F).e0]
    rw [sum_range_add]; congr 1
    --> ⊢ ∑ x ∈ range 15, Numerics.xw s m x * (ip (io v)) (fn (Numerics.xj x) (Numerics.xf x)) ^ 2 = …
    · rw [show 15 = 5+5+5 from rfl, sum_range_add, sum_range_add]; simp only [s5, ← sum_add_distrib]; refine sum_congr rfl fun a _ => ?_
      --> a : Fin 5;  x✝ : a ∈ univ
      --> ⊢ Numerics.xw s m ↑a * (ip (io v)) (fn (Numerics.xj ↑a) (Numerics.xf ↑a)) ^ 2 + Numerics.xw s m (5 + ↑a) * (ip (io v)) (fn (Numerics.xj (5 + ↑a)) (Numerics.xf (5 + ↑a))) ^ 2 + Numerics.xw s m (5 + 5 + ↑a) * (ip (io v)) (fn (Numerics.xj (5 + 5 + ↑a)) (Numerics.xf (5 + 5 + ↑a))) ^ 2 = -Numerics.cc * (hh v) (PO a) ^ 2 - …
      have o := o a; rw [SP.s, PO] at o
      --> o : (SS v) (fN ↑a) = 0
      simp (disch := omega) only [Numerics.xw, Numerics.xj, Numerics.xf, if_pos, if_neg, p]
      --> ⊢ -Numerics.cc * (ip (io v)) (fn 5 ↑a) ^ 2 + 100000000000 * (SS v) (fN (5 + ↑a - 5)) ^ 2 + -(… * Numerics.nd (5 + 5 + ↑a - 10) + Numerics.lam s ^ 2 / Numerics.cc) * (SS v) (fN (5 + 5 + ↑a - 5)) ^ 2 = -Numerics.cc * (hh v) (PO a) ^ 2 - (7 * (2 * Numerics.lam s ^ 2 / Numerics.tt) * Numerics.nd ↑a + Numerics.lam s ^ 2 / Numerics.cc) * (SS v) (CO a) ^ 2
      rw [(oF F).b (by omega), Bo5, show 5+5+a.val-10 = a by omega, show 5+5+a.val-5 = a+5 by omega, Nat.add_sub_cancel_left, o, PO, CO]; /-> ⊢ -Numerics.cc * (hh v) (fN ↑a) ^ 2 + 100000000000 * 0 ^ 2 + -… * (SS v) (fN (↑a + 5)) ^ 2 = -Numerics.cc * (hh v) (fN ↑a) ^ 2 - (7 * (2 * Numerics.lam s ^ 2 / Numerics.tt) * Numerics.nd ↑a + Numerics.lam s ^ 2 / Numerics.cc) * (SS v) (fN (↑a + 5)) ^ 2 -/ ring
    --> ⊢ ∑ x ∈ range Numerics.nG, Numerics.xw s m (15 + x) * (ip (io v)) (fn (Numerics.xj (15 + x)) (Numerics.xf (15 + x))) ^ 2 = …
    · rw [sum_range, Ro_]; bis; refine sum_congr rfl fun a _ => ?_
      --> a : Fin Numerics.nG;  x✝ : a ∈ univ
      --> ⊢ Numerics.xw s m (15 + ↑a) * (ip (io v)) (fn (Numerics.xj (15 + ↑a)) (Numerics.xf (15 + ↑a))) ^ 2 = ↑m * ((1 - Numerics.tt) * ((SS (GO a)) v * (SS (GO a)) v))
      simp (disch := omega) only [Numerics.xw, Numerics.xj, Numerics.xf, if_pos, if_neg, p]
      --> ⊢ ↑m * (1 - Numerics.tt) * (SS v) (fN (15 + ↑a - 5)) ^ 2 = …
      rw [show 15+a.val-5 = 10+a by omega, SP.s v, GO]; /-> ⊢ ↑m * (1 - Numerics.tt) * (SS (fN (10 + ↑a))) v ^ 2 = ↑m * ((1 - Numerics.tt) * ((SS (fN (10 + ↑a))) v * (SS (fN (10 + ↑a))) v)) -/ ring
  have n : nu Numerics.yy (Ro CO PO v) (Ro CO PO v) ≤ ∑ a : Fin 5, Numerics.nd a * SS v (CO a)^2 := by
    have := psd_ (F.2.2.2.2.2.2.2.2.2.2.2.2.2.2.2.2.1) fun a => SS v (fN (a+5))
    --> this : 0 ≤ QF 5 (fun i j => (if i = j then Numerics.nd i else 0) - (Numerics.El 0 i 9 j 0 / Numerics.yy + Numerics.yy / 2 * Numerics.El 0 i 0 j 0)) fun a => (SS v) (fN (a + 5))
    rw [QFb, QFd, QFc fun i a j b => nnu F _ (by omega) (by omega), QFB, sub_nonneg] at this
    --> this : ((nu Numerics.yy) (∑ i ∈ range 5, (SS v) (fN (i + 5)) • fN i)) (∑ i ∈ range 5, (SS v) (fN (i + 5)) • fN i) ≤ ∑ i ∈ range 5, Numerics.nd i * (SS v) (fN (i + 5)) ^ 2
    simpa only [sum_range, Ro_, SP.s v, CO, PO] using this
  have y := fun a => yo (hh v (PO a)) (Numerics.lam s * SS v (CO a)) cp
  --> y : ∀ (a : Fin 5), 2 * ((hh v) (PO a) * (Numerics.lam s * (SS v) (CO a))) ≤ Numerics.cc * (hh v) (PO a) ^ 2 + (Numerics.lam s * (SS v) (CO a)) ^ 2 / Numerics.cc
  have l : ∑ c ∈ range Numerics.nE, (Numerics.la c+0) * xo v c^2 + (Numerics.ep+0) * _ ≤ _ := (ba F).low 0 v
  --> l : ∑ c ∈ range Numerics.nE, (Numerics.la c + 0) * xo v c ^ 2 + (Numerics.ep + 0) * ((ba F).t (io v)) (io v) ≤ (((ba F).K 0) v) v
  have l := mul_le_mul_of_nonneg_left l (sub_nonneg.2 c1)
  --> l : (1 - Numerics.cm s m) * (… + …) ≤ (1 - Numerics.cm s m) * (((ba F).K 0) v) v
  have k : (ba F).K 0 v v = 2*Numerics.kk * TT v v + (Numerics.ep+0-Numerics.nv) * SS v v + (QF Numerics.nE Numerics.LL (xo v) + Numerics.eta * SS v v) + Numerics.nv * (ba F).t (io v) (io v) := by rw [QF, ← LF_]; /-> ⊢ (((ba F).K 0) v) v = … + (LF v) v + … -/ rfl
  have t : SS v v = ∑ c ∈ range Numerics.nE, xo v c^2 + _ := (ba F).tS v
  --> t : (SS v) v = ∑ c ∈ range Numerics.nE, xo v c ^ 2 + ((ba F).t (io v)) (io v)
  have g := goer F h v
  --> g : QF Numerics.nE (Numerics.M1 s) (xo v) - (Numerics.e1 + 2 * Numerics.Ls s * Numerics.Se s) * ((ba F).t (io v)) (io v) ≤ (hh v) v + Numerics.lam s * (FF v) v - 2 * Numerics.kk * (TT v) v + Numerics.m0 s * (SS v) v
  grw [n]; rw [e] at b
  --> b : … ≤ ∑ a, (-Numerics.cc * (hh v) (PO a) ^ 2 - (7 * (2 * Numerics.lam s ^ 2 / Numerics.tt) * Numerics.nd ↑a + Numerics.lam s ^ 2 / Numerics.cc) * (SS v) (CO a) ^ 2) + ↑m * ((1 - Numerics.tt) * (SS ((Ro GO GO) v)) v)
  --> ⊢ … ≤ … - 7 * (… * ∑ a, Numerics.nd ↑a * (SS v) (CO a) ^ 2)
  simp only [Hc, LinearMap.add_apply, cm_, hs (AA _ _ _)]; simp only [AAq o, Fin.sum_univ_five] at b ⊢; bil
  simp only [k, add_zero, t] at l g ⊢
  --> g : … ≤ … + Numerics.m0 s * (∑ c ∈ range Numerics.nE, xo v c ^ 2 + ((ba F).t (io v)) (io v))
  --> ⊢ (long)
  linear_combination a + b + l + g + y 0 + y 1 + y 2 + y 3 + y 4 + mul_le_mul_of_nonneg_right c2 ((ba F).tp_.p (io v))
lemma hgI (v : Fin 5 → N) : (T2 RF SS + T2 SS RF) (∑ a, Ro GO GO (v a) ⊗ₜ PO a) (∑ a, Ro GO GO (v a) ⊗ₜ PO a) ≤ ∑ a, SS (Ro GO GO (v a)) (v a) := by
  have := psd_ (F.2.2.2.2.2.2.2.2.2.2.2.2.2.2.2.2.2.1) fun i => SS (fN (10+i%Numerics.nG)) (v (Fin.ofNat 5 (i/Numerics.nG)))
  --> this : 0 ≤ QF (5 * Numerics.nG) (fun i j => (if i = j then 1 else 0) - (Numerics.Rg 1 (10 + i % Numerics.nG) (10 + j % Numerics.nG) * Numerics.Rg 0 (i / Numerics.nG) (j / Numerics.nG) + Numerics.Rg 0 (10 + i % Numerics.nG) (10 + j % Numerics.nG) * Numerics.Rg 1 (i / Numerics.nG) (j / Numerics.nG))) fun i => (SS (fN (10 + i % Numerics.nG))) (v (Fin.ofNat 5 (i / Numerics.nG)))
  rw [QFb, QFd, QFc (K := fun i j => (T2 RF SS + T2 SS RF) (fN (10+i%Numerics.nG) ⊗ₜ fN (i/Numerics.nG)) (fN (10+j%Numerics.nG) ⊗ₜ fN (j/Numerics.nG))) fun i a j b => by
    --> this : 0 ≤ ∑ i ∈ range (5 * Numerics.nG), 1 * … ^ 2 - QF (5 * Numerics.nG) (fun i j => Numerics.Rg 1 (10 + i % Numerics.nG) (10 + j % Numerics.nG) * Numerics.Rg 0 (i / Numerics.nG) (j / Numerics.nG) + Numerics.Rg 0 (10 + i % Numerics.nG) (10 + j % Numerics.nG) * Numerics.Rg 1 (i / Numerics.nG) (j / Numerics.nG)) fun i => (SS (fN (10 + i % Numerics.nG))) (v (Fin.ofNat 5 (i / Numerics.nG)))
    --> i : ℕ;  a : i < 5 * Numerics.nG;  j : ℕ;  b : j < 5 * Numerics.nG
    --> ⊢ Numerics.Rg 1 (10 + i % Numerics.nG) (10 + j % Numerics.nG) * Numerics.Rg 0 (i / Numerics.nG) (j / Numerics.nG) + Numerics.Rg 0 (10 + i % Numerics.nG) (10 + j % Numerics.nG) * Numerics.Rg 1 (i / Numerics.nG) (j / Numerics.nG) = ((T2 RF SS + T2 SS RF) (fN (10 + i % Numerics.nG) ⊗ₜ[ℝ] fN (i / Numerics.nG))) (fN (10 + j % Numerics.nG) ⊗ₜ[ℝ] fN (j / Numerics.nG))
    have k (i) (h : i < 5*Numerics.nG) : OF (10+i%Numerics.nG) ∧ OF (i/Numerics.nG) := ⟨oF F (by have := Nat.mod_lt i (y := Numerics.nG) (by omega); omega), oF F (by have := Nat.div_lt_of_lt_mul (m := i) (n := Numerics.nG) (k := 5) (by omega); /-> a : i✝ < 5 * Numerics.nG;  h : i < 5 * Numerics.nG;  this : i / Numerics.nG < 5  ⊢ i / Numerics.nG < 10 + Numerics.nG -/ omega)⟩
    simp [Numerics.Rg, nEl, MU5, RF_, SS_, (k i a).1.e0, (k i a).2.e0, (k j b).1.e0, (k j b).2.e0], QFB, sub_nonneg, flat 5 Numerics.nG fun a j => SS (fN (10+j)) (v (Fin.ofNat 5 a)) • fN (10+j) ⊗ₜ[ℝ] fN a, flat 5 Numerics.nG fun a j => 1 * SS (fN (10+j)) (v (Fin.ofNat 5 a))^2] at this
  --> this : ((T2 RF SS + T2 SS RF) (∑ a, ∑ b, (SS (fN (10 + ↑b))) (v (Fin.ofNat 5 ↑a)) • fN (10 + ↑b) ⊗ₜ[ℝ] fN ↑a)) (∑ a, ∑ b, (SS (fN (10 + ↑b))) (v (Fin.ofNat 5 ↑a)) • fN (10 + ↑b) ⊗ₜ[ℝ] fN ↑a) ≤ ∑ a, ∑ b, 1 * (SS (fN (10 + ↑b))) (v (Fin.ofNat 5 ↑a)) ^ 2
  simp only [Fin.ofNat_val_eq_self] at this
  --> this : ((T2 RF SS + T2 SS RF) (∑ x, ∑ x_1, (SS (fN (10 + ↑x_1))) (v x) • fN (10 + ↑x_1) ⊗ₜ[ℝ] fN ↑x)) (∑ x, ∑ x_1, (SS (fN (10 + ↑x_1))) (v x) • fN (10 + ↑x_1) ⊗ₜ[ℝ] fN ↑x) ≤ ∑ x, ∑ x_1, 1 * (SS (fN (10 + ↑x_1))) (v x) ^ 2
  simp only [Ro_, TensorProduct.sum_tmul, ← TensorProduct.smul_tmul']
  --> ⊢ ((T2 RF SS + T2 SS RF) (∑ a, ∑ a_1, (SS (GO a_1)) (v a) • GO a_1 ⊗ₜ[ℝ] PO a)) (∑ a, ∑ a_1, (SS (GO a_1)) (v a) • GO a_1 ⊗ₜ[ℝ] PO a) ≤ ∑ x, (SS (∑ i, (SS (GO i)) (v x) • GO i)) (v x)
  exact this.trans_eq (by simp [GO, sq])
end


end
section
lemma s4 (f : ℕ → ℕ → ℝ) : ∑ k ∈ range 4, f (k/2) (k%2) = ∑ a : Fin 2, ∑ b : Fin 2, f a b := flat 2 2 f
lemma s25 {M} [AddCommMonoid M] (f : ℕ → ℕ → M) : ∑ k ∈ range 25, f (k/5) (k%5) = ∑ a : Fin 5, ∑ b : Fin 5, f a b := flat 5 5 f
def OA (f : ℕ) : Mo := (Numerics.oa f 0, Numerics.oa f 1, Numerics.oa f 2)
lemma fn0 (f) : fn 0 f = ∑ t ∈ range (Numerics.nt f), Numerics.co f t • Pp (Numerics.ix f t) := by simp only [fn, op0]
lemma nCA (a b j t n m a0 a1 a2 b0 b1 b2) : Numerics.CA a b j t n m a0 a1 a2 b0 b1 b2 = ∑ l ∈ range 8, MA l (b0,b1,b2) (a0,a1,a2) * Numerics.R2 a b j t n m l := by
  simp only [← nMA]; unfold Numerics.CA; split_ifs with h
  --> h : Numerics.MZ b0 b1 b2 a0 a1 a2 = 0
  --> ⊢ 0 = ∑ l ∈ range 8, Numerics.MA b0 b1 b2 a0 a1 a2 l * Numerics.R2 a b j t n m l
  · unfold Numerics.MZ at h; /-> h : ∑ l ∈ range 8, Numerics.MA b0 b1 b2 a0 a1 a2 l ^ 2 = 0 -/ exact (sum_eq_zero fun l k => by rw [pow_eq_zero_iff two_ne_zero |>.1 ((sum_eq_zero_iff_of_nonneg fun _ _ => sq_nonneg _).1 h l k), zero_mul]).symm
  --> h : ¬Numerics.MZ b0 b1 b2 a0 a1 a2 = 0
  --> ⊢ ∑ l ∈ range 8, Numerics.MA b0 b1 b2 a0 a1 a2 l * Numerics.R2 a b j t n m l = ∑ l ∈ range 8, Numerics.MA b0 b1 b2 a0 a1 a2 l * Numerics.R2 a b j t n m l
  · rfl
lemma dgm (v) : dg (mA v) ≤ 1 := by simp only [dg, mA]; /-> ⊢ (((if v = 1 then 1 else 0) + if v = 2 then 1 else 0) + if v = 3 then 1 else 0) ≤ 1 -/ split_ifs <;> omega
def At (i : ℕ) : H := if i < 1000 then YH (fN (i/100)) (fN (i%10)) (io (fN (i/10%10))) else fn ((i-1000)/10) (i%10)
lemma Aty (v) {c a b} (h : c < 10 ∧ a < 10 ∧ b < 10) : ip (io v) (At (Numerics.yi c a b)) = V4 v (fN c) (fN a) (fN b) := by
  rw [At, Numerics.yi, if_pos (by omega), V4, YHe, show (100*c+10*a+b)/100 = c by omega, show (100*c+10*a+b)%10 = b by omega, show (100*c+10*a+b)/10%10 = a by omega]
lemma Atf (j f) {i} (h : f < 10 ∧ i = 1000+10*j+f := by omega) : At i = fn j f := by rw [At, if_neg (by omega)]; /-> ⊢ fn ((i - 1000) / 10) (i % 10) = fn j f -/ congr 1 <;> omega
def gs (j : ℕ) : H := ∑ u ∈ range (Numerics.gn j), Numerics.gw j u • At (Numerics.gi j u)
def Gs2 (j : ℕ) (i : Fin 3) : W := ∑ u ∈ range (Numerics.ns j), (1/2:ℝ) • Gw i (fN (Numerics.ja j u)) (fN (Numerics.jb j u))
def Sa (j : ℕ) : W := ∑ u ∈ range (Numerics.ns j), (1/2:ℝ) • Rw (fn 4 (Numerics.ja j u)) (fN (Numerics.jb j u))
def Sb (j : ℕ) : W := ∑ u ∈ range (Numerics.nu j), tp (At (Numerics.ua j u)) (At (Numerics.ub j u))
lemma jab {j} (h : j < 50) (u) : Numerics.ja j u < 10 ∧ Numerics.jb j u < 10 := by unfold Numerics.ja Numerics.jb; /-> ⊢ (if u = 0 then j / 5 else j / 5 - 5) < 10 ∧ (if u = 0 then j % 5 else j % 5 + 5) < 10 -/ split_ifs <;> omega
def hf (f : ℕ) := if f = 0 then hh else Hc PO CO
def Vf (f : ℕ) := if f = 0 then VV else Vc PO CO
def La (h : BF N) (V : BF TN) (v : N) (k : ℕ) := if k < 125 then V (v ⊗ₜ fN (k/25)) (fN (k%25/5) ⊗ₜ fN (k%25%5)) else h v (fN (k-125))
lemma mmx {f g : ℕ → ℕ → ℝ} (s : ∀ a b, g a b = g b a) (h : ∀ a b, f a b = if a ≤ b then g a b else 0) (a b) : f (min a b) (max a b) = g a b := by
  rcases le_total a b with l | l <;> simp [h, l, s b a]
section
variable (F : Facts)
include F
lemma orbF {f t} (h : f < 10) (k : t ∈ range (Numerics.nt f)) : PA (Numerics.ix f t) = OA f ∧ dg (OA f) ≤ 1 ∧ dg (OA f) < Numerics.pk (Numerics.ix f t) := by
  obtain ⟨a, b, c, d⟩ := ((F.2.2.2.2.1) f h).2 t (mem_range.1 k)
  --> a : Numerics.pa (Numerics.ix f t) 0 = Numerics.oa f 0
  --> b : Numerics.pa (Numerics.ix f t) 1 = Numerics.oa f 1
  --> c : Numerics.pa (Numerics.ix f t) 2 = Numerics.oa f 2
  --> d : Numerics.od f < Numerics.pk (Numerics.ix f t)
  exact ⟨by rw [PA, a, b, c]; rfl, ((F.2.2.2.2.1) f h).1, d⟩
lemma orbE {f} (h : f < 10) : io (fN f) = ∑ t ∈ range (Numerics.nt f), Numerics.co f t • pr 16 (OA f) (Numerics.pk (Numerics.ix f t)) := by rw [(oF F).e0, fn0]; /-> ⊢ ∑ t ∈ range (Numerics.nt f), Numerics.co f t • Pp (Numerics.ix f t) = … -/ exact sum_congr rfl fun t k => by rw [Pp, (orbF F h k).1]
lemma nCf {a b j q} (ha : a < 10) (hb : b < 10) (hj : j < 5) (hq : dg (PA q) ≤ 5) (p u v) : Numerics.Cf a b j p u q v = iw (tp (Pp p) (Pp q)) (VU u v (fn j a) (fN b)) := by
  have e : fn j a = ∑ r ∈ range (Numerics.nt a), Numerics.co a r • ∑ t ∈ range (Numerics.«on» j), Numerics.oc j t (Numerics.ix a r) • pr 16 (OM j t (OA a)) (Numerics.ok j t (Numerics.pk (Numerics.ix a r))) :=
    sum_congr rfl fun r k => congrArg _ (sum_congr rfl fun t l => by rw [(orbF F ha k).1, Numerics.dl, if_neg (by simp only [mem_range, Numerics.«on»] at l; split_ifs at l <;> omega), Si0])
  refine Eq.trans ?_ ((HI.sum (range (Numerics.«on» j)) fun t _ => HI.sum (range (Numerics.nt a)) fun r _ => HI.sum (range (Numerics.nt b)) fun s k =>
    (hcoul (PA p+mA u) (OM j t (OA a)) (PA q+mA v) (OA b) (Numerics.pk p+mK u) (Numerics.ok j t (Numerics.pk (Numerics.ix a r))) (Numerics.pk q+mK v) (Numerics.pk (Numerics.ix b s)) (by have := (orbF F hb k).2; have := dgm v; simp only [dg_add]; omega) (by have := (orbF F hb k).2; omega)).mul (Numerics.co a r * Numerics.oc j t (Numerics.ix a r) * Numerics.co b s)).eq (hiw _ _) (.of_forall fun z => ?_))
  --> ⊢ Numerics.Cf a b j p u q v = ∑ i ∈ range (Numerics.on j), ∑ i_1 ∈ range (Numerics.nt a), ∑ i_2 ∈ range (Numerics.nt b), Numerics.co a i_1 * Numerics.oc j i (Numerics.ix a i_1) * Numerics.co b i_2 * ∑ l ∈ range 8, MA l (PA q + mA v + OA b) (PA p + mA u + OM j i (OA a)) * SL l (Numerics.pk q + mK v + Numerics.pk (Numerics.ix b i_2)) (Numerics.pk p + mK u + Numerics.ok j i (Numerics.pk (Numerics.ix a i_1)) + 1) 32
  · refine sum_congr rfl fun t k => (nCA ..).trans ?_
    --> t : ℕ;  k : t ∈ range (Numerics.on j)  ⊢ (long)
    change ∑ l ∈ range 8, MA l (PA q+mA v+OA b) (PA p+mA u+OM j t (OA a)) * Numerics.R2 a b j t (Numerics.pk p+mK u) (Numerics.pk q+mK v) l = _
    simp only [Numerics.R2, if_pos (mem_range.1 k), Numerics.R1, nSL, mul_sum]; rw [← sum_comm_cycle]; sr
  --> z : X × X  ⊢ (long)
  · simp only [← MUp, tp_f, VU, vt_f, MU_f, e, orbE F hb, H.sum, H.smul, Pp, norm_sub_rev z.2]
    simp only [mul_sum, sum_mul]; rw [sum_comm_cycle]; refine sum_congr rfl fun _ _ => ?_
    --> x✝ : x✝¹ ∈ range (Numerics.nt b)  ⊢ (long)
    rw [sum_comm]; sr
lemma nCR {a b j q} (ha : a < 10) (hb : b < 10) (hj : j < 5) (hq : dg (PA q) ≤ 5) (p) : Numerics.CR a b j p q = iw (tp (Pp p) (Pp q)) (Rw (fn j a) (fN b)) := by
  simp only [Numerics.CR, nCf F ha hb hj hq, Rw]; bis; /-> ⊢ ∑ x ∈ range 5, Numerics.mw x * (iw ((tp (Pp p)) (Pp q))) (VU x (Numerics.mo2 x) (fn j a) (fN b)) = ∑ x ∈ range 5, mw x * (iw ((tp (Pp p)) (Pp q))) (VU x (mo2 x) (fn j a) (fN b)) -/ rfl
lemma nYO (f) {c a b} (hc : c < 10) (ha : a < 10) (hb : b < 10) : Numerics.YO f c a b = iw (tp (fn 0 f) (io (fN c))) (Vt (fN a) (fN b)) := by
  have e : Vt (fN a) (fN b) = VU 0 0 (fn 0 a) (fN b) := W.ext fun _ => by simp [VU, (oF F (f := a)).e0]
  rw [e, (oF F).e0, fn0 f, fn0 c, Numerics.YO]; unfold Numerics.Y0; bis; rw [sum_comm]
  --> ⊢ ∑ y ∈ range (Numerics.nt c), ∑ x ∈ range (Numerics.nt f), Numerics.co f x * (Numerics.co c y * Numerics.Cf a b 0 (Numerics.ix f x) 0 (Numerics.ix c y) 0) = ∑ x ∈ range (Numerics.nt c), ∑ i ∈ range (Numerics.nt f), Numerics.co c x * (Numerics.co f i * (iw ((tp (Pp (Numerics.ix f i))) (Pp (Numerics.ix c x)))) (VU 0 0 (fn 0 a) (fN b)))
  exact sum_congr rfl fun r k => sum_congr rfl fun t _ => by rw [nCf F ha hb (by omega) (by have := orbF F hc k; rw [this.1]; omega)]; /-> r : ℕ;  k : r ∈ range (Numerics.nt c);  t : ℕ;  x✝ : t ∈ range (Numerics.nt f)  ⊢ Numerics.co f t * (Numerics.co c r * (iw ((tp (Pp (Numerics.ix f t))) (Pp (Numerics.ix c r)))) (VU 0 0 (fn 0 a) (fN b))) = Numerics.co c r * (Numerics.co f t * (iw ((tp (Pp (Numerics.ix f t))) (Pp (Numerics.ix c r)))) (VU 0 0 (fn 0 a) (fN b))) -/ ring
lemma nVO {f c a b} (h : f < 10 ∧ c < 10 ∧ a < 10 ∧ b < 10) : Numerics.VO f c a b = V4 (fN f) (fN c) (fN a) (fN b) := by rw [Numerics.VO, nYO F f h.2.1 h.2.2.1 h.2.2.2, ← (oF F).e0]; /-> ⊢ (iw ((tp (io (fN f))) (io (fN c)))) ((Vt (fN a)) (fN b)) = V4 (fN f) (fN c) (fN a) (fN b) -/ rfl
lemma nhO {a b} (h : a < 10 ∧ b < 10) : Numerics.hO a b = hh (fN a) (fN b) := by rw [Numerics.hO, nB F (by omega) h.1 h.2, Bo5]
lemma nYY {c a b} (hc : c < 10) (ha : a < 10) (hb : b < 10) : Numerics.YY c a b = ip (YH (fN c) (fN b) (io (fN a))) (YH (fN c) (fN b) (io (fN a))) := by
  have dc : dg (OA c) ≤ 1 := ((F.2.2.2.2.1) c hc).1; have db : dg (OA b) ≤ 1 := ((F.2.2.2.2.1) b hb).1
  have od (f) : Numerics.od f = dg (OA f) := rfl
  let I := fun l p => ∑ t ∈ range (Numerics.nt c), ∑ r ∈ range (Numerics.nt b), Numerics.co c t * Numerics.co b r * II l (Numerics.pk (Numerics.ix c t)+Numerics.pk (Numerics.ix b r)) p
  let R := fun p : ℝ => ∑ t ∈ range (Numerics.nt a), ∑ r ∈ range (Numerics.nt a), Numerics.co a t * Numerics.co a r * (p^(Numerics.pk (Numerics.ix a t)+Numerics.pk (Numerics.ix a r)) * Real.exp (-32*p))
  have P (y : X) (e : y ≠ 0) : Pot (fun x => (io (fN c)).f x * (io (fN b)).f x) y = ∑ l ∈ range (Numerics.od c+Numerics.od b+1), ZZ l (OA c+OA b) (‖y‖⁻¹ • y) * I l ‖y‖ := by
    refine (((HI.sum (range (Numerics.nt c)) fun t _ => HI.sum (range (Numerics.nt b)) fun r k => (pot2 (OA c) (OA b) (Numerics.pk (Numerics.ix c t)) (Numerics.pk (Numerics.ix b r)) (d := Numerics.od c+Numerics.od b) (dg_add _ _).le (by simp only [od]; omega) (by have := (orbF F hb k).2; omega) e).mul (Numerics.co c t * Numerics.co b r)).cg fun x => ?_).val ?_).2
    --> x : X
    --> ⊢ ∑ i ∈ range (Numerics.nt c), ∑ i_1 ∈ range (Numerics.nt b), Numerics.co c i * Numerics.co b i_1 * ((pr 16 (OA c) (Numerics.pk (Numerics.ix c i))).f x * (pr 16 (OA b) (Numerics.pk (Numerics.ix b i_1))).f x * ‖x - y‖⁻¹) = … x * ‖x - y‖⁻¹
    · simp only [orbE F hc, orbE F hb, H.sum, H.smul]; rw [sum_mul_sum]; simp only [sum_mul]; /-> ⊢ … = ∑ x_1 ∈ range (Numerics.nt c), ∑ i ∈ range (Numerics.nt b), Numerics.co c x_1 * (pr 16 (OA c) (Numerics.pk (Numerics.ix c x_1))).f x * (Numerics.co b i * (pr 16 (OA b) (Numerics.pk (Numerics.ix b i))).f x) * ‖x - y‖⁻¹ -/ sr
    --> ⊢ ∑ i ∈ range (Numerics.nt c), ∑ i_1 ∈ range (Numerics.nt b), Numerics.co c i * Numerics.co b i_1 * ∑ l ∈ …, ZZ l (OA c + OA b) (‖y‖⁻¹ • y) * II l (Numerics.pk (Numerics.ix c i) + Numerics.pk (Numerics.ix b i_1)) ‖y‖ = ∑ l ∈ range (Numerics.od c + Numerics.od b + 1), …
    · simp only [I, mul_sum]; rw [sum_comm_cycle]; sr
  have Q (y : X) (e : y ≠ 0) : (io (fN a)).f y * (io (fN a)).f y = hat (OA a+OA a) y * (R ‖y‖/‖y‖^2) := by
    simp only [orbE F ha, H.sum, H.smul]; rw [sum_mul_sum]; simp only [mul_mul_mul_comm (Numerics.co _ _) ((pr _ _ _).f _), pp _ _ _ _ e, R, sum_div, mul_sum]; sr
  have S (l) (hl : l ∈ range (Numerics.od c+Numerics.od b+1)) (k) (hk : k ∈ range (Numerics.od c+Numerics.od b+1)) : HI vp (fun p => R p * (I k p * I l p)) (∑ t ∈ range (Numerics.nt a), ∑ r ∈ range (Numerics.nt a), Numerics.co a t * Numerics.co a r * Numerics.Z2 c b l k (Numerics.pk (Numerics.ix a t)+Numerics.pk (Numerics.ix a r))) := by
    simp only [Numerics.Z2, Numerics.Z1, nST]
    refine (HI.sum _ fun _ a1 => HI.sum _ fun _ a2 => (HI.sum _ fun _ c1 => HI.sum _ fun _ b1 => (HI.sum _ fun _ c2 => HI.sum _ fun _ b2 => (hST _ _ _ _ _ ?_).mul _).mul _).mul _).cg fun p => ?_
    --> a1 : x✝⁵ ∈ range (Numerics.nt a);  a2 : x✝⁴ ∈ range (Numerics.nt a);  c1 : x✝³ ∈ range (Numerics.nt c)
    --> b1 : x✝² ∈ range (Numerics.nt b);  c2 : x✝¹ ∈ range (Numerics.nt c);  b2 : x✝ ∈ range (Numerics.nt b)
    --> ⊢ l ≤ 2 ∧ k ≤ 2 ∧ 2 ≤ Numerics.pk (Numerics.ix a x✝⁵) + Numerics.pk (Numerics.ix a x✝⁴) ∧ l + 2 ≤ Numerics.pk (Numerics.ix c x✝¹) + Numerics.pk (Numerics.ix b x✝) ∧ k + 2 ≤ Numerics.pk (Numerics.ix c x✝³) + Numerics.pk (Numerics.ix b x✝²)
    · have := (orbF F ha a1).2; have := (orbF F ha a2).2; have := (orbF F hb b1).2; have := (orbF F hb b2).2; have := (orbF F hc c1).2; have := (orbF F hc c2).2
      --> this✝⁴ : dg (OA a) ≤ 1 ∧ dg (OA a) < Numerics.pk (Numerics.ix a x✝⁵)
      --> this✝³ : dg (OA a) ≤ 1 ∧ dg (OA a) < Numerics.pk (Numerics.ix a x✝⁴)
      --> this✝² : dg (OA b) ≤ 1 ∧ dg (OA b) < Numerics.pk (Numerics.ix b x✝²)
      --> this✝¹ : dg (OA b) ≤ 1 ∧ dg (OA b) < Numerics.pk (Numerics.ix b x✝)
      --> this✝ : dg (OA c) ≤ 1 ∧ dg (OA c) < Numerics.pk (Numerics.ix c x✝³)
      --> this : dg (OA c) ≤ 1 ∧ dg (OA c) < Numerics.pk (Numerics.ix c x✝¹)
      simp only [mem_range, od] at hl hk; /-> hl : l < dg (OA c) + dg (OA b) + 1;  hk : k < dg (OA c) + dg (OA b) + 1 -/ omega
    --> p : ℝ  ⊢ (long)
    simp only [R, sum_mul]; simp only [show I k p = ∑ _ ∈ _, _ from rfl, sum_mul]; simp only [I, mul_sum]; sr
  refine (HI.sum _ fun l hl => HI.sum _ fun k hk => (sep (g := fun t => ZZ l (OA c+OA b) t * (ZZ k (OA c+OA b) t * mon (OA a+OA a) t)) (by fun_prop) (S l hl k hk)).val (by rw [sph, (hMB ..).2, nMB]; rfl)).eq (hip _ _) (off fun x e => ?_)
  --> x : X;  e : x ≠ 0
  --> ⊢ ∑ i ∈ range (Numerics.od c + Numerics.od b + 1), ∑ i_1 ∈ range (Numerics.od c + Numerics.od b + 1), ZZ i (OA c + OA b) (‖x‖⁻¹ • x) * (ZZ i_1 (OA c + OA b) (‖x‖⁻¹ • x) * mon (OA a + OA a) (‖x‖⁻¹ • x)) * (R ‖x‖ * (I i_1 ‖x‖ * I i ‖x‖) / ‖x‖ ^ 2) = ((YH (fN c) (fN b)) (io (fN a))).f x * ((YH (fN c) (fN b)) (io (fN a))).f x
  simp only [YH, mulH_f]; rw [mul_mul_mul_comm, P x e, Q x e, sum_mul_sum, hat_mon]; simp only [sum_mul]; /-> ⊢ … = ∑ x_1 ∈ range (Numerics.od c + Numerics.od b + 1), ∑ i ∈ range (Numerics.od c + Numerics.od b + 1), ZZ x_1 (OA c + OA b) (‖x‖⁻¹ • x) * I x_1 ‖x‖ * (ZZ i (OA c + OA b) (‖x‖⁻¹ • x) * I i ‖x‖) * (mon (OA a + OA a) (‖x‖⁻¹ • x) * (R ‖x‖ / ‖x‖ ^ 2)) -/ sr
lemma nAO (i c) : Numerics.AO i c = ip (At i) (ee c) := by
  unfold Numerics.AO At; split_ifs
  --> h✝ : i < 1000
  --> ⊢ Numerics.YO (Numerics.iE c) (i / 100) (i / 10 % 10) (i % 10) = (ip ((YH (fN (i / 100)) (fN (i % 10))) (io (fN (i / 10 % 10))))) (ee c)
  · rw [nYO F _ (by omega) (by omega) (by omega), YHe, ipP.s]; /-> ⊢ … (fn 0 (Numerics.iE c)) = (ip ((YH (fN (i / 100)) (fN (i % 10))) (io (fN (i / 10 % 10))))) (ee c) -/ rfl
  --> h✝ : ¬i < 1000
  --> ⊢ Numerics.OE ((i - 1000) / 10) (i % 10) c = (ip (fn ((i - 1000) / 10) (i % 10))) (ee c)
  · exact nE0 ..
lemma nAN (i) : Numerics.AN i = ip (At i) (At i) := by
  unfold Numerics.AN At; split_ifs
  --> h✝ : i < 1000
  --> ⊢ Numerics.YY (i / 100) (i / 10 % 10) (i % 10) = (ip ((YH (fN (i / 100)) (fN (i % 10))) (io (fN (i / 10 % 10))))) ((YH (fN (i / 100)) (fN (i % 10))) (io (fN (i / 10 % 10))))
  · exact nYY F (by omega) (by omega) (by omega)
  --> h✝ : ¬i < 1000
  --> ⊢ Numerics.El ((i - 1000) / 10) (i % 10) ((i - 1000) / 10) (i % 10) 0 = (ip (fn ((i - 1000) / 10) (i % 10))) (fn ((i - 1000) / 10) (i % 10))
  · exact nE0 ..
lemma singN {S} (h : S < 1024) (v : N) (x : ℕ → ℝ) : 2 * ∑ j ∈ range 260, x j * ip (io v) (gs j) ≤ (ba F).K (Numerics.sh1 (Numerics.cl1 S)) v v + QF 260 (Numerics.Ga1 (Numerics.cl1 S)) x := by
  obtain ⟨p, _, q⟩ := (F.2.2.2.2.2.2.2.2.2.2.2.2.2.2.2.2.2.2.2.2.1) S h
  --> p : 0 < Numerics.ep + Numerics.sh1 (Numerics.cl1 S)
  --> left✝ : 0 < Numerics.ep + Numerics.sh2 (Numerics.cl2 S) - Numerics.nv / 2
  --> q : ∀ c < Numerics.nE, 0 < Numerics.la c + Numerics.sh1 (Numerics.cl1 S) ∧ 0 < Numerics.la c + Numerics.sh2 (Numerics.cl2 S)
  have a := (ba F).sing (s := Numerics.sh1 (Numerics.cl1 S)) p (fun c k => (q c k).1) v (∑ j ∈ range 260, x j • gs j)
  --> a : 2 * (ip (io v)) (∑ j ∈ range 260, x j • gs j) ≤ (((ba F).K (Numerics.sh1 (Numerics.cl1 S))) v) v + ∑ c ∈ range (ba F).n, (ip (∑ j ∈ range 260, x j • gs j)) ((ba F).e c) ^ 2 / ((ba F).la c + Numerics.sh1 (Numerics.cl1 S)) + ((ba F).t (∑ j ∈ range 260, x j • gs j)) (∑ j ∈ range 260, x j • gs j) / ((ba F).ep + Numerics.sh1 (Numerics.cl1 S))
  refine le_trans (le_of_eq (by bis)) (a.trans ?_)
  --> ⊢ … + ∑ c ∈ range (ba F).n, (ip (∑ j ∈ range 260, x j • gs j)) ((ba F).e c) ^ 2 / ((ba F).la c + Numerics.sh1 (Numerics.cl1 S)) + ((ba F).t (∑ j ∈ range 260, x j • gs j)) (∑ j ∈ range 260, x j • gs j) / ((ba F).ep + Numerics.sh1 (Numerics.cl1 S)) ≤ (((ba F).K (Numerics.sh1 (Numerics.cl1 S))) v) v + …
  unfold Numerics.Ga1; simp only [QFa, QFs, QFv, QFr, QFd]; rw [add_assoc]
  --> ⊢ … + (… + …) ≤ … + (∑ x_1 ∈ range Numerics.nE, (∑ i ∈ range 260, x i * Numerics.gO i x_1) ^ 2 / (Numerics.la x_1 + Numerics.sh1 (Numerics.cl1 S)) + (∑ i ∈ range 260, 260 * Numerics.gT i * x i ^ 2) / (Numerics.ep + Numerics.sh1 (Numerics.cl1 S)))
  refine add_le_add le_rfl (add_le_add (le_of_eq (sum_congr rfl fun c _ => ?_)) (div_le_div_of_nonneg_right (((ba F).tp_.sm _ _ _).trans (sum_le_sum fun j _ => ?_)) p.le))
  --> c : ℕ;  x✝ : c ∈ range Numerics.nE
  --> ⊢ … = (∑ i ∈ range 260, x i * Numerics.gO i c) ^ 2 / (Numerics.la c + Numerics.sh1 (Numerics.cl1 S))
  · simp only [Numerics.gO, nAO F, gs]; bis; /-> ⊢ (∑ x_1 ∈ range 260, ∑ i ∈ range (Numerics.gn x_1), x x_1 * (Numerics.gw x_1 i * (ip (At (Numerics.gi x_1 i))) ((ba F).e c))) ^ 2 / … = (∑ x_1 ∈ range 260, ∑ i ∈ range (Numerics.gn x_1), x x_1 * (Numerics.gw x_1 i * (ip (At (Numerics.gi x_1 i))) (ee c))) ^ 2 / … -/ rfl
  --> j : ℕ;  x✝ : j ∈ range 260
  --> ⊢ ↑260 * ((ba F).t (gs j)) (gs j) * x j ^ 2 ≤ 260 * Numerics.gT j * x j ^ 2
  · grw [gs, (ba F).tp_.sm]; /-> ⊢ (↑260 * ∑ i ∈ range (Numerics.gn j), ↑(Numerics.gn j) * ((ba F).t (At (Numerics.gi j i))) (At (Numerics.gi j i)) * Numerics.gw j i ^ 2) * x j ^ 2 ≤ 260 * Numerics.gT j * x j ^ 2 -/ simp only [Numerics.gT, Numerics.AS, nAN F, nAO F, btq, Nat.cast_ofNat, le_refl]
lemma AAn {a} (h : a < 5) : AA PO CO (fN a) = fN (a+5) := AAp F ⟨a,h⟩
lemma Atc (v) {u} (h : u < 5) : ip (io v) (At (1005+u)) = SS v (fN (u+5)) := by rw [Atf 0 (u+5), SS_, (oF F).e0]
lemma gsE {v} (o : ∀ a, SS (PO a) v = 0) (j) : ip (io v) (gs j) = La (hf (j/130)) (Vf (j/130)) v (j%130) := by
  unfold gs La hf Vf Numerics.gn Numerics.gw Numerics.gi; bis
  have l : j%130 < 130 := by omega
  generalize j%130 = k at *; generalize j/130 = f
  --> k : ℕ;  l : k < 130;  f : ℕ  ⊢ (long)
  have B (i j f) (h : f < 10 ∧ i = 1000+10*j+f ∧ 4 ≤ j) : ip (io v) (At i) = Bo j v (fN f) := by rw [Atf j f, (oF F).b h.2.2]
  have A (u : Fin 5) := Atc F v u.2
  --> A : ∀ (u : Fin 5), (ip (io v)) (At (1005 + ↑u)) = (SS v) (fN (↑u + 5))  ⊢ (long)
  have n5 (u : Fin 5) : ¬ 5 ≤ u.val := by omega
  by_cases a : f = 0 <;> by_cases b : k < 125 <;> simp only [a, b, if_true, if_false, true_or, false_or, Numerics.gi3, Numerics.gi1]
  --> a : f = 0;  b : k < 125
  --> ⊢ ∑ x ∈ range 1, 1 * (ip (io v)) (At (Numerics.yi (k / 25) (k % 25 / 5) (k % 25 % 5))) = (VV (v ⊗ₜ[ℝ] fN (k / 25))) (fN (k % 25 / 5) ⊗ₜ[ℝ] fN (k % 25 % 5))
  · simp (disch := omega) only [sum_range_one, one_mul, Aty, VV_t]
  --> a : f = 0;  b : ¬k < 125
  --> ⊢ ∑ x ∈ range 1, 1 * (ip (io v)) (At (1050 + (k - 125))) = (hh v) (fN (k - 125))
  · rw [sum_range_one, one_mul, B _ 5 (k-125) (by omega), Bo5]
  --> a : ¬f = 0;  b : k < 125
  --> ⊢ ∑ x ∈ range 8, (if 5 ≤ x then 1 else -Numerics.VO x (k / 25) (k % 25 / 5) (k % 25 % 5)) * (ip (io v)) (At (if x < 5 then 1005 + x else if x = 5 then Numerics.yi (k / 25 + 5) (k % 25 / 5) (k % 25 % 5) else if x = 6 then Numerics.yi (k / 25) (k % 25 / 5 + 5) (k % 25 % 5) else Numerics.yi (k / 25) (k % 25 / 5) (k % 25 % 5 + 5))) = ((Vc PO CO) (v ⊗ₜ[ℝ] fN (k / 25))) (fN (k % 25 / 5) ⊗ₜ[ℝ] fN (k % 25 % 5))
  · rw [sum_range_succ, sum_range_succ, sum_range_succ, s5]
    simp (disch := omega) only [Fin.is_lt, n5, if_true, if_false, if_pos, if_neg, A, Aty, nVO F, Vc, cm_, A2_t, AAn F, AAq o, TensorProduct.neg_tmul, TensorProduct.sum_tmul, ← TensorProduct.smul_tmul']
    simp only [Fin.sum_univ_five]; bil; simp only [VV_t, PO, CO]; ring
  --> a : ¬f = 0;  b : ¬k < 125
  --> ⊢ ∑ x ∈ range 7, (if 5 ≤ x then 1 else -Numerics.hO x (k - 125)) * (ip (io v)) (At (if x < 5 then 1005 + x else if x = 5 then 1060 + (k - 125) else 1055 + (k - 125))) = ((Hc PO CO) v) (fN (k - 125))
  · rw [sum_range_succ, sum_range_succ, s5]
    simp (disch := omega) only [Fin.is_lt, n5, if_true, if_false, if_pos, if_neg, A, nhO F, Hc, LinearMap.add_apply, cm_, AAn F, AAq o]
    --> ⊢ ∑ x, -(hh (fN ↑x)) (fN (k - 125)) * (SS v) (fN (↑x + 5)) + 1 * (ip (io v)) (At (1060 + (k - 125))) + 1 * (ip (io v)) (At (1055 + (k - 125))) = (FF v) (fN (k - 125)) + ((hh (-∑ a, (SS v) (CO a) • PO a)) (fN (k - 125)) + (hh v) (fN (k - 125 + 5)))
    rw [B _ 6 (k-125) (by omega), B _ 5 (k-125+5) (by omega), Bo5, Bo6]
    --> ⊢ … + 1 * (FF v) (fN (k - 125)) + 1 * (hh v) (fN (k - 125 + 5)) = …
    simp only [Fin.sum_univ_five]; bil; simp only [PO, CO]; ring
lemma elE {p r} (o : ∀ a, SS (PO a) p = 0) (o' : ∀ a, SS (PO a) r = 0) {j} (h : j < 50) : Ba.el p r (Gs2 j) (Sa j - Sb j) = Vf (j/25) (p ⊗ₜ r) (fN (j%25/5) ⊗ₜ fN (j%25%5)) := by
  have e (u) := fluxV (oF F (f := Numerics.ja j u) (by have := jab h u; omega)).lap p r (fN (Numerics.jb j u))
  --> e : ∀ (u : ℕ), 2 * V4 p r (fN (Numerics.ja j u)) (fN (Numerics.jb j u)) = ∑ i, (iw ((tp ((dd i) p)) (io r))) (Gw i (fN (Numerics.ja j u)) (fN (Numerics.jb j u))) + (iw ((tp (io p)) (io r))) (Rw (fn 4 (Numerics.ja j u)) (fN (Numerics.jb j u)))
  have e0 := e 0; have e1 := e 1
  --> e0 : 2 * V4 p r (fN (Numerics.ja j 0)) (fN (Numerics.jb j 0)) = ∑ i, (iw ((tp ((dd i) p)) (io r))) (Gw i (fN (Numerics.ja j 0)) (fN (Numerics.jb j 0))) + (iw ((tp (io p)) (io r))) (Rw (fn 4 (Numerics.ja j 0)) (fN (Numerics.jb j 0)))
  --> e1 : 2 * V4 p r (fN (Numerics.ja j 1)) (fN (Numerics.jb j 1)) = ∑ i, (iw ((tp ((dd i) p)) (io r))) (Gw i (fN (Numerics.ja j 1)) (fN (Numerics.jb j 1))) + (iw ((tp (io p)) (io r))) (Rw (fn 4 (Numerics.ja j 1)) (fN (Numerics.jb j 1)))
  rw [show j%25%5 = j%5 by omega]
  --> ⊢ Ba.el p r (Gs2 j) (Sa j - Sb j) = ((Vf (j / 25)) (p ⊗ₜ[ℝ] r)) (fN (j % 25 / 5) ⊗ₜ[ℝ] fN (j % 5))
  simp only [Fin.sum_univ_three] at e0 e1
  --> e0 : … = (iw ((tp ((dd 0) p)) (io r))) (Gw 0 (fN (Numerics.ja j 0)) (fN (Numerics.jb j 0))) + (iw ((tp ((dd 1) p)) (io r))) (Gw 1 (fN (Numerics.ja j 0)) (fN (Numerics.jb j 0))) + (iw ((tp ((dd 2) p)) (io r))) (Gw 2 (fN (Numerics.ja j 0)) (fN (Numerics.jb j 0))) + …
  --> e1 : … = (iw ((tp ((dd 0) p)) (io r))) (Gw 0 (fN (Numerics.ja j 1)) (fN (Numerics.jb j 1))) + (iw ((tp ((dd 1) p)) (io r))) (Gw 1 (fN (Numerics.ja j 1)) (fN (Numerics.jb j 1))) + (iw ((tp ((dd 2) p)) (io r))) (Gw 2 (fN (Numerics.ja j 1)) (fN (Numerics.jb j 1))) + …
  by_cases a : j < 25
  --> a : j < 25
  · simp only [Ba.el, Gs2, Sa, Sb, Numerics.ns, Numerics.nu, if_pos a, Vf, if_pos (show j/25 = 0 by omega), sum_range_one, sum_range_zero, Fin.sum_univ_three, VV_t, Nat.mod_eq_of_lt a]; bil
    --> ⊢ 1 / 2 * (iw ((tp ((dd 0) p)) (io r))) (Gw 0 (fN (Numerics.ja j 0)) (fN (Numerics.jb j 0))) + 1 / 2 * (iw ((tp ((dd 1) p)) (io r))) (Gw 1 (fN (Numerics.ja j 0)) (fN (Numerics.jb j 0))) + 1 / 2 * (iw ((tp ((dd 2) p)) (io r))) (Gw 2 (fN (Numerics.ja j 0)) (fN (Numerics.jb j 0))) + (1 / 2 * (iw ((tp (io p)) (io r))) (Rw (fn 4 (Numerics.ja j 0)) (fN (Numerics.jb j 0))) - 0) = V4 p r (fN (j / 5)) (fN (j % 5))
    simp only [Numerics.ja, Numerics.jb, if_true] at e0 ⊢; linarith
  --> a : ¬j < 25
  have b : iw (tp (io p) (io r)) (Sb j) = ∑ u : Fin 5, (SS p (CO u) * V4 (PO u) r (fN (j/5-5)) (fN (j%5)) + SS r (CO u) * V4 p (PO u) (fN (j/5-5)) (fN (j%5))) := by
    rw [Sb, Numerics.nu, if_neg a, map_sum, show 10 = 5+5 from rfl, sum_range_add, ← sum_add_distrib, s5]; refine sum_congr rfl fun u _ => ?_
    --> u : Fin 5;  x✝ : u ∈ univ
    --> ⊢ (iw ((tp (io p)) (io r))) ((tp (At (Numerics.ua j ↑u))) (At (Numerics.ub j ↑u))) + (iw ((tp (io p)) (io r))) ((tp (At (Numerics.ua j (5 + ↑u)))) (At (Numerics.ub j (5 + ↑u)))) = … + …
    simp (disch := omega) only [iw_tp, Numerics.ua, Numerics.ub, if_pos, if_neg, Aty, Nat.add_sub_cancel_left]
    --> ⊢ (ip (io p)) (At (1005 + ↑u)) * V4 r (fN ↑u) (fN (j % 5)) (fN (j / 5 - 5)) + V4 p (fN ↑u) (fN (j / 5 - 5)) (fN (j % 5)) * (ip (io r)) (At (1000 + (5 + ↑u))) = …
    rw [show 1000+(5+u.val) = 1005+u by omega, Atc F _ u.2, Atc F _ u.2, V4w r, PO, CO]; /-> ⊢ (SS p) (fN (↑u + 5)) * V4 (fN ↑u) r (fN (j / 5 - 5)) (fN (j % 5)) + … * (SS r) (fN (↑u + 5)) = (SS p) (fN (↑u + 5)) * V4 (fN ↑u) r (fN (j / 5 - 5)) (fN (j % 5)) + (SS r) (fN (↑u + 5)) * V4 p (fN ↑u) (fN (j / 5 - 5)) (fN (j % 5)) -/ ring
  simp (disch := omega) only [Ba.el, Gs2, Sa, Numerics.ns, if_neg a, Vf, if_neg (show ¬j/25 = 0 by omega), sum_range_succ, sum_range_zero, Fin.sum_univ_three, map_sub, b, show j%25/5 = j/5-5 by omega, Vc, cm_, A2_t, AAn F, AAq o, AAq o', TensorProduct.neg_tmul, TensorProduct.tmul_neg, TensorProduct.sum_tmul, TensorProduct.tmul_sum, ← TensorProduct.smul_tmul', TensorProduct.tmul_smul, show j/5-5+5 = j/5 by omega]
  simp only [Fin.sum_univ_five]; bil
  simp only [Numerics.ja, Numerics.jb, if_true, one_ne_zero, if_false, VV_t] at e0 e1 ⊢; linarith
lemma two (w : W) (f) {d} (h : d < Numerics.nE) {g : ℕ → ℕ → ℝ} (e : ∀ q p, dg (PA q) ≤ 5 → g q p = iw (tp (Pp p) (Pp q)) w) :
    ∑ t ∈ range (Numerics.nt (Numerics.iE d)), Numerics.co (Numerics.iE d) t * ∑ r ∈ range (Numerics.nt f), Numerics.co f r * g (Numerics.ix (Numerics.iE d) t) (Numerics.ix f r) = iw w (tp (fn 0 f) (ee d)) := by
  rw [iwP.s, ee, fn0, fn0]; bis; /-> ⊢ ∑ x ∈ range (Numerics.nt (Numerics.iE d)), ∑ i ∈ range (Numerics.nt f), Numerics.co (Numerics.iE d) x * (Numerics.co f i * g (Numerics.ix (Numerics.iE d) x) (Numerics.ix f i)) = ∑ x ∈ range (Numerics.nt (Numerics.iE d)), ∑ i ∈ range (Numerics.nt f), Numerics.co (Numerics.iE d) x * (Numerics.co f i * (iw ((tp (Pp (Numerics.ix f i))) (Pp (Numerics.ix (Numerics.iE d) x)))) w) -/ exact sum_congr rfl fun t k => sum_congr rfl fun r _ => by rw [e _ _ ((F.2.2.2.1) d h t (mem_range.1 k))]
lemma nG2 {j d} (h : j ∈ range 50) (k : d ∈ range Numerics.nE) (i : Fin 3) (z) : Numerics.G2 j i d z = iw (Gs2 j i) (tp (ff z) (ee d)) := two F _ _ (mem_range.1 k) (g := Numerics.Gp j i) fun q p l => by
  --> ⊢ Numerics.Gp j (↑i) q p = (iw ((tp (Pp p)) (Pp q))) (Gs2 j i)
  unfold Gs2; bis; refine sum_congr rfl fun u _ => ?_
  --> u : ℕ;  x✝ : u ∈ range (Numerics.ns j)
  --> ⊢ 1 / 2 * (Numerics.CR (Numerics.ja j u) (Numerics.jb j u) (↑i + 1) p q - Numerics.Cf (Numerics.ja j u) (Numerics.jb j u) 0 p (↑i + 1) q 0 + Numerics.Cf (Numerics.ja j u) (Numerics.jb j u) 0 p 0 q (↑i + 1)) = 1 / 2 * (iw ((tp (Pp p)) (Pp q))) (Gw i (fN (Numerics.ja j u)) (fN (Numerics.jb j u)))
  obtain ⟨a, b⟩ := jab (mem_range.1 h) u
  --> a : Numerics.ja j u < 10;  b : Numerics.jb j u < 10
  rw [nCR F a b (by omega) l, nCf F a b (by omega) l, nCf F a b (by omega) l, Gw, (oF F).ed, (oF F).e0]; bil
lemma nS2 {j d} (h : j ∈ range 50) (k : d ∈ range Numerics.nE) (c) : Numerics.S2 j d c = iw (Sa j) (tp (ee c) (ee d)) := two F _ _ (mem_range.1 k) (g := Numerics.Sp j) fun q p l => by
  --> ⊢ Numerics.Sp j q p = (iw ((tp (Pp p)) (Pp q))) (Sa j)
  unfold Sa; bis; refine sum_congr rfl fun u _ => ?_
  --> u : ℕ;  x✝ : u ∈ range (Numerics.ns j)
  --> ⊢ 1 / 2 * Numerics.CR (Numerics.ja j u) (Numerics.jb j u) 4 p q = 1 / 2 * (iw ((tp (Pp p)) (Pp q))) (Rw (fn 4 (Numerics.ja j u)) (fN (Numerics.jb j u)))
  obtain ⟨a, b⟩ := jab (mem_range.1 h) u
  --> a : Numerics.ja j u < 10;  b : Numerics.jb j u < 10
  rw [nCR F a b (by omega) l]
lemma nRN (j a c) {b d} (hb : b < 10) (hd : d < 10) : Numerics.RN j a b c d = iw (Rw (fn j a) (fN b)) (Rw (fn j c) (fN d)) := by
  rw [RwN, (oF F).e0, (oF F).e0]; simp only [Numerics.RN, Numerics.OO, nEl]; /-> ⊢ ∑ x ∈ range 5, Numerics.mw x * ((ip (fn j a)) ((MU x) (fn j c)) * (ip (fn 0 b)) ((MU (Numerics.mo2 x)) (fn 0 d))) = ∑ u ∈ range 5, mw u * ((ip (fn j a)) ((MU u) (fn j c)) * (ip (fn 0 b)) ((MU (mo2 u)) (fn 0 d))) -/ rfl
lemma nNS {j k} (a : j < 50) (b : k < 50) : Numerics.NS j k = iw (Sa j) (Sa k) := by
  simp only [Numerics.NS, Sa, nRN F _ _ _ (jab a _).2 (jab b _).2]; bis; rw [sum_comm]; /-> ⊢ ∑ y ∈ range (Numerics.ns k), ∑ x ∈ range (Numerics.ns j), 1 / 4 * (iw (Rw (fn 4 (Numerics.ja j x)) (fN (Numerics.jb j x)))) (Rw (fn 4 (Numerics.ja k y)) (fN (Numerics.jb k y))) = ∑ x ∈ range (Numerics.ns k), ∑ i ∈ range (Numerics.ns j), 1 / 2 * (1 / 2 * (iw (Rw (fn 4 (Numerics.ja j i)) (fN (Numerics.jb j i)))) (Rw (fn 4 (Numerics.ja k x)) (fN (Numerics.jb k x)))) -/ sr
lemma nNG {j k} (a : j < 50) (b : k < 50) : Numerics.NG j k = ∑ i, iw (Gs2 j i) (Gs2 k i) := by
  have e {a b c d} (p : a < 10 ∧ b < 10) (q : c < 10 ∧ d < 10) : Numerics.GN a b c d = ∑ i, iw (Gw i (fN a) (fN b)) (Gw i (fN c) (fN d)) := by
    simp only [GwN, Numerics.GN, s3, nRN F _ _ _ p.2 q.2, Numerics.OO, nEl, MU0, (oF F (f := a)).e0, (oF F (f := b)).e0, (oF F (f := c)).e0, (oF F (f := d)).e0, (oF F (f := a)).ed, (oF F (f := c)).ed]
  simp only [Numerics.NG, Gs2, e (jab a _) (jab b _)]; bis; rw [sum_comm, sum_comm_cycle]; /-> ⊢ ∑ z, ∑ x ∈ range (Numerics.ns k), ∑ y ∈ range (Numerics.ns j), 1 / 4 * (iw (Gw z (fN (Numerics.ja j y)) (fN (Numerics.jb j y)))) (Gw z (fN (Numerics.ja k x)) (fN (Numerics.jb k x))) = ∑ x, ∑ x_1 ∈ range (Numerics.ns k), ∑ i ∈ range (Numerics.ns j), 1 / 2 * (1 / 2 * (iw (Gw x (fN (Numerics.ja j i)) (fN (Numerics.jb j i)))) (Gw x (fN (Numerics.ja k x_1)) (fN (Numerics.jb k x_1)))) -/ sr
lemma doubN {S} (h : S < 1024) (x : ℕ → ℝ) : (ba F).GG (Numerics.sh2 (Numerics.cl2 S)) (fun i => ∑ j ∈ range 50, x j • Gs2 j i) (∑ j ∈ range 50, x j • (Sa j - Sb j)) ≤ QF 50 (Numerics.Ga2 (Numerics.cl2 S)) x := by
  have p := ((F.2.2.2.2.2.2.2.2.2.2.2.2.2.2.2.2.2.2.2.2.1) S h).2.1
  --> p : 0 < Numerics.ep + Numerics.sh2 (Numerics.cl2 S) - Numerics.nv / 2
  generalize Numerics.cl2 S = s at *
  --> s : ℕ;  p : 0 < Numerics.ep + Numerics.sh2 s - Numerics.nv / 2
  --> ⊢ (ba F).GG (Numerics.sh2 s) … … ≤ QF 50 (Numerics.Ga2 s) x
  have m1 := mmx (f := Numerics.PG) (g := fun j k => ∑ i ∈ range 3, ∑ d ∈ range Numerics.nE, ∑ z ∈ range Numerics.nF, Numerics.G2 j i d z * Numerics.G2 k i d z) (fun _ _ => by sr) fun _ _ => rfl
  --> m1 : ∀ (a b : ℕ), Numerics.PG (min a b) (max a b) = ∑ i ∈ range 3, ∑ d ∈ range Numerics.nE, ∑ z ∈ range Numerics.nF, Numerics.G2 a i d z * Numerics.G2 b i d z
  have m2 := mmx (f := Numerics.PS) (g := fun j k => ∑ d ∈ range Numerics.nE, ∑ c ∈ range Numerics.nE, Numerics.S2 j d c * Numerics.S2 k d c) (fun _ _ => by sr) fun _ _ => rfl
  --> m2 : ∀ (a b : ℕ), Numerics.PS (min a b) (max a b) = ∑ d ∈ range Numerics.nE, ∑ c ∈ range Numerics.nE, Numerics.S2 a d c * Numerics.S2 b d c
  have m3 := mmx (f := Numerics.PX s) (g := fun j k => ∑ d ∈ range Numerics.nE, ∑ c ∈ range Numerics.nE, Numerics.dn s d c * (Numerics.XX j d c * Numerics.XX k d c)) (fun _ _ => by sr) fun _ _ => rfl
  --> m3 : ∀ (a b : ℕ), Numerics.PX s (min a b) (max a b) = ∑ d ∈ range Numerics.nE, ∑ c ∈ range Numerics.nE, Numerics.dn s d c * (Numerics.XX a d c * Numerics.XX b d c)
  have T := tWP (beE F) (beE F)
  --> T : PS (tW Numerics.nE Numerics.nE ee ee)
  unfold Numerics.Ga2; simp only [m1, m2, m3, QFa, QFv, QFm, QFb, QFs, QFr, QFd]
  simp only [Ba.GG, Ba.XX, ba]
  refine add_le_add (add_le_add (le_of_eq (congrArg₂ _ ?_ (congrArg₂ _ (by norm_num) ?_))) (div_le_div_of_nonneg_right ?_ p.le)) (le_of_eq (sum_congr rfl fun d hd => sum_congr rfl fun c hc => ?_))
  --> ⊢ (∑ x_1, (iw (∑ j ∈ range 50, x j • Gs2 j x_1)) (∑ j ∈ range 50, x j • Gs2 j x_1)) / Numerics.kk = QF 50 Numerics.NG x / Numerics.kk
  · rw [QFc fun _ a _ b => nNG F a b]; /-> ⊢ … = QF 50 (fun x x_1 => ∑ i, (iw (Gs2 x i)) (Gs2 x_1 i)) x / Numerics.kk -/ simp only [QFs, QFB]
  --> ⊢ ∑ i, ∑ d ∈ range Numerics.nE, ∑ z ∈ range Numerics.nF, (iw (∑ j ∈ range 50, x j • Gs2 j i)) ((tp (ff z)) (ee d)) ^ 2 = ∑ x_1 ∈ range 3, ∑ x_2 ∈ range Numerics.nE, ∑ x_3 ∈ range Numerics.nF, (∑ i ∈ range 50, x i * Numerics.G2 i x_1 x_2 x_3) ^ 2
  · rw [s3]; refine sum_congr rfl fun i _ => sum_congr rfl fun d hd => sum_congr rfl fun z _ => congrArg (·^2) ?_
    --> i : Fin 3;  x✝¹ : i ∈ univ;  d : ℕ;  hd : d ∈ range Numerics.nE;  z : ℕ;  x✝ : z ∈ range Numerics.nF
    --> ⊢ (iw (∑ j ∈ range 50, x j • Gs2 j i)) ((tp (ff z)) (ee d)) = ∑ i_1 ∈ range 50, x i_1 * Numerics.G2 i_1 (↑i) d z
    bis; /-> ⊢ ∑ x_1 ∈ range 50, x x_1 * (iw (Gs2 x_1 i)) ((tp (ff z)) (ee d)) = … -/ exact sum_congr rfl fun j k => by rw [nG2 F k hd]
  --> ⊢ ((tW Numerics.nE Numerics.nE ee ee) …) (∑ j ∈ range 50, x j • (Sa j - Sb j)) ≤ 1.01 * (QF 50 Numerics.NS x - ∑ x_1 ∈ range Numerics.nE, ∑ x_2 ∈ range Numerics.nE, (∑ i ∈ range 50, x i * Numerics.S2 i x_1 x_2) ^ 2) + 101 * ∑ i ∈ range 50, 50 * Numerics.uT i * x i ^ 2
  · have a : QF 50 (fun i j => Numerics.NS i j) x - ∑ d ∈ range Numerics.nE, ∑ c ∈ range Numerics.nE, (∑ j ∈ range 50, x j * Numerics.S2 j d c)^2 = tW Numerics.nE Numerics.nE ee ee (∑ j ∈ range 50, x j • Sa j) (∑ j ∈ range 50, x j • Sa j) := by
      rw [QFc fun _ a _ b => nNS F a b, QFB, tW_]; refine congrArg _ (sum_congr rfl fun d hd => sum_congr rfl fun c _ => ?_)
      --> d : ℕ;  hd : d ∈ range Numerics.nE;  c : ℕ;  x✝ : c ∈ range Numerics.nE
      --> ⊢ … = (iw (∑ j ∈ range 50, x j • Sa j)) ((tp (ee c)) (ee d)) * (iw (∑ j ∈ range 50, x j • Sa j)) ((tp (ee c)) (ee d))
      rw [← sq]; bis; /-> ⊢ … = (∑ x_1 ∈ range 50, x x_1 * (iw (Sa x_1)) ((tp (ee c)) (ee d))) ^ 2 -/ exact congrArg (·^2) (sum_congr rfl fun j k => by rw [nS2 F k hd])
    have b (j) : tW Numerics.nE Numerics.nE ee ee (Sb j) (Sb j) ≤ Numerics.uT j := by
      have := T.sm (Numerics.nu j) 1 fun u => tp (At (Numerics.ua j u)) (At (Numerics.ub j u))
      --> this : ((tW Numerics.nE Numerics.nE ee ee) (∑ i ∈ range (Numerics.nu j), 1 i • (tp (At (Numerics.ua j i))) (At (Numerics.ub j i)))) (∑ i ∈ range (Numerics.nu j), 1 i • (tp (At (Numerics.ua j i))) (At (Numerics.ub j i))) ≤ ∑ i ∈ range (Numerics.nu j), ↑(Numerics.nu j) * ((tW Numerics.nE Numerics.nE ee ee) ((tp (At (Numerics.ua j i))) (At (Numerics.ub j i)))) ((tp (At (Numerics.ua j i))) (At (Numerics.ub j i))) * 1 i ^ 2
      simp only [Pi.one_apply, one_smul, one_pow, mul_one] at this
      --> this : ((tW Numerics.nE Numerics.nE ee ee) (∑ x ∈ range (Numerics.nu j), (tp (At (Numerics.ua j x))) (At (Numerics.ub j x)))) (∑ x ∈ range (Numerics.nu j), (tp (At (Numerics.ua j x))) (At (Numerics.ub j x))) ≤ ∑ x ∈ range (Numerics.nu j), ↑(Numerics.nu j) * ((tW Numerics.nE Numerics.nE ee ee) ((tp (At (Numerics.ua j x))) (At (Numerics.ub j x)))) ((tp (At (Numerics.ua j x))) (At (Numerics.ub j x)))
      refine this.trans_eq (sum_congr rfl fun u _ => congrArg _ ?_)
      --> u : ℕ;  x✝ : u ∈ range (Numerics.nu j)
      --> ⊢ ((tW Numerics.nE Numerics.nE ee ee) ((tp (At (Numerics.ua j u))) (At (Numerics.ub j u)))) ((tp (At (Numerics.ua j u))) (At (Numerics.ub j u))) = Numerics.AN (Numerics.ua j u) * Numerics.AN (Numerics.ub j u) - Numerics.AS (Numerics.ua j u) * Numerics.AS (Numerics.ub j u)
      simp only [tW_, iw_tp, nAN F, Numerics.AS, nAO F]; rw [sum_mul_sum, sum_comm]; congr 1; /-> ⊢ ∑ y ∈ range Numerics.nE, ∑ x ∈ range Numerics.nE, (ip (At (Numerics.ua j u))) (ee y) * (ip (At (Numerics.ub j u))) (ee x) * ((ip (At (Numerics.ua j u))) (ee y) * (ip (At (Numerics.ub j u))) (ee x)) = ∑ i ∈ range Numerics.nE, ∑ j_1 ∈ range Numerics.nE, (ip (At (Numerics.ua j u))) (ee i) ^ 2 * (ip (At (Numerics.ub j u))) (ee j_1) ^ 2 -/ sr
    have c := (T.sm 50 x Sb).trans (sum_le_sum (g := fun j => 50 * Numerics.uT j * x j^2) fun j _ => by grw [b]; /-> j : ℕ;  x✝ : j ∈ range 50  ⊢ ↑50 * Numerics.uT j * x j ^ 2 ≤ 50 * Numerics.uT j * x j ^ 2 -/ simp)
    --> c : ((tW Numerics.nE Numerics.nE ee ee) (∑ i ∈ range 50, x i • Sb i)) (∑ i ∈ range 50, x i • Sb i) ≤ ∑ i ∈ range 50, 50 * Numerics.uT i * x i ^ 2
    have d := T.p (∑ j ∈ range 50, x j • Sa j + (100:ℝ) • ∑ j ∈ range 50, x j • Sb j)
    --> d : 0 ≤ ((tW Numerics.nE Numerics.nE ee ee) (∑ j ∈ range 50, x j • Sa j + 100 • ∑ j ∈ range 50, x j • Sb j)) (∑ j ∈ range 50, x j • Sa j + 100 • ∑ j ∈ range 50, x j • Sb j)
    rw [a]; simp only [smul_sub, sum_sub_distrib]; bil at d ⊢; linarith
  --> d : ℕ;  hd : d ∈ range Numerics.nE;  c : ℕ;  hc : c ∈ range Numerics.nE
  --> ⊢ (∑ i, ∑ z ∈ range Numerics.nF, Numerics.Dm (↑i) c z * (iw (∑ j ∈ range 50, x j • Gs2 j i)) ((tp (ff z)) (ee d)) + (iw …) ((tp (ee c)) (ee d))) ^ 2 / ((Numerics.la c + Numerics.la d) / 2 + Numerics.sh2 s) = Numerics.dn s d c * (∑ i ∈ range 50, x i * Numerics.XX i d c) ^ 2
  rw [Numerics.dn, one_div_mul_eq_div]; refine congrArg (·^2/_) ?_
  --> ⊢ … + … = ∑ i ∈ range 50, x i * Numerics.XX i d c
  bis; rw [sum_comm_cycle, ← sum_add_distrib]; refine sum_congr rfl fun j k => ?_
  --> j : ℕ;  k : j ∈ range 50
  --> ⊢ ∑ x_1, ∑ y ∈ range Numerics.nF, Numerics.Dm (↑x_1) c y * (x j * (iw (Gs2 j x_1)) ((tp (ff y)) (ee d))) + x j * (iw (Sa j - Sb j)) ((tp (ee c)) (ee d)) = x j * Numerics.XX j d c
  rw [Numerics.XX, mul_add, nS2 F k hd, s3]; congr 1
  --> ⊢ … = x j * ∑ i, ∑ r ∈ range (Numerics.zn (↑i) c), Numerics.Dv (↑i) c r * Numerics.G2 j (↑i) d (Numerics.zi (↑i) c r)
  · simp only [mul_sum, Numerics.Dm, sum_mul]; refine sum_congr rfl fun i _ => ?_
    --> i : Fin 3;  x✝ : i ∈ univ
    --> ⊢ ∑ y ∈ range Numerics.nF, ∑ i_1 ∈ range (Numerics.zn (↑i) c), (if Numerics.zi (↑i) c i_1 = y then Numerics.Dv (↑i) c i_1 else 0) * (x j * (iw (Gs2 j i)) ((tp (ff y)) (ee d))) = ∑ i_1 ∈ range (Numerics.zn (↑i) c), x j * (Numerics.Dv (↑i) c i_1 * Numerics.G2 j (↑i) d (Numerics.zi (↑i) c i_1))
    rw [sum_comm]; refine sum_congr rfl fun r l => ?_
    --> r : ℕ;  l : r ∈ range (Numerics.zn (↑i) c)
    --> ⊢ ∑ x_1 ∈ range Numerics.nF, (if Numerics.zi (↑i) c r = x_1 then Numerics.Dv (↑i) c r else 0) * (x j * (iw (Gs2 j i)) ((tp (ff x_1)) (ee d))) = x j * (Numerics.Dv (↑i) c r * Numerics.G2 j (↑i) d (Numerics.zi (↑i) c r))
    simp only [ite_mul, zero_mul, sum_ite_eq, mem_range, if_pos ((F.2.2.2.2.2.2.2.2.1) i i.2 c (mem_range.1 hc) r (mem_range.1 l)), nG2 F k hd]; /-> ⊢ Numerics.Dv (↑i) c r * (x j * (iw (Gs2 j i)) ((tp (ff (Numerics.zi (↑i) c r))) (ee d))) = x j * (Numerics.Dv (↑i) c r * (iw (Gs2 j i)) ((tp (ff (Numerics.zi (↑i) c r))) (ee d))) -/ ring
  --> ⊢ … = x j * ((iw (Sa j)) ((tp (ee c)) (ee d)) - ∑ u ∈ range (Numerics.nu j), Numerics.AO (Numerics.ua j u) c * Numerics.AO (Numerics.ub j u) d)
  · simp [Sb, nAO F]
end


end
section
def wd (W : ℕ → ℝ) (f : ℕ → ℝ) : ℝ := ∑ U ∈ range 1024, W U * f U
def BQ (M : ℕ → ℕ → ℝ) (f g : ℕ → ℝ) := ∑ U ∈ range 1024, ∑ T ∈ range 1024, f U * M U T * g T
lemma fmE (m n : ℕ) (W : ℕ → ℕ → ℕ → ℕ → ℝ) (G : ℕ → ℕ → ℕ → ℝ) (M : ℕ → ℕ → ℝ) (z : ℕ → ℕ → ℕ)
    (hz : ∀ U S, z U S = ∑ s ∈ range m, ∑ k ∈ range n, if W s k S U = 0 then 0 else 1)
    (h : ∀ U T, M U T = ∑ S ∈ range 1024, if z U S = 0 ∨ z T S = 0 then 0 else ∑ s ∈ range m, ∑ j ∈ range n, if W s j S U = 0 then 0 else ∑ k ∈ range n, if W s k S T = 0 then 0 else W s j S U * G S j k * W s k S T) (f g) :
    BQ M f g = ∑ S ∈ range 1024, ∑ s ∈ range m, ∑ j ∈ range n, ∑ k ∈ range n, wd (W s j S) f * G S j k * wd (W s k S) g := by
  have e (U T) : M U T = ∑ S ∈ range 1024, ∑ s ∈ range m, ∑ j ∈ range n, ∑ k ∈ range n, W s j S U * G S j k * W s k S T := by
    rw [h]; refine sum_congr rfl fun S _ => ?_
    --> S : ℕ;  x✝ : S ∈ range 1024
    --> ⊢ (if z U S = 0 ∨ z T S = 0 then 0 else ∑ s ∈ range m, ∑ j ∈ range n, if W s j S U = 0 then 0 else ∑ k ∈ range n, if W s k S T = 0 then 0 else W s j S U * G S j k * W s k S T) = …
    split_ifs with a
    --> a : z U S = 0 ∨ z T S = 0
    --> ⊢ 0 = ∑ s ∈ range m, ∑ j ∈ range n, ∑ k ∈ range n, W s j S U * G S j k * W s k S T
    · refine (sum_eq_zero fun s p => sum_eq_zero fun j q => sum_eq_zero fun k r => ?_).symm
      --> s : ℕ;  p : s ∈ range m;  j : ℕ;  q : j ∈ range n;  k : ℕ;  r : k ∈ range n
      --> ⊢ W s j S U * G S j k * W s k S T = 0
      simp only [hz, sum_eq_zero_iff, ite_eq_left_iff, one_ne_zero, imp_false, not_not] at a
      --> a : (∀ i ∈ range m, ∀ i_1 ∈ range n, W i i_1 S U = 0) ∨ ∀ i ∈ range m, ∀ i_1 ∈ range n, W i i_1 S T = 0
      rcases a with a | a; simp [a s p j q]; /-> a : ∀ i ∈ range m, ∀ i_1 ∈ range n, W i i_1 S T = 0 -/ simp [a s p k r]
    --> a : ¬(z U S = 0 ∨ z T S = 0)  ⊢ (∑ s ∈ range m, …) = …
    refine sum_congr rfl fun s _ => sum_congr rfl fun j _ => ?_
    --> s : ℕ;  x✝¹ : s ∈ range m;  j : ℕ;  x✝ : j ∈ range n  ⊢ (if W s j S U = 0 then 0 else …) = …
    split_ifs with a; /-> a : W s j S U = 0  ⊢ 0 = ∑ k ∈ range n, W s j S U * G S j k * W s k S T -/ simp [a]
    --> a : ¬W s j S U = 0  ⊢ (∑ k ∈ range n, …) = …
    exact sum_congr rfl fun k _ => by split_ifs with a <;> simp [a]
  unfold BQ wd; generalize range 1024 = R at *
  --> R : Finset ℕ;  h : ∀ (U T : ℕ), M U T = ∑ S ∈ R, …
  --> e : ∀ (U T : ℕ), M U T = ∑ S ∈ R, ∑ s ∈ range m, ∑ j ∈ range n, ∑ k ∈ range n, W s j S U * G S j k * W s k S T
  --> ⊢ ∑ U ∈ R, ∑ T ∈ R, f U * M U T * g T = ∑ S ∈ R, ∑ s ∈ range m, ∑ j ∈ range n, ∑ k ∈ range n, (∑ U ∈ R, W s j S U * f U) * G S j k * ∑ U ∈ R, W s k S U * g U
  simp only [e, mul_sum, sum_mul]
  --> ⊢ ∑ x ∈ R, ∑ x_1 ∈ R, ∑ x_2 ∈ R, ∑ x_3 ∈ range m, ∑ x_4 ∈ range n, ∑ i ∈ range n, f x * (W x_3 x_4 x_2 x * G x_2 x_4 i * W x_3 i x_2 x_1) * g x_1 = ∑ x ∈ R, ∑ x_1 ∈ range m, ∑ x_2 ∈ range n, ∑ x_3 ∈ range n, ∑ x_4 ∈ R, ∑ i ∈ R, W x_1 x_2 x i * f i * G x x_2 x_3 * (W x_1 x_3 x x_4 * g x_4)
  iterate 4 (rw [sum_comm_cycle]; refine sum_congr rfl fun _ _ => ?_)
  --> x✝⁶ : x✝⁷ ∈ R;  x✝⁴ : x✝⁵ ∈ range m;  x✝² : x✝³ ∈ range n;  x✝ : x✝¹ ∈ range n
  --> ⊢ ∑ x ∈ R, ∑ y ∈ R, f x * (W x✝⁵ x✝³ x✝⁷ x * G x✝⁷ x✝³ x✝¹ * W x✝⁵ x✝¹ x✝⁷ y) * g y = ∑ x ∈ R, ∑ i ∈ R, W x✝⁵ x✝³ x✝⁷ i * f i * G x✝⁷ x✝³ x✝¹ * (W x✝⁵ x✝¹ x✝⁷ x * g x)
  rw [sum_comm]; /-> ⊢ ∑ y ∈ R, ∑ x ∈ R, … = … -/ sr
lemma wdi {t} (h : t < 1024) (c f) : wd (fun U => if U = t then c else 0) f = c * f t := by simp only [wd, ite_mul, zero_mul, sum_ite_eq', mem_range, if_pos h]
lemma wdA {S} (h : S < 1024) (s : Fin 2) (a : Fin 5) (f) : wd (Numerics.Wa s a S) f = an (md a s) f S := wdi (tgl h (mdl a s)) _ _
lemma wdP {S} (h : S < 1024) (s t : Fin 2) (a b : Fin 5) (f) : wd (Numerics.Wp s t a b S) f = an (md b t) (an (md a s) f) S := (wdi (tgl (tgl h (mdl b t)) (mdl a s)) _ _).trans (mul_assoc ..)
lemma vPw {S} (h : S < 1024) (s : Fin 2) (f) : vP PO f s S = ∑ a ∈ range 5, wd (Numerics.Wa s a S) f • fN a := by simp only [sum_range, wdA h]; /-> ⊢ vP PO f s S = ∑ x, an (md x s) f S • fN ↑x -/ rfl
lemma tPx {S} (h : S < 1024) (s t : Fin 2) (f) : tP PO f s t S = ∑ k ∈ range 25, wd (Numerics.Wp s t (k/5) (k%5) S) f • fN (k/5) ⊗ₜ[ℝ] fN (k%5) := by
  rw [s25 fun a b => wd (Numerics.Wp s t a b S) f • fN a ⊗ₜ[ℝ] fN b, sum_comm]; simp only [wdP h]; /-> ⊢ tP PO f s t S = ∑ x, ∑ x_1, an (md x t) (an (md x_1 s) f) S • fN ↑x_1 ⊗ₜ[ℝ] fN ↑x -/ rfl
lemma bsum {V} [AddCommGroup V] [Module ℝ V] (B : BF V) {n} (v : ℕ → V) {G : ℕ → ℕ → ℝ} (h : ∀ j < n, ∀ k < n, G j k = B (v j) (v k)) (x y : ℕ → ℝ) : ∑ j ∈ range n, ∑ k ∈ range n, x j * G j k * y k = B (∑ j ∈ range n, x j • v j) (∑ j ∈ range n, y j • v j) := by
  rw [sum_comm]; bis; /-> ⊢ ∑ y_1 ∈ range n, ∑ x_1 ∈ range n, x x_1 * G x_1 y_1 * y y_1 = ∑ x_1 ∈ range n, ∑ i ∈ range n, y x_1 * (x i * (B (v i)) (v x_1)) -/ exact sum_congr rfl fun k b => sum_congr rfl fun j a => by rw [h j (mem_range.1 a) k (mem_range.1 b)]; /-> k : ℕ;  b : k ∈ range n;  j : ℕ;  a : j ∈ range n  ⊢ x j * (B (v j)) (v k) * y k = y k * (x j * (B (v j)) (v k)) -/ ring
lemma f1E (B : ℕ → BF N) {G : ℕ → ℕ → ℕ → ℝ} (h : ∀ S, ∀ j < 5, ∀ k < 5, G S j k = B S (fN j) (fN k)) (f g) : ∑ S ∈ range 1024, ∑ s ∈ range 2, ∑ j ∈ range 5, ∑ k ∈ range 5, wd (Numerics.Wa s j S) f * G S j k * wd (Numerics.Wa s k S) g = ∑ S ∈ range 1024, ∑ s, B S (vP PO f s S) (vP PO g s S) :=
  sum_congr rfl fun S k => by simp only [s2, vPw (mem_range.1 k), bsum _ _ (h S)]
lemma f2E (B : BF TN) {G : ℕ → ℕ → ℝ} (h : ∀ j < 25, ∀ k < 25, G j k = B (fN (j/5) ⊗ₜ fN (j%5)) (fN (k/5) ⊗ₜ fN (k%5))) (f g) : ∑ S ∈ range 1024, ∑ s ∈ range 4, ∑ j ∈ range 25, ∑ k ∈ range 25, wd (Numerics.Wb s j S) f * G j k * wd (Numerics.Wb s k S) g = ∑ S ∈ range 1024, ∑ s, ∑ t, B (tP PO f s t S) (tP PO g s t S) :=
  sum_congr rfl fun S k => by
    --> ⊢ ∑ s ∈ range 4, ∑ j ∈ range 25, ∑ k ∈ range 25, wd (Numerics.Wb s j S) f * G j k * wd (Numerics.Wb s k S) g = ∑ s, ∑ t, (B (tP PO f s t S)) (tP PO g s t S)
    simp only [tPx (mem_range.1 k), ← bsum _ _ h]
    --> ⊢ … = ∑ x, ∑ x_1, ∑ j ∈ range 25, ∑ k ∈ range 25, wd (Numerics.Wp (↑x) (↑x_1) (j / 5) (j % 5) S) f * G j k * wd (Numerics.Wp (↑x) (↑x_1) (k / 5) (k % 5) S) g
    exact s4 fun s t => ∑ j ∈ range 25, ∑ k ∈ range 25, wd (Numerics.Wp s t (j/5) (j%5) S) f * G j k * wd (Numerics.Wp s t (k/5) (k%5) S) g
lemma w3E {S} (k : S < 1024) (s : Fin 2) (f h V v) : ∑ j ∈ range 130, wd (Numerics.W3 s j S) f * La h V v j = h v (vP PO f s S) + L3 PO V f s S v := by
  rw [show 130 = 125+5 from rfl, sum_range_add, add_comm]; congr 1
  --> ⊢ ∑ x ∈ range 5, wd (Numerics.W3 (↑s) (125 + x) S) f * La h V v (125 + x) = (h v) (vP PO f s S)
  · rw [vPw k]; bis; refine sum_congr rfl fun j _ => ?_
    --> j : ℕ;  x✝ : j ∈ range 5
    --> ⊢ wd (Numerics.W3 (↑s) (125 + j) S) f * La h V v (125 + j) = wd (Numerics.Wa (↑s) j S) f * (h v) (fN j)
    unfold Numerics.W3 La; simp only [Nat.not_lt.2 (Nat.le_add_right 125 j), if_false, Nat.add_sub_cancel_left]
  --> ⊢ ∑ x ∈ range 125, wd (Numerics.W3 (↑s) x S) f * La h V v x = L3 PO V f s S v
  refine (sum_congr rfl fun j l => ?_).trans ((flat 5 25 fun c j => ∑ t : Fin 2, sgn (c+5*t) (tg (c+5*t) S) * (wd (Numerics.Wp s t (j/5) (j%5) (tg (c+5*t) S)) f * V (v ⊗ₜ fN c) (fN (j/5) ⊗ₜ fN (j%5)))).trans ?_)
  --> j : ℕ;  l : j ∈ range 125
  --> ⊢ wd (Numerics.W3 (↑s) j S) f * La h V v j = ∑ t, sgn (j / 25 + 5 * ↑t) (tg (j / 25 + 5 * ↑t) S) * (wd (Numerics.Wp (↑s) (↑t) (j % 25 / 5) (j % 25 % 5) (tg (j / 25 + 5 * ↑t) S)) f * (V (v ⊗ₜ[ℝ] fN (j / 25))) (fN (j % 25 / 5) ⊗ₜ[ℝ] fN (j % 25 % 5)))
  · have l : j < 125 := mem_range.1 l
    simp only [La, wd, Numerics.W3, if_pos l, s2, sum_mul, mul_sum]; rw [sum_comm]; refine sum_congr rfl fun t _ => sum_congr rfl fun U _ => ?_
    --> t : Fin 2;  x✝¹ : t ∈ univ;  U : ℕ;  x✝ : U ∈ range 1024
    --> ⊢ (if U = Numerics.t3 (↑s) (↑t) j S then Numerics.sg (j / 25 + 5 * ↑t) (Numerics.tg (j / 25 + 5 * ↑t) S) * Numerics.Wp (↑s) (↑t) (j % 25 / 5) (j % 25 % 5) (Numerics.tg (j / 25 + 5 * ↑t) S) U else 0) * f U * … = sgn (j / 25 + 5 * ↑t) (tg (j / 25 + 5 * ↑t) S) * (Numerics.Wp (↑s) (↑t) (j % 25 / 5) (j % 25 % 5) (tg (j / 25 + 5 * ↑t) S) U * f U * (V (v ⊗ₜ[ℝ] fN (j / 25))) (fN (j % 25 / 5) ⊗ₜ[ℝ] fN (j % 25 % 5)))
    simp only [Numerics.Wp, Numerics.t3, show Numerics.tg = tg from rfl, show Numerics.sg = sgn from rfl]; split_ifs <;> ring
  --> ⊢ ∑ a, ∑ b, ∑ t, sgn (↑a + 5 * ↑t) (tg (↑a + 5 * ↑t) S) * (wd (Numerics.Wp (↑s) (↑t) (↑b / 5) (↑b % 5) (tg (↑a + 5 * ↑t) S)) f * (V (v ⊗ₜ[ℝ] fN ↑a)) (fN (↑b / 5) ⊗ₜ[ℝ] fN (↑b % 5))) = L3 PO V f s S v
  · rw [sum_comm_cycle]; simp only [L3, tPx (tgl k (mdl _ _)), sum_range]; bis; /-> ⊢ ∑ z, ∑ x, ∑ y, sgn (↑x + 5 * ↑z) (tg (↑x + 5 * ↑z) S) * (wd (Numerics.Wp (↑s) (↑z) (↑y / 5) (↑y % 5) (tg (↑x + 5 * ↑z) S)) f * (V (v ⊗ₜ[ℝ] fN ↑x)) (fN (↑y / 5) ⊗ₜ[ℝ] fN (↑y % 5))) = ∑ x, ∑ x_1, ∑ i, sgn (md x_1 x) (tg (md x_1 x) S) * (wd (Numerics.Wp (↑s) (↑x) (↑i / 5) (↑i % 5) (tg (md x_1 x) S)) f * (V (v ⊗ₜ[ℝ] PO x_1)) (fN (↑i / 5) ⊗ₜ[ℝ] fN (↑i % 5))) -/ rfl
lemma flg (g n : ℕ) {f y : ℕ → ℝ} (h : ∀ U < 1024, y U = Numerics.xx g U * f U) (W L : ℕ → ℕ → ℝ) : ∑ j ∈ range (2*n), wd (fun U => W (j%n) U * Numerics.wt g (j/n) U) f * L (j/n) (j%n) = ∑ k ∈ range n, wd (W k) (f+y) * L 0 k + Numerics.lam g * ∑ k ∈ range n, wd (W k) f * L 1 k := by
  have a (k) : wd (fun U => W k U * Numerics.wt g 0 U) f = wd (W k) (f+y) := sum_congr rfl fun U l => by simp [Numerics.wt, h U (mem_range.1 l)]; /-> k U : ℕ;  l : U ∈ range 1024  ⊢ W k U * (1 + Numerics.xx g U) * f U = W k U * (f U + Numerics.xx g U * f U) -/ ring
  have b (k) : wd (fun U => W k U * Numerics.wt g 1 U) f = Numerics.lam g * wd (W k) f := by simp only [wd, Numerics.wt, one_ne_zero, if_false, mul_sum]; /-> ⊢ ∑ x ∈ range 1024, W k x * Numerics.lam g * f x = ∑ i ∈ range 1024, Numerics.lam g * (W k i * f i) -/ sr
  rw [flat 2 n fun a k => wd (fun U => W k U * Numerics.wt g a U) f * L a k]; /-> ⊢ ∑ a, ∑ b, wd (fun U => W (↑b) U * Numerics.wt g (↑a) U) f * L ↑a ↑b = … -/ simp only [Fin.sum_univ_two, Fin.val_zero, Fin.val_one, a, b, sum_range, mul_sum, mul_assoc]
lemma miss {α} [Zero α] (g s k S U) (a : α) : (if U ≠ Numerics.t4 s S k 0 ∧ U ≠ Numerics.t4 s S k 1 then 0 else if Numerics.F1w g s k S U = 0 then 0 else a) = if Numerics.F1w g s k S U = 0 then 0 else a := by
  refine ite_eq_right_iff.2 fun h => (if_pos ?_).symm
  --> h : U ≠ Numerics.t4 s S k 0 ∧ U ≠ Numerics.t4 s S k 1  ⊢ Numerics.F1w g s k S U = 0
  by_cases e : k%130 < 125 <;> simp only [Numerics.t4, e, if_true, if_false] at h <;> simp [Numerics.F1w, Numerics.W3, Numerics.Wa, e, sum_range_succ, h.1, h.2]
def c1 (g : ℕ) (f : ℕ → ℝ) (s S j : ℕ) := wd (fun U => Numerics.W3 s (j%130) S U * Numerics.wt g (j/130) U) f
def c2 (g : ℕ) (f : ℕ → ℝ) (s t S j : ℕ) := wd (fun U => Numerics.Wp s t (j%25/5) (j%25%5) S U * Numerics.wt g (j/25) U) f
lemma QFx (n M c x) : QF n M (fun j => c * x j) = c^2 * QF n M x := by simp only [QF, mul_sum]; sr
lemma scal {a k q w : ℝ} (p : 0 < w) (h : 2 * (-w⁻¹ * a) ≤ k + (-w⁻¹)^2 * q) : 0 ≤ 2*a + w*k + q/w := by
  linear_combination (norm := (apply le_of_eq; field_simp; ring)) w*h
section
variable (F : Facts)
include F
lemma HME (f g) : BQ Numerics.HM f g = ∑ S ∈ range 1024, HP PO hh VV f g S := by
  have a := (fmE 2 5 Numerics.Wa (fun _ => Numerics.hO) (Numerics.Fh 0) (Numerics.Fhz 0) (fun _ _ => rfl) (fun _ _ => rfl) f g).trans (f1E (fun _ => hh) (fun _ _ _ _ _ => nhO F (by omega)) f g)
  --> a : BQ (Numerics.Fh 0) f g = ∑ S ∈ range 1024, ∑ s, (hh (vP PO f s S)) (vP PO g s S)
  have b := (fmE 4 25 Numerics.Wb (fun _ => Numerics.Vm) (Numerics.FV 0) (Numerics.FVz 0) (fun _ _ => rfl) (fun _ _ => rfl) f g).trans (f2E VV (fun _ _ _ _ => nVO F (by omega)) f g)
  --> b : BQ (Numerics.FV 0) f g = ∑ S ∈ range 1024, ∑ s, ∑ t, (VV (tP PO f s t S)) (tP PO g s t S)
  simp only [HP, sum_add_distrib, ← mul_sum, ← a, ← b]; simp only [BQ, Numerics.HM, mul_sum, ← sum_add_distrib]; /-> ⊢ ∑ U ∈ range 1024, ∑ T ∈ range 1024, f U * (Numerics.Fh 0 U T + 1 / 2 * Numerics.FV 0 U T) * g T = ∑ x ∈ range 1024, ∑ x_1 ∈ range 1024, (f x * Numerics.Fh 0 x x_1 * g x_1 + 1 / 2 * (f x * Numerics.FV 0 x x_1 * g x_1)) -/ sr
lemma upE (E) (h : LB E) : E ≤ Numerics.Eu := upper (onP F) Numerics.tr (F.2.2.2.2.2.2.2.2.2.2.2.2.2.2.2.2.2.2.2.2.2.2.2.1) (by rw [← HME F]; exact (F.2.2.2.2.2.2.2.2.2.2.2.2.2.2.2.2.2.2.2.2.2.2.2.2.1)) h
lemma phE {g} (hg : g < 2) (f y : ℕ → ℝ) (h : ∀ U < 1024, y U = Numerics.xx g U * f U) : ∑ S ∈ range 1024, (Numerics.bb g * (f S * f S) + Numerics.Eu * (f S * f S + 2 * (f S * y S))) ≤
    ∑ S ∈ range 1024, Ph PO (Numerics.lam g) (Hc PO CO) ((2*Numerics.lam g^2/(1-Numerics.tt)) • (nu Numerics.zz).compl₁₂ (Ro PO CO) (Ro PO CO)) (Vc PO CO) (Numerics.mS g) (fun f s S => QF 260 (Numerics.Ga1 (Numerics.cl1 S)) (c1 g f s S) / Numerics.w1 g (pc S)) (fun f s t S => QF 50 (Numerics.Ga2 (Numerics.cl2 S)) (c2 g f s t S) / Numerics.w2 g (pc S)) f y S := by
  have p := psd_ ((F.2.2.2.2.2.2.2.2.2.2.2.2.2.2.2.2.2.2.2.2.2.2.2.2.2.1) g hg) f
  --> p : 0 ≤ QF 1024 (fun U T => Numerics.HM U T + 2 * (Numerics.HM U T * Numerics.xx g T) + Numerics.lam g * (Numerics.Fk 0 U T + 1 / 2 * Numerics.FW 0 U T) - 2 * Numerics.lam g ^ 2 / (1 - Numerics.tt) * Numerics.FR 0 U T - Numerics.F1 g U T - 1 / 2 * Numerics.F2 g U T - if U = T then Numerics.mS g U * (8 - ↑(Numerics.pc U)) + Numerics.bb g + Numerics.Eu * (1 + 2 * Numerics.xx g U) else 0) f
  simp only [QFa, QFb, QFm, QFd] at p
  --> p : 0 ≤ QF 1024 Numerics.HM f + 2 * QF 1024 (fun i j => Numerics.HM i j * Numerics.xx g j) f + Numerics.lam g * (QF 1024 (Numerics.Fk 0) f + 1 / 2 * QF 1024 (Numerics.FW 0) f) - … * QF 1024 (Numerics.FR 0) f - QF 1024 (Numerics.F1 g) f - 1 / 2 * QF 1024 (Numerics.F2 g) f - ∑ i ∈ range 1024, (Numerics.mS g i * (8 - ↑(Numerics.pc i)) + Numerics.bb g + Numerics.Eu * (1 + 2 * Numerics.xx g i)) * f i ^ 2
  have a : QF 1024 (fun i j => Numerics.Fk 0 i j) f = _ := (fmE 2 5 Numerics.Wa (fun _ => Numerics.hk) (Numerics.Fk 0) (Numerics.Fkz 0) (fun _ _ => rfl) (fun _ _ => rfl) f f).trans (f1E (fun _ => Hc PO CO) (fun _ j _ k _ => by
    --> j : ℕ;  x✝¹ : j < 5;  k : ℕ;  x✝ : k < 5  ⊢ Numerics.hk j k = ((Hc PO CO) (fN j)) (fN k)
    simp (disch := omega) only [Numerics.hk, nhO F, nB F, Bo6, Hc, LinearMap.add_apply, cm_, AAn F]) f f)
  --> a : QF 1024 (fun i j => Numerics.Fk 0 i j) f = ∑ S ∈ range 1024, ∑ s, ((Hc PO CO) (vP PO f s S)) (vP PO f s S)
  have b : QF 1024 (fun i j => Numerics.FW 0 i j) f = _ := (fmE 4 25 Numerics.Wb (fun _ => Numerics.Vk) (Numerics.FW 0) (Numerics.FWz 0) (fun _ _ => rfl) (fun _ _ => rfl) f f).trans (f2E (Vc PO CO) (fun j _ k _ => by
    --> j : ℕ;  x✝¹ : j < 25;  k : ℕ;  x✝ : k < 25
    --> ⊢ Numerics.Vk j k = ((Vc PO CO) (fN (j / 5) ⊗ₜ[ℝ] fN (j % 5))) (fN (k / 5) ⊗ₜ[ℝ] fN (k % 5))
    simp (disch := omega) only [Numerics.Vk, nVO F, Vc, cm_, A2_t, AAn F, map_add, LinearMap.add_apply, VV_t]) f f)
  --> b : QF 1024 (fun i j => Numerics.FW 0 i j) f = ∑ S ∈ range 1024, ∑ s, ∑ t, ((Vc PO CO) (tP PO f s t S)) (tP PO f s t S)
  have r {j} (l : j < 5) : Ro PO CO (fN j) = fN (j+5) := show Ro PO CO (PO ⟨j,l⟩) = CO ⟨j,l⟩ by simp [Ro_, onP F _ _]
  have c : QF 1024 (fun i j => Numerics.FR 0 i j) f = _ := (fmE 2 5 Numerics.Wa (fun S j k => (7-pc S) * Numerics.Rk j k) (Numerics.FR 0) (Numerics.FRz 0) (fun _ _ => rfl) (fun _ _ => rfl) f f).trans (f1E (fun S => (7-pc S:ℝ) • (nu Numerics.zz).compl₁₂ (Ro PO CO) (Ro PO CO)) (fun _ j u k v => by
    --> j : ℕ;  u : j < 5;  k : ℕ;  v : k < 5
    --> ⊢ (7 - ↑(pc x✝)) * Numerics.Rk j k = (((7 - ↑(pc x✝)) • …) (fN j)) (fN k)
    rw [Numerics.Rk, nnu F _ (by omega) (by omega), ← r u, ← r v]; rfl) f f)
  --> c : QF 1024 (fun i j => Numerics.FR 0 i j) f = ∑ S ∈ range 1024, ∑ s, (((7 - ↑(pc S)) • LinearMap.compl₁₂ (nu Numerics.zz) (Ro PO CO) (Ro PO CO)) (vP PO f s S)) (vP PO f s S)
  have d : QF 1024 (fun i j => Numerics.F1 g i j) f = ∑ S ∈ range 1024, ∑ s : Fin 2, QF 260 (Numerics.Ga1 (Numerics.cl1 S)) (c1 g f s S) / Numerics.w1 g (pc S) :=
    (fmE 2 260 (Numerics.F1w g) (fun S j k => Numerics.Ga1 (Numerics.cl1 S) j k / Numerics.w1 g (pc S)) (Numerics.F1 g) (Numerics.F1z g) (fun _ _ => by rw [Numerics.F1z]; simp only [miss]) (fun _ _ => by rw [Numerics.F1]; simp only [miss]; rfl) f f).trans (sum_congr rfl fun S _ => by simp only [s2, ← QFv]; /-> S : ℕ;  x✝ : S ∈ range 1024  ⊢ ∑ i, ∑ j ∈ range 260, ∑ k ∈ range 260, wd (Numerics.F1w g (↑i) j S) f * (Numerics.Ga1 (Numerics.cl1 S) j k / Numerics.w1 g (pc S)) * wd (Numerics.F1w g (↑i) k S) f = ∑ x, QF 260 (fun i j => Numerics.Ga1 (Numerics.cl1 S) i j / Numerics.w1 g (pc S)) (c1 g f (↑x) S) -/ rfl)
  have e : QF 1024 (fun i j => Numerics.F2 g i j) f = ∑ S ∈ range 1024, ∑ s : Fin 2, ∑ t : Fin 2, QF 50 (Numerics.Ga2 (Numerics.cl2 S)) (c2 g f s t S) / Numerics.w2 g (pc S) :=
    (fmE 4 50 (Numerics.F2w g) (fun S j k => Numerics.Ga2 (Numerics.cl2 S) j k / Numerics.w2 g (pc S)) (Numerics.F2 g) (Numerics.F2z g) (fun _ _ => rfl) (fun _ _ => rfl) f f).trans (sum_congr rfl fun S _ => by simp only [← QFv]; /-> S : ℕ;  x✝ : S ∈ range 1024  ⊢ ∑ s ∈ range 4, ∑ j ∈ range 50, ∑ k ∈ range 50, wd (Numerics.F2w g s j S) f * (Numerics.Ga2 (Numerics.cl2 S) j k / Numerics.w2 g (pc S)) * wd (Numerics.F2w g s k S) f = ∑ x, ∑ x_1, QF 50 (fun i j => Numerics.Ga2 (Numerics.cl2 S) i j / Numerics.w2 g (pc S)) (c2 g f (↑x) (↑x_1) S) -/ exact s4 fun s t => QF 50 (fun j k => Numerics.Ga2 (Numerics.cl2 S) j k / Numerics.w2 g (pc S)) (c2 g f s t S))
  have u : QF 1024 (fun i j => Numerics.HM i j) f = _ := HME F f f
  --> u : QF 1024 (fun i j => Numerics.HM i j) f = ∑ S ∈ range 1024, HP PO hh VV f f S
  have v : QF 1024 (fun i j => Numerics.HM i j * Numerics.xx g j) f = _ := Eq.trans (sum_congr rfl fun U _ => sum_congr rfl fun T l => by rw [h T (mem_range.1 l)]; ring) (HME F f y)
  --> v : QF 1024 (fun i j => Numerics.HM i j * Numerics.xx g j) f = ∑ S ∈ range 1024, HP PO hh VV f y S
  rw [a, b, c, d, e, u, v] at p
  rw [← sub_nonneg]; refine p.trans_eq ?_
  simp only [mul_sum (range 1024), ← sum_add_distrib (s := range 1024), ← sum_sub_distrib (s := range 1024)]
  refine sum_congr rfl fun S l => ?_
  --> S : ℕ;  l : S ∈ range 1024  ⊢ (long)
  simp only [Ph, HP, h S (mem_range.1 l), Fin.sum_univ_two, show Numerics.pc = pc from rfl]; bil; ring
lemma cert {g} (hg : g < 2) : Cert PO CO (Numerics.xx g) (Numerics.lam g) (Numerics.bb g) Numerics.Eu := fun Q _ q o C D gC gD p e => by
  --> ⊢ Numerics.bb g * B0 C C + Numerics.Eu * (B0 C C + 2 * B0 C D) ≤ Hl (Sum.elim PO q) hh VV C C + 2 * Hl (Sum.elim PO q) hh VV C D + Numerics.lam g * Hl (Sum.elim PO q) (Hc PO CO) (Vc PO CO) C C
  obtain ⟨_, _, _, _, tp, t1, yp, zp, _⟩ := par F
  --> left✝³ : 0 < Numerics.kk;  left✝² : Numerics.kk < 0.5;  left✝¹ : 0 ≤ Numerics.nv
  --> left✝ : 0 ≤ Numerics.eta;  tp : 0 < Numerics.tt;  t1 : Numerics.tt < 1;  yp : 0 < Numerics.yy
  --> zp : 0 < Numerics.zz;  right✝ : 0 < Numerics.cc ∧ 0 < Numerics.e1
  obtain ⟨oq, _, oo⟩ := o.r
  --> oq : ON q;  left✝ : ON PO;  oo : ∀ (a : Fin 5) (c : Q → ℝ), (SS (PO a)) (∑ r, c r • q r) = 0
  refine le_trans ?_ (fock PO q oq gC gD p (Numerics.lam g) (Hc PO CO) _ _ _ (Vc PO CO) (Numerics.mS g) (fun f s S => QF 260 (Numerics.Ga1 (Numerics.cl1 S)) (c1 g f s S) / Numerics.w1 g (pc S)) (fun f s t S => QF 50 (Numerics.Ga2 (Numerics.cl2 S)) (c2 g f s t S) / Numerics.w2 g (pc S))
    (fun S => Numerics.w1 g (pc S) • (ba F).K (Numerics.sh1 (Numerics.cl1 S))) (fun S => Numerics.w2 g (pc S) • (ba F).K (Numerics.sh2 (Numerics.cl2 S))) (Hcs _ _) (Vcs _ _) (Vcw _ _)
    (qqI o GO (oPC F) (oPG F) (hgI F) (Numerics.lam g) tp (sub_pos.2 t1) (by ring) yp zp) (fun S h T hT s c v hv => ?_) (fun S h T hT s t u v tr => ?_) fun S h l c v hv => ?_)
  --> ⊢ … ≤ 40320 * IS fun S T => Ph PO (Numerics.lam g) (Hc PO CO) ((2 * Numerics.lam g ^ 2 / (1 - Numerics.tt)) • LinearMap.compl₁₂ (nu Numerics.zz) (Ro PO CO) (Ro PO CO)) (Vc PO CO) (Numerics.mS g) (fun f s S => QF 260 (Numerics.Ga1 (Numerics.cl1 S)) (c1 g f (↑s) S) / Numerics.w1 g (pc S)) (fun f s t S => QF 50 (Numerics.Ga2 (Numerics.cl2 S)) (c2 g f (↑s) (↑t) S) / Numerics.w2 g (pc S)) (am C T) (am D T) S
  · refine le_trans (le_of_eq ?_) (mul_le_mul_of_nonneg_left (ILle _ fun T hT => phE F hg (am C T) (am D T) (e T hT)) (by norm_num))
    --> ⊢ … = 40320 * IL (QL Q) fun T => ∑ S ∈ range 1024, (Numerics.bb g * (am C T S * am C T S) + Numerics.Eu * (am C T S * am C T S + 2 * (am C T S * am D T S)))
    rw [B0D gC gC, B0D gC gD]; simp only [← IS.eq_1, ISa, ISm]; /-> ⊢ Numerics.bb g * (40320 * IS fun S T => am C T S * am C T S) + Numerics.Eu * ((40320 * IS fun S T => am C T S * am C T S) + 2 * (40320 * IS fun S T => am C T S * am D T S)) = 40320 * ((Numerics.bb g * IS fun S T => am C T S * am C T S) + Numerics.Eu * ((IS fun S T => am C T S * am C T S) + 2 * IS fun S T => am C T S * am D T S)) -/ ring
  --> S : ℕ;  h : S < 1024;  T : List (Md Q);  hT : T ⊆ QL Q;  s : Fin 2;  c : Q → ℝ;  v : N
  --> hv : v = ∑ r, c r • q r
  --> ⊢ 0 ≤ 2 * ((hh v) (vP PO (am C T + am D T) s S) + L3 PO VV (am C T + am D T) s S v + Numerics.lam g * (((Hc PO CO) v) (vP PO (am C T) s S) + L3 PO (Vc PO CO) (am C T) s S v)) + ((Numerics.w1 g (pc S) • (ba F).K (Numerics.sh1 (Numerics.cl1 S))) v) v + QF 260 (Numerics.Ga1 (Numerics.cl1 S)) (c1 g (am C T) (↑s) S) / Numerics.w1 g (pc S)
  · have a := singN F h v fun j => -(Numerics.w1 g (pc S))⁻¹ * c1 g (am C T) s S j
    --> a : 2 * ∑ j ∈ range 260, -(Numerics.w1 g (pc S))⁻¹ * c1 g (am C T) (↑s) S j * (ip (io v)) (gs j) ≤ (((ba F).K (Numerics.sh1 (Numerics.cl1 S))) v) v + QF 260 (Numerics.Ga1 (Numerics.cl1 S)) fun j => -(Numerics.w1 g (pc S))⁻¹ * c1 g (am C T) (↑s) S j
    have b : ∑ j ∈ range 260, c1 g (am C T) s S j * La (hf (j/130)) (Vf (j/130)) v (j%130) = _ := flg g 130 (e T hT) (fun k => Numerics.W3 s k S) fun f => La (hf f) (Vf f) v
    --> b : ∑ j ∈ range 260, c1 g (am C T) (↑s) S j * La (hf (j / 130)) (Vf (j / 130)) v (j % 130) = ∑ k ∈ range 130, wd (Numerics.W3 (↑s) k S) (am C T + am D T) * La (hf 0) (Vf 0) v k + Numerics.lam g * ∑ k ∈ range 130, wd (Numerics.W3 (↑s) k S) (am C T) * La (hf 1) (Vf 1) v k
    rw [w3E h, w3E h] at b
    --> b : … = ((hf 0) v) (vP PO (am C T + am D T) s S) + L3 PO (Vf 0) (am C T + am D T) s S v + Numerics.lam g * (((hf 1) v) (vP PO (am C T) s S) + L3 PO (Vf 1) (am C T) s S v)
    simp only [QFx, mul_assoc, ← mul_sum, gsE F (v := v) (fun a => hv ▸ oo a c), b] at a
    --> a : 2 * (-(Numerics.w1 g (pc S))⁻¹ * (((hf 0) v) (vP PO (am C T + am D T) s S) + L3 PO (Vf 0) (am C T + am D T) s S v + Numerics.lam g * (((hf 1) v) (vP PO (am C T) s S) + L3 PO (Vf 1) (am C T) s S v))) ≤ … + (-(Numerics.w1 g (pc S))⁻¹) ^ 2 * QF 260 (Numerics.Ga1 (Numerics.cl1 S)) (c1 g (am C T) (↑s) S)
    exact scal ((F.2.2.2.2.2.2.2.2.2.2.2.2.2.2.2.2.2.2.2.2.2.1) g hg S h).1 a
  --> S : ℕ;  h : S < 1024;  T : List (Md Q);  hT : T ⊆ QL Q;  s t : Fin 2;  u v : Mx Q;  tr : Tr u v
  --> ⊢ have F := fun u s t => 2 * ((VV (tQQ q u)) (tP PO (am C T + am D T) s t S) + Numerics.lam g * ((Vc PO CO) (tQQ q u)) (tP PO (am C T) s t S)) + ∑ r, ((Numerics.w2 g (pc S) • (ba F).K (Numerics.sh2 (Numerics.cl2 S))) (cQ q u (Sum.inr r))) (cQ q u (Sum.inr r)) + QF 50 (Numerics.Ga2 (Numerics.cl2 S)) (c2 g (am C T) (↑s) (↑t) S) / Numerics.w2 g (pc S); 0 ≤ F u s t + F v t s
  · have k (u : Mx Q) (s t : Fin 2) (w : ℝ) : ∑ r, Ba.el (cQ q u (.inr r)) (q r) (fun i => ∑ j ∈ range 50, (w * c2 g (am C T) s t S j) • Gs2 j i) (∑ j ∈ range 50, (w * c2 g (am C T) s t S j) • (Sa j - Sb j)) = w * (VV (tQQ q u) (tP PO (am C T + am D T) s t S) + Numerics.lam g * Vc PO CO (tQQ q u) (tP PO (am C T) s t S)) := by
      have b := flg g 25 (e T hT) (fun k => Numerics.Wp s t (k/5) (k%5) S) fun f k => Vf f (tQQ q u) (fN (k/5) ⊗ₜ fN (k%5))
      simp only [tPx h, map_sum, map_smul, smul_eq_mul]
      --> ⊢ … = w * (∑ x ∈ range 25, wd (Numerics.Wp (↑s) (↑t) (x / 5) (x % 5) S) (am C T + am D T) * (VV (tQQ q u)) (fN (x / 5) ⊗ₜ[ℝ] fN (x % 5)) + Numerics.lam g * ∑ x ∈ range 25, wd (Numerics.Wp (↑s) (↑t) (x / 5) (x % 5) S) (am C T) * ((Vc PO CO) (tQQ q u)) (fN (x / 5) ⊗ₜ[ℝ] fN (x % 5)))
      refine Eq.trans ?_ (congrArg (w * ·) b)
      --> ⊢ … = w * ∑ j ∈ range (2 * 25), wd (fun U => Numerics.Wp (↑s) (↑t) (j % 25 / 5) (j % 25 % 5) S U * Numerics.wt g (j / 25) U) (am C T) * ((Vf (j / 25)) (tQQ q u)) (fN (j % 25 / 5) ⊗ₜ[ℝ] fN (j % 25 % 5))
      have l (p r) (x : ℕ → ℝ) : Ba.el p r (fun i => ∑ j ∈ range 50, x j • Gs2 j i) (∑ j ∈ range 50, x j • (Sa j - Sb j)) = ∑ j ∈ range 50, x j * Ba.el p r (Gs2 j) (Sa j - Sb j) := by
        simp only [Ba.el, mul_add, sum_add_distrib]; bis; /-> ⊢ ∑ x_1, ∑ x_2 ∈ range 50, x x_2 * (iw ((Z.tp ((dd x_1) p)) (io r))) (Gs2 x_2 x_1) + ∑ x_1 ∈ range 50, x x_1 * (iw ((Z.tp (io p)) (io r))) (Sa x_1 - Sb x_1) = ∑ x_1 ∈ range 50, ∑ i, x x_1 * (iw ((Z.tp ((dd i) p)) (io r))) (Gs2 x_1 i) + ∑ x_1 ∈ range 50, x x_1 * (iw ((Z.tp (io p)) (io r))) (Sa x_1 - Sb x_1) -/ rw [sum_comm]
      simp only [l, tQQ]; bis; rw [sum_comm]
      --> ⊢ ∑ y ∈ range 50, ∑ x, w * c2 g (am C T) (↑s) (↑t) S y * Ba.el (cQ q u (Sum.inr x)) (q x) (Gs2 y) (Sa y - Sb y) = ∑ x ∈ range (2 * 25), ∑ i, w * (wd (fun U => Numerics.Wp (↑s) (↑t) (x % 25 / 5) (x % 25 % 5) S U * Numerics.wt g (x / 25) U) (am C T) * ((Vf (x / 25)) (cQ q u (Sum.inr i) ⊗ₜ[ℝ] q i)) (fN (x % 25 / 5) ⊗ₜ[ℝ] fN (x % 25 % 5)))
      exact sum_congr rfl fun j l => sum_congr rfl fun r _ => by rw [elE F (p := cQ q u (.inr r)) (fun a => oo a _) (fun a => by simpa using o (.inl a) (.inr r)) (mem_range.1 l), mul_assoc]; /-> j : ℕ;  l : j ∈ range (2 * 25);  r : Q;  x✝ : r ∈ univ  ⊢ w * (c2 g (am C T) (↑s) (↑t) S j * ((Vf (j / 25)) (cQ q u (Sum.inr r) ⊗ₜ[ℝ] q r)) (fN (j % 25 / 5) ⊗ₜ[ℝ] fN (j % 25 % 5))) = w * (wd (fun U => Numerics.Wp (↑s) (↑t) (j % 25 / 5) (j % 25 % 5) S U * Numerics.wt g (j / 25) U) (am C T) * ((Vf (j / 25)) (cQ q u (Sum.inr r) ⊗ₜ[ℝ] q r)) (fN (j % 25 / 5) ⊗ₜ[ℝ] fN (j % 25 % 5))) -/ rfl
    have a := ((ba F).doub oq (s := Numerics.sh2 (Numerics.cl2 S)) ((F.2.2.2.2.2.2.2.2.2.2.2.2.2.2.2.2.2.2.2.2.1) S h).2.1 (fun c l => (((F.2.2.2.2.2.2.2.2.2.2.2.2.2.2.2.2.2.2.2.2.1) S h).2.2 c l).2) tr _ _ _ _).trans (add_le_add (add_le_add le_rfl (doubN F h fun j => -(Numerics.w2 g (pc S))⁻¹ * c2 g (am C T) s t S j)) (doubN F h fun j => -(Numerics.w2 g (pc S))⁻¹ * c2 g (am C T) t s S j))
    rw [k, k, QFx, QFx, ← mul_add, ← mul_add, add_assoc _ (_^2 * _), ← mul_add] at a
    have := scal (w := Numerics.w2 g (pc S)) ((F.2.2.2.2.2.2.2.2.2.2.2.2.2.2.2.2.2.2.2.2.2.1) g hg S h).2 a
    simp only [LinearMap.smul_apply, smul_eq_mul, ← mul_sum]; linear_combination this
  --> S : ℕ;  h : S < 1024;  l : pc S < 8;  c : Q → ℝ;  v : N;  hv : v = ∑ r, c r • q r
  --> ⊢ ((Numerics.w1 g (pc S) • (ba F).K (Numerics.sh1 (Numerics.cl1 S))) v) v + (7 - ↑(pc S)) / 2 * ((Numerics.w2 g (pc S) • (ba F).K (Numerics.sh2 (Numerics.cl2 S))) v) v - Numerics.mS g S * (SS v) v ≤ (hh v) v + Numerics.lam g * ((Hc PO CO) v) v + ↑(pc S) * (((1 - Numerics.tt) • SS ∘ₗ Ro GO GO) v) v - 7 * (((2 * Numerics.lam g ^ 2 / Numerics.tt) • LinearMap.compl₁₂ (nu Numerics.yy) (Ro CO PO) (Ro CO PO)) v) v
  · have := oneB F hg l v fun a => hv ▸ oo a c
    --> this : Numerics.cm g (pc S) * (((ba F).K 0) v) v - Numerics.mu g (pc S) * (SS v) v ≤ (hh v) v + Numerics.lam g * ((Hc PO CO) v) v + ↑(pc S) * ((1 - Numerics.tt) * (SS ((Ro GO GO) v)) v) - 7 * (2 * Numerics.lam g ^ 2 / Numerics.tt * ((nu Numerics.yy) ((Ro CO PO) v)) ((Ro CO PO) v))
    simp only [LinearMap.smul_apply, smul_eq_mul, Ba.K_, Numerics.mS, Numerics.w1, show Numerics.pc = pc from rfl, LinearMap.compl₁₂_apply, LinearMap.comp_apply] at this ⊢
    --> this : Numerics.cm g (pc S) * (2 * (ba F).k * (TT v) v + ((ba F).ep + 0 - (ba F).nv) * (SS v) v + ((ba F).L v) v + (ba F).nv * ((ba F).t (io v)) (io v)) - Numerics.mu g (pc S) * (SS v) v ≤ …
    --> ⊢ (long)
    linear_combination this
lemma fin {a b d : ℝ} (h : 0 < Numerics.lam 0 ∧ Numerics.lam 1 < 0 ∧ Numerics.lam 0 * a < Numerics.bb 0 ∧ Numerics.lam 1 * b < Numerics.bb 1) (l : b < d) : Claim a ∧ ¬Claim d :=
  final (upE F) h.1 h.2.1 l (near (onP F) (cert F (by omega)) ((F.2.2.2.2.2.2.2.2.2.2.2.2.2.2.2.2.2.2.2.2.2.2.1) 0 (by omega)) (upE F) h.2.2.1) (near (onP F) (cert F (by omega)) ((F.2.2.2.2.2.2.2.2.2.2.2.2.2.2.2.2.2.2.2.2.2.2.1) 1 (by omega)) (upE F) h.2.2.2)
end


end
end Z
end

theorem main : Facts → Claim (2.011704) ∧ ¬Claim (2.0280501) :=
  fun F => Z.fin F F.2.2.2.2.2.2.2.2.2.2.2.2.2.2.2.2.2.2.2.2.2.2.2.2.2.2.1 (by norm_num)
```
